# K¹⁴⁺: total scattering: bounds proved in Lean

## Problem

I want rigorous lower and upper bounds on the total X-ray scattering intensity, averaged over orientations, in the ground state of the potassium ion K¹⁴⁺. That is the mean of Σ sin(q rᵢⱼ)/(q rᵢⱼ) over all i and j, where each term with i = j counts as 1 and q = 8.9 bohr⁻¹. The Hamiltonian is the nonrelativistic Coulomb one, with a fixed point nucleus. If the lowest level is degenerate, I want the least value over its real wave functions.

## Result

The exact value is between 8.416522 and 8.423517. The bounds differ by 0.083% of the upper one.

## The claim in Lean 4

```lean
import Mathlib

open MeasureTheory

abbrev Space := EuclideanSpace ℝ (Fin 3)

/-- `N` quantum particles: their masses, their potential energy, and a condition on their wave function. -/
structure Particles (N : ℕ) where
  mass : Fin N → ℝ
  potential : (Fin N → Space) → ℝ
  Allowed : ((Fin N → Space) → ℝ) → Prop

def Particles.IsState {N : ℕ} (S : Particles N) (ψ : (Fin N → Space) → ℝ) : Prop :=
  ContDiff ℝ (⊤ : ℕ∞) ψ ∧ HasCompactSupport ψ ∧ S.Allowed ψ ∧ ∫ x, ψ x ^ 2 = 1

noncomputable def kinetic {N : ℕ} (mass : Fin N → ℝ) (ψ : (Fin N → Space) → ℝ)
    (x : Fin N → Space) : ℝ :=
  ∑ i, ∑ k, fderiv ℝ ψ x (Pi.single i (EuclideanSpace.single k 1)) ^ 2 / (2 * mass i)

noncomputable def Particles.energy {N : ℕ} (S : Particles N) (ψ : (Fin N → Space) → ℝ) : ℝ :=
  ∫ x, (kinetic S.mass ψ x + S.potential x * ψ x ^ 2)

noncomputable def Particles.groundEnergy {N : ℕ} (S : Particles N) : ℝ :=
  sInf (S.energy '' {ψ | S.IsState ψ})

/-- The Pauli principle for electrons, of which the first `up` have spin up and the rest spin down. -/
def Pauli {N : ℕ} (up : ℕ) (ψ : (Fin N → Space) → ℝ) : Prop :=
  ∀ i j : Fin N, i ≠ j → (i.val < up ↔ j.val < up) → ∀ x, ψ (x ∘ Equiv.swap i j) = -ψ x

/-- The Coulomb energy of electrons at `x`, among nuclei given as (charge, position). -/
noncomputable def coulomb {N : ℕ} (nuclei : List (ℝ × Space)) (x : Fin N → Space) : ℝ :=
  ∑ i, ((∑ j ∈ Finset.Iio i, 1 / ‖x i - x j‖) - (nuclei.map fun n => n.1 / ‖x i - n.2‖).sum)

/-- The Coulomb repulsion of the nuclei, with each pair counted once. -/
noncomputable def nuclearRepulsion : List (ℝ × Space) → ℝ
  | [] => 0
  | n :: rest => (rest.map fun m => n.1 * m.1 / ‖n.2 - m.2‖).sum + nuclearRepulsion rest

/-- `N` electrons, `up` of them with spin up, among fixed nuclei. -/
noncomputable def molecule (N up : ℕ) (nuclei : List (ℝ × Space)) : Particles N where
  mass _ := 1
  potential x := coulomb nuclei x + nuclearRepulsion nuclei
  Allowed := Pauli up

/-- The same particles, with a further condition on their wave function. -/
def Particles.restrict {N : ℕ} (S : Particles N) (P : ((Fin N → Space) → ℝ) → Prop) : Particles N :=
  { S with Allowed := fun ψ => S.Allowed ψ ∧ P ψ }

/-- The same particles, with `V` added to their potential energy. -/
def Particles.perturb {N : ℕ} (S : Particles N) (V : (Fin N → Space) → ℝ) : Particles N :=
  { S with potential := fun x => S.potential x + V x }

/-- The energy levels, by the min-max principle. They are counted from 0, with multiplicity. -/
noncomputable def Particles.level {N : ℕ} (S : Particles N) (k : ℕ) : ℝ :=
  sInf {E | ∃ ψ : Fin (k + 1) → (Fin N → Space) → ℝ, ∀ c : Fin (k + 1) → ℝ, ∑ a, c a ^ 2 = 1 →
    S.IsState (∑ a, c a • ψ a) ∧ S.energy (∑ a, c a • ψ a) ≤ E}

noncomputable def mean {N : ℕ} (f ψ : (Fin N → Space) → ℝ) : ℝ :=
  ∫ x, f x * ψ x ^ 2

/-- The value of `A` in the ground state, or its least value if there are several: the lower limit of
`A ψ` as the energy of `ψ` tends to the lowest. -/
noncomputable def Particles.groundValue {N : ℕ} (S : Particles N) (A : ((Fin N → Space) → ℝ) → ℝ) : ℝ :=
  sSup {a | ∃ ε > 0, ∀ ψ, S.IsState ψ → S.energy ψ ≤ S.groundEnergy + ε → a ≤ A ψ}

noncomputable def nuclei : List (ℝ × Space) :=
  [(19, !₂[0, 0, 0])]

noncomputable def quantity : ℝ :=
  (molecule 5 3 nuclei).groundValue (mean fun x => ∑ i, ∑ j, Real.sinc (8.9 * ‖x i - x j‖))

def Claim (bound : ℝ) : Prop :=
  bound ≤ quantity
```

## Numerical facts

These assertions were checked in ball arithmetic. The proof assumes them, as the proposition `Facts` about exact real numbers, with their definitions in the namespace `Numerics`. A body of `...` stands for an array in the certificate.

```python
bits = 1280
BB = real(2) ** 1224
BIG = factorial(32) ** 3
BG2 = factorial(71)
def sz(i0: Nat) -> Nat: ...
def lof(i0: Nat) -> Nat: ...
def nt(i0: Nat) -> Nat: ...
def ex(i0: Nat, i1: Nat, i2: Nat) -> Nat: ...
def hp(i0: Nat, i1: Nat) -> Nat: ...
def cm(i0: Nat) -> Nat: ...
def ofm(i0: Nat) -> Nat: ...
def lr(i0: Nat) -> Nat: ...
def dn(i0: Nat) -> Nat: ...
def pJ(i0: Nat, i1: Nat, i2: Nat, i3: Nat) -> Nat: ...
def kJ(i0: Nat, i1: Nat) -> Nat: ...
def pX(i0: Nat, i1: Nat, i2: Nat, i3: Nat, i4: Nat) -> Nat: ...
def pXX(i0: Nat, i1: Nat) -> Nat: ...
def kXX(i0: Nat, i1: Nat) -> Nat: ...
def pd(i0: Nat) -> Nat: ...
def kd(i0: Nat, i1: Nat) -> Nat: ...
def ndR(i0: Nat, i1: Nat, i2: Nat, i3: Nat) -> Nat: ...
def pZ(i0: Nat, i1: Nat, i2: Nat, i3: Nat, i4: Nat, i5: Nat) -> Nat: ...
def kZ(i0: Nat, i1: Nat) -> Nat: ...
def pY(i0: Nat, i1: Nat, i2: Nat, i3: Nat, i4: Nat) -> Nat: ...
def kY(i0: Nat, i1: Nat) -> Nat: ...
def pW(i0: Nat, i1: Nat, i2: Nat) -> Nat: ...
def pWW(i0: Nat, i1: Nat) -> Nat: ...
def kWW(i0: Nat, i1: Nat) -> Nat: ...
def pM(i0: Nat, i1: Nat, i2: Nat, i3: Nat) -> Nat: ...
def kM(i0: Nat, i1: Nat) -> Nat: ...
def pD(i0: Nat, i1: Nat, i2: Nat, i3: Nat) -> Nat: ...
def pD2(i0: Nat, i1: Nat) -> Nat: ...
def own(i0: Nat) -> Nat: ...
def act(i0: Nat, i1: Nat) -> Nat: ...
def kD(i0: Nat, i1: Nat) -> Nat: ...
def pO(i0: Nat, i1: Nat) -> Nat: ...
def kO(i0: Nat, i1: Nat, i2: Nat) -> Nat: ...
def row(i0: Nat, i1: Nat, i2: Nat, i3: Nat) -> Nat: ...
def col(i0: Nat, i1: Nat, i2: Nat) -> Nat: ...
def ix(i0: Nat, i1: Nat) -> Nat: ...
def lid(i0: Nat, i1: Nat, i2: Nat, i3: Nat, i4: Nat) -> Nat: ...
def ln(i0: Nat) -> Nat: ...
def ls(i0: Nat) -> Nat: ...
def ep(i0: Nat) -> Nat: ...
def eq(i0: Nat) -> Nat: ...
def rf(i0: Nat, i1: Nat, i2: Nat) -> Nat: ...
def pc(i0: Nat) -> Nat: ...
def tyd(i0: Nat, i1: Nat, i2: Nat) -> Nat: ...
def xn(i0: Nat) -> Real: ...
def yc(i0: Nat, i1: Nat) -> Real: ...
def rawL(i0: Nat, i1: Nat, i2: Nat) -> Real: ...
def akL(i0: Nat, i1: Nat) -> Real: ...
def ukL(i0: Nat, i1: Nat, i2: Nat) -> Real: ...
def lyL(i0: Nat, i1: Nat, i2: Nat, i3: Nat, i4: Nat) -> Real: ...
def lbL(i0: Nat, i1: Nat, i2: Nat, i3: Nat) -> Real: ...
def gam(i0: Nat) -> Real: ...
def ww(i0: Nat) -> Real: ...
def hw(i0: Nat) -> Real: ...
def dpp(i0: Nat) -> Real: ...
def Wd(i0: Nat, i1: Nat, i2: Nat, i3: Nat) -> Real: ...
def bet(i0: Nat, i1: Nat) -> Real: ...
def Cb(i0: Nat, i1: Nat, i2: Nat) -> Real: ...
def lam(i0: Nat) -> Real: ...
def av(i0: Nat) -> Real: ...
def Elo(i0: Nat) -> Real: ...
def Ehi(i0: Nat) -> Real: ...
def th(i0: Nat, i1: Nat, i2: Nat) -> Real: ...
def vF(i0: Nat) -> Real: ...
def vX(i0: Nat) -> Real: ...
def c0() -> Real: ...
def al() -> Real: ...
def be() -> Real: ...
def wm() -> Real: ...
def wl() -> Real: ...
def rn(x: Real) -> Real:
    return x + BB - BB
# Exact quadrature on [0,2]
assert all(xn(j) < xn(i) for i in range(256) for j in range(i)) and all(0 < xn(i) and xn(i) < 2 for i in range(256))  # xn
@table(257,257)
def mp(j: Nat, k: Nat) -> Real:
    return (1 if k == 0 else 0) if j == 0 else (0 if k == 0 else mp(j-1,k-1)) - xn(j-1) * mp(j-1,k)
@table(256,257)
def xp(i: Nat, k: Nat) -> Real:
    return xn(i) ** k
@table(256)
def wq(i: Nat) -> Real:
    return sum(sum(xp(i,j) * mp(256,k+1+j) for j in range(256-k)) * (real(2) ** (k+1) / (k+1)) for k in range(256)) / prod(1 if j == i else xn(i) - xn(j) for j in range(256))
# Spherical harmonics
@table(64)
def df(n: Nat) -> Real:
    return 1 if n == 0 else 0 if n == 1 else (n-1) * df(n-2)
@table(100)
def dg(n: Nat) -> Real:
    return 1 if n < 2 else (n+1) * dg(n-2)
@table(31,31,31)
def mom(a: Nat, b: Nat, c: Nat) -> Real:
    return BIG * df(a) * df(b) * df(c) / dg(a+b+c)
@table(121,21,21,21)
def YM(g: Nat, a: Nat, b: Nat, c: Nat) -> Real:
    return sum(yc(g,t) * mom(ex(g,t,0)+a, ex(g,t,1)+b, ex(g,t,2)+c) for t in range(nt(g)))
@table(121,121)
def YY(a: Nat, b: Nat) -> Real:
    return sum(yc(b,t) * YM(a,ex(b,t,0),ex(b,t,1),ex(b,t,2)) for t in range(nt(b)))
@table(121)
def yn(a: Nat) -> Real:
    return sqrt(BIG / YY(a,a))
assert all(lof(l*l+m) == l for l in range(11) for m in range(2*l+1))  # lof
assert all(ex(a,t,0) + ex(a,t,1) + ex(a,t,2) == lof(a) and all(ex(a,t,i) % 2 == hp(a,i) for i in range(3)) for a in range(121) for t in range(nt(a)))  # ex
assert all(sum(yc(g,t) * (ex(g,t,i) * (ex(g,t,i)-1)) if ex(g,t,0) - (2 if i == 0 else 0) == a and ex(g,t,1) - (2 if i == 1 else 0) == b and ex(g,t,2) - (2 if i == 2 else 0) == c else 0 for t in range(nt(g)) for i in range(3)) == 0 for g in range(121) for a in range(11) for b in range(11) for c in range(11))  # harm
assert all(0 < YY(a,a) and all(a == b or YY(a,b) == 0 for b in range(121)) for a in range(121))  # YY
assert all(10 < a+b+c or sum(YM(g,a,b,c) ** 2 / YY(g,g) for g in range((a+b+c+1)*(a+b+c+1))) == mom(a+a,b+b,c+c) for a in range(11) for b in range(11) for c in range(11))  # span
def GaE(a: Nat, b: Nat, g: Nat) -> Real:
    return yn(a) * yn(b) * yn(g) / BIG * sum(yc(a,s) * yc(b,t) * YM(g,ex(a,s,0)+ex(b,t,0),ex(a,s,1)+ex(b,t,1),ex(a,s,2)+ex(b,t,2)) for s in range(nt(a)) for t in range(nt(b)))
@table(100,100,121)
def Ga(a: Nat, b: Nat, g: Nat) -> Real:
    return rn(GaE(a,b,g))
def tri(a: Nat, b: Nat, L: Nat) -> Nat:
    return 1 if a <= b+L and b <= a+L and L <= a+b and (a+b+L) % 2 == 0 else 0
assert all(tri(lof(a),lof(b),lof(g)) == 1 or Ga(a,b,g) == 0 for a in range(36) for b in range(25) for g in range(121))  # tri
def Lv(a: Nat, b: Nat, i: Nat) -> Nat:
    return (a-b) + (b-a) + 2*i
def Lc(k: Nat, a: Nat, b: Nat) -> Nat:
    return (1 if a == b else 0) if k == 2 else min(a,b) + 1
@table(10,36,25,25,25)
def A1(L: Nat, a: Nat, b: Nat, c: Nat, d: Nat) -> Real:
    return rn(sum(Ga(a,b,L*L+m) * Ga(c,d,L*L+m) for m in range(2*L+1)))
def A3(l: Nat, a: Nat, L: Nat, c: Nat, K: Nat, e: Nat) -> Real:
    return sum(0 if Ga(l*l+m,a,L*L+i) == 0 else Ga(l*l+m,a,L*L+i) * sum(Ga(l*l+m,c,K*K+j) * Ga(L*L+i,K*K+j,e) for j in range(2*K+1)) for m in range(2*l+1) for i in range(2*L+1))
@table(sz(0),81)
def A3T(z: Nat, e: Nat) -> Real:
    return rn(A3(kWW(z,0),kWW(z,1),kWW(z,2),kWW(z,3),kWW(z,4),e))
def A2F(l: Nat, a: Nat, L: Nat, c: Nat, K: Nat, b: Nat, d: Nat) -> Real:
    return sum(A3(l,a,L,c,K,e) * Ga(b,d,e) for e in range(81))
@table(25)
def hq(a: Nat) -> Nat:
    return hp(a,0) + 8 * hp(a,1) + 64 * hp(a,2)
def ev8(n: Nat) -> Nat:
    return n % 2 + n // 8 % 2 + n // 64 % 2
@table(sz(0),25,25)
def A2T(z0: Nat, z1: Nat, z2: Nat) -> Real:
    return rn(sum(A3T(z0,e) * Ga(z1,z2,e) for e in range(81))) if ev8(hq(kWW(z0,1))+hq(z1)+hq(kWW(z0,3))+hq(z2)) == 0 else 0
def A2(l: Nat, a: Nat, L: Nat, c: Nat, K: Nat, b: Nat, d: Nat) -> Real:
    z0 = pWW(pW(l,a,L),pW(l,c,K))
    z1 = b
    z2 = d
    return A2T(z0, z1, z2) if (ev8(hq(a)+hq(b)+hq(c)+hq(d)) == 0) and kWW(z0,0) == l and kWW(z0,1) == a and kWW(z0,2) == L and kWW(z0,3) == c and kWW(z0,4) == K else A2F(l, a, L, c, K, b, d)
def A4F(l: Nat, m: Nat, a: Nat, b: Nat, L: Nat, c: Nat, d: Nat, K: Nat) -> Real:
    return sum(A1(L,l*l+i,a,m*m+j,b) * A1(K,l*l+i,c,m*m+j,d) for i in range(2*l+1) for j in range(2*m+1))
@table(sz(1),sz(2))
def A4T(z0: Nat, z1: Nat) -> Real:
    return rn(A4F(kY(z0,0), kY(z0,1), kY(z0,2), kY(z0,3), kY(z0,4), kY(kY(z0,5)+z1,2), kY(kY(z0,5)+z1,3), kY(kY(z0,5)+z1,4))) if ev8(hq(kY(z0,2))+hq(kY(z0,3))+hq(kY(kY(z0,5)+z1,2))+hq(kY(kY(z0,5)+z1,3))) == 0 and tri(kY(z0,0),lof(kY(kY(z0,5)+z1,2)),kY(kY(z0,5)+z1,4)) == 1 else 0
def A4(l: Nat, m: Nat, a: Nat, b: Nat, L: Nat, c: Nat, d: Nat, K: Nat) -> Real:
    z0 = pY(l,m,a,b,L)
    z1 = pY(l,m,c,d,K) - kY(z0,5)
    return A4T(z0, z1) if (ev8(hq(a)+hq(b)+hq(c)+hq(d)) == 0 and tri(l,lof(c),K) == 1) and kY(z0,0) == l and kY(z0,1) == m and kY(z0,2) == a and kY(z0,3) == b and kY(z0,4) == L and kY(kY(z0,5)+z1,2) == c and kY(kY(z0,5)+z1,3) == d and kY(kY(z0,5)+z1,4) == K else A4F(l, m, a, b, L, c, d, K)
# Radial functions: 0..24 orbitals, 25..49 h applied to them, then the tail functions
def cn(f: Nat, l: Nat) -> Nat:
    return (8 if l == 0 else 7 if l == 1 else 5 if l == 2 else 3 if l == 3 else 2 if l == 4 else 0) if f == 0 else cm(l)
def ofs(f: Nat, l: Nat) -> Nat:
    return (0 if l == 0 else 8 if l == 1 else 15 if l == 2 else 20 if l == 3 else 23) if f == 0 else ofm(l)
@table(93)
def oR(p: Nat) -> Nat:
    return p if p < 8 else 8 + (p-8) // 3 if p < 29 else 15 + (p-29) // 5 if p < 54 else 20 + (p-54) // 7 if p < 75 else 23 + (p-75) // 9 if p < 93 else 25
@table(93)
def oA(p: Nat) -> Nat:
    return 0 if p < 8 else 1 + (p-8) % 3 if p < 29 else 4 + (p-29) % 5 if p < 54 else 9 + (p-54) % 7 if p < 75 else 16 + (p-75) % 9
def pw(r: Nat) -> Nat:
    return lr(r) if 25 <= r and r < 50 else lr(r) + 1
assert all(lr(ofs(f,l)+k) == l and pw(ofs(f,l)+k) == l+1 and l+1+dn(ofs(f,l)+k) <= 60 for f in range(2) for l in range(6) for k in range(cn(f,l)))  # fam
assert all(lr(r) <= 4 and pw(r) + dn(r) <= 35 for r in range(50)) and all(lr(r+25) == lr(r) and dn(r+25) == dn(r) for r in range(25)) and all(lof(oA(p)) == lr(oR(p)) for p in range(93))  # small
@table(134,61)
def raw(r: Nat, j: Nat) -> Real:
    return sum(rawL(r,j,t) for t in range(8)) if j < dn(r) else 0
@table(25,25)
def ov(r: Nat, s: Nat) -> Real:
    return sum(raw(r,i) * raw(s,j) * (BG2 * real(2) ** (pw(r)+pw(s)+i+j+1) / (pw(r)+pw(s)+i+j+1)) for i in range(dn(r)) for j in range(dn(s)))
assert all(0 < ov(r,r) and all(r == s or lr(r) != lr(s) or ov(r,s) == 0 for s in range(25)) for r in range(25))  # ov
assert all(sum(raw(r,j) * real(2) ** j for j in range(dn(r))) == 0 and sum((j+1) * raw(r,j+1) * real(2) ** j for j in range(dn(r))) == 0 for r in range(25))  # edge
def d0(r: Nat, j: Nat) -> Real:
    return sqrt(BG2 / ov(r,r)) * raw(r,j)
@table(134,60)
def dd(r: Nat, j: Nat) -> Real:
    return d0(r,j) if r < 25 else -real((j+1) * (j+2*lr(r)+2)) / 2 * d0(r-25,j+1) - 19 * d0(r-25,j) if r < 50 else raw(r,j)
def Rf(r: Nat, x: Real) -> Real:
    return x ** lr(r) * sum(dd(r,j) * x ** j for j in range(dn(r)))
def Ff(r: Nat, x: Real) -> Real:
    return x ** pw(r) * sum(dd(r,j) * x ** j for j in range(dn(r)))
@table(134,256)
def Fv(r: Nat, s: Nat) -> Real:
    return Ff(r,xn(s))
@table(134,50,94)
def den(r: Nat, s: Nat, k: Nat) -> Real:
    return sum(dd(r,i) * dd(s,k-(pw(r)+pw(s)+i)) if pw(r)+pw(s)+i <= k and k-(pw(r)+pw(s)+i) < dn(s) else 0 for i in range(dn(r)))
# One-electron inequality
assert 0 < al() and 0 <= be() and 10 <= c0() and 19 + 1 / al() <= 1260 and 0 < wl() and 1 <= 3 * wl() + wm() and all(wl() <= ww(r) and ww(r) <= wm() for r in range(25)) and all(0 < hw(r) for r in range(26))  # par
assert all((i+1) / 10000 <= (21 - 19 * ((i+1) / 10000) + c0() * (i / 10000) ** 2) * (al() + be() * (i / 10000)) for i in range(20000))  # bar
@table(6,4,86,68)
def ly(l: Nat, j: Nat, a: Nat, k: Nat) -> Real:
    return sum(lyL(l,j,a,k,t) for t in range(8))
@table(6,16,86)
def lb(l: Nat, k: Nat, a: Nat) -> Real:
    return sum(lbL(l,k,a,t) for t in range(8))
def pv(a: Nat, x: Real) -> Real:
    return x ** a if a < 70 else 0
@table(25,86)
def omm(r: Nat, a: Nat) -> Real:
    return sum(wq(s) * (xn(s) * Fv(r,s) * pv(a,xn(s))) for s in range(256))
def Vf(l: Nat, j: Nat, a: Nat, x: Real) -> Real:
    return sum(ly(l,j,a,k) * x ** k for k in range(68)) if j < 4 else pv(a,x) if j == 4 else (a * x ** (a-1) if a < 70 else 0) if j == 5 else pv(a,x) - sum(omm(ofs(0,l)+k,a) * Rf(ofs(0,l)+k,x) for k in range(cn(0,l))) + sum(lb(l,k,a) * Rf(ofs(1,l)+k,x) for k in range(cn(1,l)))
@table(6,7,86,256)
def Vv(l: Nat, j: Nat, a: Nat, s: Nat) -> Real:
    return Vf(l,j,a,xn(s))
def f1(t: Nat) -> Nat:
    return 5 if t == 0 else 5 if t == 1 else 2 if t == 2 else 4 if t == 3 else 0 if t == 4 else 4 if t == 5 else 1 if t == 6 else 4 if t == 7 else 6 if t == 8 else 6 if t == 9 else 3
def f2(t: Nat) -> Nat:
    return 5 if t == 0 else 2 if t == 1 else 2 if t == 2 else 0 if t == 3 else 0 if t == 4 else 1 if t == 5 else 1 if t == 6 else 4 if t == 7 else 6 if t == 8 else 3 if t == 9 else 3
def cf(l: Nat, t: Nat, x: Real) -> Real:
    return x ** 2 * (2 - x) / 4 if t == 0 else x ** 3 * (2 - x) / 2 if t == 1 else -(x ** 3 * (2 - x) ** 2 / 4) if t == 2 else 2 * c0() * x ** 2 if t == 3 else -(c0() * x ** 2) if t == 4 else l * (l+1) * x if t == 5 else -(l * (l+1) * x ** 2 / 2) if t == 6 else -(19 * x) if t == 7 else -(x / al()) if t == 8 else 2 * be() * x ** 2 / al() if t == 9 else -(be() * x ** 2 * (al() + be() * x) / al())
@table(6,11,86,256)
def Vw(l: Nat, t: Nat, a: Nat, s: Nat) -> Real:
    return wq(s) * cf(l,t,xn(s)) * Vv(l,f1(t),a,s)
def ta(k: Nat, a: Nat) -> Real:
    return 1 if a == 70 + k else 0
assert all(psd(70+cn(1,l), lambda a, b: sum(Vw(l,t,a,s) * Vv(l,f2(t),b,s) for s in range(256) for t in range(11)) - sum(dpp(ofs(0,l)+k) * omm(ofs(0,l)+k,a) * omm(ofs(0,l)+k,b) for k in range(cn(0,l))) + sum(gam(ofs(1,l)+k) * ta(k,a) * ta(k,b) + 2 * lb(l,k,a) * ta(k,b) for k in range(cn(1,l)))) for l in range(6))  # rad
# Kernels
@table(29)
def ak(n: Nat) -> Real:
    return sum(akL(n,t) for t in range(8))
def wk(k: Nat, n: Nat) -> Real:
    return (1 if n == 0 else 0) if k == 0 else (ak(n//2) if n % 2 == 1 else 0) if k == 1 else (1 if n == 1 else 0)
@table(3,114)
def uk(d: Nat, n: Nat) -> Real:
    return sum(ukL(d,n,t) for t in range(8))
@table(12,116)
def kc(k: Nat, n: Nat) -> Real:
    return sum(wk(k//3,i) * wk(k%3,n-i) if i <= n and n-i < 58 else 0 for i in range(58)) if k < 9 else 0 if n < 2 else uk(k-9,n-2)
@table(8,172)
def pp(j: Nat, n: Nat) -> Real:
    return (((1 if n == 0 else 0) / 1000000 + (1 if j == 0 else -1) * ((ak(n) if n < 29 else 0) - 2 * (-1) ** n * 8.9 ** (2*n) / factorial(2*n+1))) if n < 100 else 0) if j < 2 else (uk(j-2,n) if n < 114 else 0) if j < 5 else sum(uk(j-5,i) * (wk(0,n-i) + lam(j-5) * wk(1,n-i)) if i <= n and n-i < 58 else 0 for i in range(114)) - (1 if n == 1 else 0)
def hh(j: Nat) -> Real:
    return 16 / 512 if j < 2 else 4 / 512
@table(172,172)
def pch(n: Nat, k: Nat) -> Real:
    return choose(n,k)
@table(8,512,172)
def pcw(j: Nat, i: Nat, n: Nat) -> Real:
    return (i * hh(j)) ** n
def ts(j: Nat, i: Nat, k: Nat) -> Real:
    return sum(pp(j,n) * pch(n,k) * pcw(j,i,n-k) for n in range(172))
assert all(0 <= ts(j,i,0) + sum(min(ts(j,i,k+1),0) * hh(j) ** (k+1) for k in range(171)) for i in range(512) for j in range(8))  # pos
@table(29,10)
def ka(m: Nat, l: Nat) -> Real:
    return (1 if l == 0 else 0) if m == 0 else ((0 if m == 1 else (m-1) * ka(m-2,l)) + l * ka(m-1,l-1)) / (m+l+1)
def WB(k: Nat, r: Real, s: Real) -> Real:
    return (-2 * r * s) ** k * sum(ak(n) * pch(n,k) * (r ** 2 + s ** 2) ** (n-k) for n in range(29))
@table(29,256,256)
def WBT(k: Nat, i: Nat, j: Nat) -> Real:
    return WB(k,xn(i),xn(j))
@table(10,256,256)
def WA(L: Nat, i: Nat, j: Nat) -> Real:
    return sum(ka(k,L) * WBT(k,i,j) for k in range(29))
def JV(L: Nat, n: Nat, s: Real) -> Real:
    return (s ** n / (n+L+1) + (s ** L * real(2) ** (n-L) - s ** n) / (n-L)) / (2*L+1)
@table(3,10,94,256)
def Jk(k: Nat, L: Nat, n: Nat, s: Nat) -> Real:
    return 0 if n <= L else JV(L,n,xn(s)) if k == 0 else sum(wq(i) * (xp(i,n) * WA(L,i,s)) for i in range(256)) if k == 1 else ka(0,L) * (real(2) ** (n+1) / (n+1))
def JvF(k: Nat, r: Nat, a: Nat, L: Nat, s: Nat) -> Real:
    return sum(den(r,a,n) * Jk(k,L,n,s) for n in range(94))
@table(sz(3),256)
def JvT(z0: Nat, z1: Nat) -> Real:
    return rn(JvF(kJ(z0,0), kJ(z0,1), kJ(z0,2), kJ(z0,3), z1)) if 0 < 1 else 0
def Jv(k: Nat, r: Nat, a: Nat, L: Nat, s: Nat) -> Real:
    z0 = pJ(k,r,a,L)
    z1 = s
    return JvT(z0, z1) if (0 < 1) and kJ(z0,0) == k and kJ(z0,1) == r and kJ(z0,2) == a and kJ(z0,3) == L else JvF(k, r, a, L, s)
def omg(x: Real) -> Real:
    return al() * x + be() * x ** 2
@table(2,50,50,256)
def bd(f: Nat, b: Nat, d: Nat, s: Nat) -> Real:
    return rn(wq(s) * ((omg(xn(s)) if f == 0 else 1) * Fv(b,s) * Fv(d,s)))
def RIF(k: Nat, r: Nat, a: Nat, L: Nat, b: Nat, d: Nat) -> Real:
    return sum(Jv(k,r,a,L,s) * bd(1,b,d,s) for s in range(256))
@table(sz(3),25,25)
def RIT(z0: Nat, z1: Nat, z2: Nat) -> Real:
    return rn(RIF(kJ(z0,0), kJ(z0,1), kJ(z0,2), kJ(z0,3), z1, z2)) if tri(lr(z1),lr(z2),kJ(z0,3)) == 1 else 0
def RI(k: Nat, r: Nat, a: Nat, L: Nat, b: Nat, d: Nat) -> Real:
    z0 = pJ(k,r,a,L)
    z1 = b
    z2 = d
    return RIT(z0, z1, z2) if (tri(lr(b),lr(d),L) == 1) and kJ(z0,0) == k and kJ(z0,1) == r and kJ(z0,2) == a and kJ(z0,3) == L else RIF(k, r, a, L, b, d)
@table(90)
def lg(a: Nat) -> Real:
    return 0 if a == 0 else 2 * log(2) if a == 1 else 2 if a == 2 else lg(a-2) + 2 / (a-1)
@table(9,140,90)
def bt(L: Nat, n: Nat, a: Nat) -> Real:
    return 0 if 140 <= n+2*L or 90 <= a+L or a <= L else (lg(a) / (2*a) if n == 0 else sum(pch(n,j) * (1 - (-1) ** j) / (2*n) / (a+j) for j in range(n+1))) if L == 0 else ((2*L-1) / 2 * (bt(L-1,n,a-1) + bt(L-1,n,a+1) - bt(L-1,n+2,a-1)) - (0 if L == 1 else (L-1) * bt(L-2,n,a))) / L
@table(12,9,72,70)
def MM(k: Nat, L: Nat, a: Nat, b: Nat) -> Real:
    return sum(0 if kc(k,n) == 0 else kc(k,n) * (real(2) ** (a+b+n) / (a+b+n) * (bt(L,n,a) + bt(L,n,b))) for n in range(116)) if L < a and L < b else 0
@table(12,9,70,70)
def MW(k: Nat, L: Nat, a: Nat, b: Nat) -> Real:
    return al() * MM(k,L,a+1,b) + be() * MM(k,L,a+2,b) if k < 9 else MM(k,L,a,b)
def MH(k: Nat, a: Nat, c: Nat, L: Nat, n: Nat) -> Real:
    return sum(den(a,c,m) * MW(k,L,m,n) for m in range(70))
@table(sz(4),70)
def MHT(z: Nat, n: Nat) -> Real:
    return MH(kM(z,0),kM(z,1),kM(z,2),kM(z,3),n)
def R1F(k: Nat, a: Nat, c: Nat, L: Nat, b: Nat, d: Nat) -> Real:
    return sum(den(b,d,n) * MH(k,a,c,L,n) for n in range(70))
@table(sz(4),25,25)
def R1T(z0: Nat, z1: Nat, z2: Nat) -> Real:
    return rn(sum(den(z1,z2,n) * MHT(z0,n) for n in range(70))) if tri(lr(z1),lr(z2),kM(z0,3)) == 1 else 0
def R1(k: Nat, a: Nat, c: Nat, L: Nat, b: Nat, d: Nat) -> Real:
    z0 = pM(k,a,c,L)
    z1 = b
    z2 = d
    return R1T(z0, z1, z2) if (tri(lr(b),lr(d),L) == 1) and kM(z0,0) == k and kM(z0,1) == a and kM(z0,2) == c and kM(z0,3) == L else R1F(k, a, c, L, b, d)
def T1(k: Nat, a: Nat, c: Nat, x: Nat, y: Nat, q: Nat, s: Nat) -> Real:
    return sum(A1(Lv(lr(a),lr(c),i),x,y,oA(q),oA(s)) * R1(k,a,c,Lv(lr(a),lr(c),i),oR(q),oR(s)) if tri(lr(oR(q)),lr(oR(s)),Lv(lr(a),lr(c),i)) == 1 else 0 for i in range(min(lr(a),lr(c))+1))
def sr(f: Nat, k: Nat, a: Nat) -> Nat:
    return a + 25 if f == 1 and k == 2 else a
@table(2,134)
def wt(f: Nat, r: Nat) -> Real:
    return rn(1 / ww(r) - 1 / 4 if f == 0 else gam(r))
def II(k: Nat, r: Nat, x: Nat, a: Nat, y: Nat, m: Nat, u: Nat, q: Nat) -> Real:
    return sum(A1(Lv(lr(r),lr(a),i),x,y,u,oA(q)) * RI(k,r,a,Lv(lr(r),lr(a),i),m,oR(q)) if tri(lr(m),lr(oR(q)),Lv(lr(r),lr(a),i)) == 1 else 0 for i in range(Lc(k,lr(r),lr(a))))
@table(93,93)
def hm(p: Nat, q: Nat) -> Real:
    return rn(sum(wq(s) * (Fv(oR(p),s) * Fv(oR(q)+25,s)) for s in range(256))) if oA(p) == oA(q) else 0
def OOF(k: Nat, m: Nat, n: Nat, p: Nat, q: Nat) -> Real:
    return II(k,oR(m),oA(m),oR(p),oA(p),oR(n),oA(n),q) + (((hm(m,p) if n == q else 0) + (hm(n,q) if m == p else 0)) / 4 if k == 0 else 0)
@table(93,93,sz(9),2)
def OOT(z0: Nat, z1: Nat, z2: Nat, z3: Nat) -> Real:
    return rn(OOF(z3, z0, z1, kO(pc(z0*93+z1),z2,0), kO(pc(z0*93+z1),z2,1))) if 0 < 1 else 0
def OO(k: Nat, m: Nat, n: Nat, p: Nat, q: Nat) -> Real:
    z0 = m
    z1 = n
    z2 = pO(p,q)
    z3 = k
    return OOT(z0, z1, z2, z3) if (0 < 1) and kO(pc(z0*93+z1),z2,0) == p and kO(pc(z0*93+z1),z2,1) == q else OOF(k, m, n, p, q)
# Pair inequality and the gap
@table(3,841,841)
def Ub(d: Nat, x: Nat, y: Nat) -> Real:
    return rn(T1(9+d,oR(x//29),oR(y//29),oA(x//29),oA(y//29),x%29,y%29))
@table(3,841,841)
def UC(d: Nat, y: Nat, x: Nat) -> Real:
    return sum(Ub(d,x,z) * Cb(d,y,z) for z in range(841))
@table(3,841,841)
def Zb(d: Nat, x: Nat, y: Nat) -> Real:
    return 2 * Cb(d,x,y) - sum(Cb(d,x,z) * UC(d,y,z) for z in range(841))
@table(3,10,26,26)
def Wc(d: Nat, t: Nat, a: Nat, b: Nat) -> Real:
    return Wd(d,t,a,b) if a < 15 and b < 15 else 0
def ty(a: Nat, b: Nat, c: Nat) -> Nat:
    return tyd(a,b,c) % 10
assert all(psd(841, lambda x, y: Zb(d,x,y) - (Wc(d,t,oR(x//29),oR(x%29)) if x == y else 0)) for d in range(3) for t in range(10))  # baz
assert all(ty(a,b,c) == ty(b,a,c) and ty(a,b,c) == ty(a,c,b) for a in range(26) for b in range(26) for c in range(26)) and all(Wc(v,t,a,b) == Wc(v,t,b,a) for v in range(3) for t in range(10) for a in range(26) for b in range(26))  # ws
@table(26)
def dc(a: Nat) -> Real:
    return dpp(a) if a < 25 else 0
@table(3)
def k0(v: Nat) -> Real:
    return 5 * c0() + Ehi(v) + lam(v) * av(v)
def kap(v: Nat, a: Nat, b: Nat, c: Nat, d: Nat, e: Nat) -> Real:
    return dc(a) + dc(b) + dc(c) + dc(d) + dc(e) + Wc(v,ty(c,d,e),b,a) + Wc(v,ty(b,d,e),c,a) + Wc(v,ty(a,d,e),c,b) + Wc(v,ty(b,c,e),d,a) + Wc(v,ty(a,c,e),d,b) + Wc(v,ty(a,b,e),d,c) + Wc(v,ty(b,c,d),e,a) + Wc(v,ty(a,c,d),e,b) + Wc(v,ty(a,b,d),e,c) + Wc(v,ty(a,b,c),e,d) - k0(v)
def low(a: Nat, b: Nat, c: Nat, d: Nat, e: Nat) -> Nat:
    return 1 if (a == 0 or b == 0 or c == 0) and (d == 0 or e == 0) and (a < 2 or a == 8) and (b < 2 or b == 8) and (c < 2 or c == 8) and (d < 2 or d == 8) and (e < 2 or e == 8) else 0
assert all(a+b == 0 or a+c == 0 or b+c == 0 or d+e == 0 or low(a,b,c,d,e) == 1 or 0 < kap(v,a,b,c,d,e) for v in range(3) for a in range(26) for b in range(26) for c in range(26) for d in range(26) for e in range(26))  # kap
# Trial vectors: s = 3 * sector + state, v = side
@table(3,93)
def op(i: Nat, p: Nat) -> Nat:
    return hp(oA(p),i)
def sec(g: Nat, a: Nat, b: Nat, c: Nat, d: Nat, e: Nat) -> Nat:
    return 1 if (op(0,a)+op(0,b)+op(0,c)+op(0,d)+op(0,e)) % 2 == (1 if 0 < g else 0) and (op(1,a)+op(1,b)+op(1,c)+op(1,d)+op(1,e)) % 2 == (1 if 1 < g else 0) and (op(2,a)+op(2,b)+op(2,c)+op(2,d)+op(2,e)) % 2 == (1 if 2 < g else 0) else 0
assert all(sec(g,a,b,c,d,e) != 1 or low(oR(a),oR(b),oR(c),oR(d),oR(e)) != 1 or (a == rf(g,0,0) and b == rf(g,0,1) and c == rf(g,0,2) and d == rf(g,0,3) and e == rf(g,0,4)) or (a == rf(g,1,0) and b == rf(g,1,1) and c == rf(g,1,2) and d == rf(g,1,3) and e == rf(g,1,4)) or (a == rf(g,2,0) and b == rf(g,2,1) and c == rf(g,2,2) and d == rf(g,2,3) and e == rf(g,2,4)) for g in range(4) for a in range(11) for b in range(a) for c in range(b) for d in range(11) for e in range(d))  # low
@table(93,93)
def sg(a: Nat, b: Nat) -> Real:
    return 1 if b < a else -1 if a < b else 0
@table(93,93,93)
def sg3(a: Nat, b: Nat, c: Nat) -> Real:
    return sg(a,b) * sg(a,c) * sg(b,c)
def idx(s: Nat, a: Nat, b: Nat, c: Nat, d: Nat, e: Nat) -> Nat:
    return 0 if row(s,a,b,c) == 0 else ix(row(s,a,b,c),col(s,d,e))
assert all(col(s,a,b) == col(s,b,a) and all(row(s,a,b,c) == row(s,b,a,c) and row(s,a,b,c) == row(s,a,c,b) for c in range(93)) for s in range(12) for a in range(93) for b in range(93))  # sym
@table(3,3,sz(10))
def val(v: Nat, t: Nat, i: Nat) -> Real:
    return 0 if i == 0 or act(v,i) == 0 else rn(vF(i) + t * (lam(v) * vX(i) + bet(v,own(i)) * vF(i) if v < 2 else 0))
def cc(v: Nat, t: Nat, s: Nat, a: Nat, b: Nat, c: Nat, d: Nat, e: Nat) -> Real:
    return sg3(a,b,c) * sg(d,e) * val(v,t,idx(s,a,b,c,d,e))
def idt(s: Nat, y: Nat, p: Nat, q: Nat, a: Nat, b: Nat, c: Nat) -> Nat:
    return idx(s,p,q,a,b,c) if y == 0 else idx(s,p,a,b,q,c) if y == 1 else idx(s,q,a,b,p,c) if y == 2 else idx(s,a,b,c,p,q)
def ct(v: Nat, t: Nat, s: Nat, y: Nat, p: Nat, q: Nat, a: Nat, b: Nat, c: Nat) -> Real:
    return cc(v,t,s,p,q,a,b,c) if y == 0 else cc(v,t,s,p,a,b,q,c) if y == 1 else cc(v,t,s,q,a,b,p,c) if y == 2 else cc(v,t,s,a,b,c,p,q)
def eP(i: Nat, j: Nat) -> Nat:
    return ep(ls(i)+j) % 93
def eQ(i: Nat, j: Nat) -> Nat:
    return eq(ls(i)+j) % 93
def cnt(i: Nat, p: Nat, q: Nat) -> Nat:
    return sum(1 if eP(i,j) == p and eQ(i,j) == q else 0 for j in range(ln(i)))
assert all(row(s,a,b,c) == 0 or all(idx(s,a,b,c,d,e) == 0 or (sec(s//3,a,b,c,d,e) == 1 and cnt(lid(s,0,c,d,e),a,b) == 1 and cnt(lid(s,1,b,c,e),a,d) == 1 and cnt(lid(s,2,b,c,e),d,a) == 1 and cnt(lid(s,3,a,b,c),d,e) == 1) for d in range(93) for e in range(93)) for s in range(12) for a in range(93) for b in range(93) for c in range(93))  # lst
def Ye(v: Nat, t: Nat, s: Nat, y: Nat, m: Nat, n: Nat, a: Nat, b: Nat, c: Nat, p: Nat, q: Nat) -> Real:
    return OO(0,m,n,p,q) * ct(v,t,s,y,p,q,a,b,c) + (0 if v == 2 else lam(v) * (OO(1,m,n,p,q) * ct(v,0,s,y,p,q,a,b,c)))
@table(3,sz(10))
def vl(v: Nat, i: Nat) -> Real:
    return rn(lam(v) * val(v,0,i))
def sgt(y: Nat, p: Nat, q: Nat, a: Nat, b: Nat, c: Nat) -> Real:
    return sg3(p,q,a) * sg(b,c) if y == 0 else sg3(p,a,b) * sg(q,c) if y == 1 else sg3(q,a,b) * sg(p,c) if y == 2 else sg3(a,b,c) * sg(p,q)
def Yf(v: Nat, t: Nat, s: Nat, y: Nat, m: Nat, n: Nat, a: Nat, b: Nat, c: Nat, p: Nat, q: Nat) -> Real:
    i = idt(s,y,p,q,a,b,c)
    return 0 if act(v,i) == 0 else sgt(y,p,q,a,b,c) * (OO(0,m,n,p,q) * val(v,t,i) if v == 2 else OO(0,m,n,p,q) * val(v,t,i) + OO(1,m,n,p,q) * vl(v,i))
def Yc(v: Nat, t: Nat, s: Nat, y: Nat, m: Nat, n: Nat, a: Nat, b: Nat, c: Nat) -> Real:
    i = lid(s,y,a,b,c)
    return sum(Yf(v,t,s,y,m,n,a,b,c,eP(i,j),eQ(i,j)) for j in range(ln(i)))
def Rs(v: Nat, t: Nat, s: Nat, a: Nat, b: Nat, c: Nat, d: Nat, e: Nat) -> Real:
    return Yc(v,t,s,0,a,b,c,d,e) - Yc(v,t,s,0,a,c,b,d,e) + Yc(v,t,s,1,a,d,b,c,e) - Yc(v,t,s,1,a,e,b,c,d) + Yc(v,t,s,0,b,c,a,d,e) - Yc(v,t,s,1,b,d,a,c,e) + Yc(v,t,s,1,b,e,a,c,d) + Yc(v,t,s,1,c,d,a,b,e) - Yc(v,t,s,1,c,e,a,b,d) + Yc(v,t,s,3,d,e,a,b,c) - lam(v) * av(v) * cc(v,0,s,a,b,c,d,e)
def c1(v: Nat, s: Nat, a: Nat, b: Nat, c: Nat, d: Nat, e: Nat) -> Real:
    return 0 if sec(s//3,a,b,c,d,e) != 1 or low(oR(a),oR(b),oR(c),oR(d),oR(e)) == 1 or idx(s,a,b,c,d,e) + ln(lid(s,0,c,d,e)) + ln(lid(s,0,b,d,e)) + ln(lid(s,1,b,c,e)) + ln(lid(s,1,b,c,d)) + ln(lid(s,0,a,d,e)) + ln(lid(s,1,a,c,e)) + ln(lid(s,1,a,c,d)) + ln(lid(s,1,a,b,e)) + ln(lid(s,1,a,b,d)) + ln(lid(s,3,a,b,c)) == 0 else (abs(Rs(v,1,s,a,b,c,d,e) - Ehi(v) * cc(v,1,s,a,b,c,d,e)) + (Ehi(v) - Elo(v)) * abs(cc(v,1,s,a,b,c,d,e))) ** 2 / kap(v,oR(a),oR(b),oR(c),oR(d),oR(e))
def JJ(f: Nat, l: Nat, k: Nat, a: Nat, L: Nat, j: Nat, c: Nat, K: Nat, s: Nat) -> Real:
    return sum(wt(f,ofs(f,l)+n) * (Jv(k,ofs(f,l)+n,sr(f,k,a),L,s) * Jv(j,ofs(f,l)+n,sr(f,j,c),K,s)) for n in range(cn(f,l)))
@table(sz(5),256)
def JJT(z: Nat, s: Nat) -> Real:
    return rn(JJ(kXX(z,0),kXX(z,1),kXX(z,2),kXX(z,3),kXX(z,4),kXX(z,5),kXX(z,6),kXX(z,7),s))
def R2F(f: Nat, l: Nat, k: Nat, a: Nat, L: Nat, j: Nat, c: Nat, K: Nat, b: Nat, d: Nat) -> Real:
    return sum(JJ(f,l,k,a,L,j,c,K,s) * bd(f,sr(1-f,k,b),sr(1-f,j,d),s) for s in range(256))
def R2G(z: Nat, f: Nat, b: Nat, d: Nat) -> Real:
    return sum(JJT(z,s) * bd(f,b,d,s) for s in range(256))
@table(sz(5),25,15)
def R2T(z0: Nat, z1: Nat, z2: Nat) -> Real:
    return rn(R2G(z0,kXX(z0,0),sr(1-kXX(z0,0),kXX(z0,2),z1),sr(1-kXX(z0,0),kXX(z0,5),kd((lr(kXX(z0,3))+lr(kXX(z0,6))+lr(z1))%2,z2)))) if (ndR(z1,kXX(z0,3),kd((lr(kXX(z0,3))+lr(kXX(z0,6))+lr(z1))%2,z2),kXX(z0,6)) if kXX(z0,0) == 0 else ndR(kXX(z0,3),z1,kXX(z0,6),kd((lr(kXX(z0,3))+lr(kXX(z0,6))+lr(z1))%2,z2))) == 1 else 0
def R2(f: Nat, l: Nat, k: Nat, a: Nat, L: Nat, j: Nat, c: Nat, K: Nat, b: Nat, d: Nat) -> Real:
    z0 = pXX(pX(f,l,k,a,L),pX(f,l,j,c,K))
    z1 = b
    z2 = pd(d)
    return R2T(z0, z1, z2) if ((ndR(b,a,d,c) if f == 0 else ndR(a,b,c,d)) == 1) and kXX(z0,0) == f and kXX(z0,1) == l and kXX(z0,2) == k and kXX(z0,3) == a and kXX(z0,4) == L and kXX(z0,5) == j and kXX(z0,6) == c and kXX(z0,7) == K and kd((lr(kXX(z0,3))+lr(kXX(z0,6))+lr(z1))%2,z2) == d else R2F(f, l, k, a, L, j, c, K, b, d)
def T2(f: Nat, k: Nat, j: Nat, p: Nat, q: Nat, r: Nat, s: Nat) -> Real:
    return sum(A2(l,oA(p),Lv(l,lr(oR(p)),i),oA(r),Lv(l,lr(oR(r)),n),oA(q),oA(s)) * R2(f,l,k,oR(p),Lv(l,lr(oR(p)),i),j,oR(r),Lv(l,lr(oR(r)),n),oR(q),oR(s)) for l in range(5+f) for i in range(Lc(k,l,lr(oR(p)))) for n in range(Lc(j,l,lr(oR(r)))))
def R4F(l: Nat, m: Nat, k: Nat, a: Nat, b: Nat, L: Nat, j: Nat, c: Nat, d: Nat, K: Nat) -> Real:
    return sum(wt(1,ofs(1,l)+x) * wt(0,ofs(0,m)+y) * RI(k,ofs(1,l)+x,sr(1,k,a),L,ofs(0,m)+y,b) * RI(j,ofs(1,l)+x,sr(1,j,c),K,ofs(0,m)+y,d) for x in range(cn(1,l)) for y in range(cn(0,m)))
@table(sz(6),16,8)
def RV(z: Nat, x: Nat, y: Nat) -> Real:
    return RI(kZ(z,2),ofs(1,kZ(z,0))+x,sr(1,kZ(z,2),kZ(z,3)),kZ(z,5),ofs(0,kZ(z,1))+y,kZ(z,4)) if x < cn(1,kZ(z,0)) and y < cn(0,kZ(z,1)) else 0
@table(sz(6),16,8)
def RW(z: Nat, x: Nat, y: Nat) -> Real:
    return rn(wt(1,ofs(1,kZ(z,0))+x) * wt(0,ofs(0,kZ(z,1))+y) * RV(z,x,y))
def R4G(z: Nat, u: Nat) -> Real:
    return sum(RW(z,x,y) * RV(u,x,y) for x in range(cn(1,kZ(z,0))) for y in range(cn(0,kZ(z,1))))
def zb(z: Nat) -> Nat:
    return kZ(z,6)
@table(sz(6),sz(7))
def R4T(z: Nat, i: Nat) -> Real:
    return rn(R4G(z,zb(z)+i)) if kZ(zb(z)+i,0) == kZ(z,0) and kZ(zb(z)+i,1) == kZ(z,1) and ndR(kZ(z,3),kZ(z,4),kZ(zb(z)+i,3),kZ(zb(z)+i,4)) == 1 else 0
def R4(l: Nat, m: Nat, k: Nat, a: Nat, b: Nat, L: Nat, j: Nat, c: Nat, d: Nat, K: Nat) -> Real:
    z = pZ(l,m,k,a,b,L)
    i = pZ(l,m,j,c,d,K) - zb(z)
    return R4T(z,i) if ndR(a,b,c,d) == 1 and kZ(z,0) == l and kZ(z,1) == m and kZ(z,2) == k and kZ(z,3) == a and kZ(z,4) == b and kZ(z,5) == L and kZ(zb(z)+i,0) == l and kZ(zb(z)+i,1) == m and kZ(zb(z)+i,2) == j and kZ(zb(z)+i,3) == c and kZ(zb(z)+i,4) == d and kZ(zb(z)+i,5) == K else R4F(l,m,k,a,b,L,j,c,d,K)
def T4L(l: Nat, L: Nat, K: Nat, k: Nat, j: Nat, p: Nat, q: Nat, r: Nat, s: Nat) -> Real:
    return sum(A4(l,m,oA(p),oA(q),L,oA(r),oA(s),K) * R4(l,m,k,oR(p),oR(q),L,j,oR(r),oR(s),K) if tri(m,lr(oR(q)),L) == 1 and tri(m,lr(oR(s)),K) == 1 else 0 for m in range(5))
def T4(k: Nat, j: Nat, p: Nat, q: Nat, r: Nat, s: Nat) -> Real:
    return sum(T4L(l,Lv(l,lr(oR(p)),i),Lv(l,lr(oR(r)),n),k,j,p,q,r,s) for l in range(6) for i in range(Lc(k,l,lr(oR(p)))) for n in range(Lc(j,l,lr(oR(r)))))
def DDF(k: Nat, j: Nat, p: Nat, q: Nat, r: Nat, s: Nat) -> Real:
    return (T1(3*k+j,sr(1,k,oR(p)),sr(1,j,oR(r)),oA(p),oA(r),q,s) + T2(1,k,j,p,q,r,s)) / 4 + T2(0,k,j,q,p,s,r) + T4(k,j,p,q,r,s)
@table(sz(8),3,3)
def DDT(z0: Nat, z1: Nat, z2: Nat) -> Real:
    return rn(DDF(z1, z2, kD(z0,0), kD(z0,1), kD(z0,2), kD(z0,3))) if 0 < 1 else 0
def DD(k: Nat, j: Nat, p: Nat, q: Nat, r: Nat, s: Nat) -> Real:
    z0 = pD2(p,q) + pD(p,q,r,s)
    z1 = k
    z2 = j
    return DDT(z0, z1, z2) if (0 < 1) and kD(z0,0) == p and kD(z0,1) == q and kD(z0,2) == r and kD(z0,3) == s else DDF(k, j, p, q, r, s)
def DS(k: Nat, j: Nat, p: Nat, q: Nat, r: Nat, s: Nat) -> Real:
    return DD(k,j,p,q,r,s) if p * 93 + q <= r * 93 + s else DD(j,k,r,s,p,q)
def cls(i0: Nat, i1: Nat, i2: Nat, i3: Nat) -> Nat: ...
def cln(i0: Nat) -> Nat: ...
def clp(i0: Nat, i1: Nat, i2: Nat) -> Nat: ...
def clq(k: Nat, j: Nat, i: Nat) -> Nat:
    return clp(k,j,i) % 93
@table(8,93,93)
def clc(k: Nat, d: Nat, e: Nat) -> Nat:
    return sum(1 if clq(k,j,0) == d and clq(k,j,1) == e else 0 for j in range(cln(k)))
assert all(sec(g,a,b,c,d,e) != 1 or clc(cls(g,a,b,c),d,e) == 1 for g in range(4) for a in range(93) for b in range(a) for c in range(b) for d in range(93) for e in range(d))  # cls
@table(3,25,25,25,25,25)
def ikT(v: Nat, a: Nat, b: Nat, c: Nat, d: Nat, e: Nat) -> Real:
    return rn(1 / kap(v,a,b,c,d,e)) if b <= a and c <= b and e <= d else 0
def ik(v: Nat, a: Nat, b: Nat, c: Nat, d: Nat, e: Nat) -> Real:
    return ikT(v,a,b,c,d,e) if b <= a and c <= b and e <= d else 1 / kap(v,a,b,c,d,e)
def c4(v: Nat, s: Nat, a: Nat, b: Nat, c: Nat, d: Nat, e: Nat) -> Real:
    return (0 if sec(s//3,a,b,c,d,e) != 1 or low(oR(a),oR(b),oR(c),oR(d),oR(e)) == 1 or idx(s,a,b,c,d,e) + ln(lid(s,0,c,d,e)) + ln(lid(s,0,b,d,e)) + ln(lid(s,1,b,c,e)) + ln(lid(s,1,b,c,d)) + ln(lid(s,0,a,d,e)) + ln(lid(s,1,a,c,e)) + ln(lid(s,1,a,c,d)) + ln(lid(s,1,a,b,e)) + ln(lid(s,1,a,b,d)) + ln(lid(s,3,a,b,c)) == 0 else (Yc(v,1,s,0,a,b,c,d,e) - Yc(v,1,s,0,a,c,b,d,e) + Yc(v,1,s,1,a,d,b,c,e) - Yc(v,1,s,1,a,e,b,c,d) + Yc(v,1,s,0,b,c,a,d,e) - Yc(v,1,s,1,b,d,a,c,e) + Yc(v,1,s,1,b,e,a,c,d) + Yc(v,1,s,1,c,d,a,b,e) - Yc(v,1,s,1,c,e,a,b,d) + Yc(v,1,s,3,d,e,a,b,c)) ** 2 * ik(v,oR(a),oR(b),oR(c),oR(d),oR(e))) if idx(s,a,b,c,d,e) == 0 else c1(v,s,a,b,c,d,e)
def c5(v: Nat, s: Nat, a: Nat, b: Nat, c: Nat) -> Real:
    k = cls(s//3,a,b,c)
    return sum(c4(v,s,a,b,c,clq(k,j,0),clq(k,j,1)) if clq(k,j,1) < clq(k,j,0) else 0 for j in range(cln(k)))
@table(3348)
def cinP(z: Nat) -> Real:
    return 12 * sum(c5(z//1116,z//93%12,z%93,b,c) for b in range(z%93) for c in range(b))
@table(3,12)
def cin(v: Nat, s: Nat) -> Real:
    return sum(cinP(v*1116+s*93+a) for a in range(93))
def cs(v: Nat, s: Nat, y: Nat, k: Nat, p: Nat, q: Nat, a: Nat, b: Nat, c: Nat) -> Real:
    return ct(v,1,s,y,p,q,a,b,c) if k == 0 else lam(v) * ct(v,0,s,y,p,q,a,b,c) if k == 1 else hw(oR(q)) / (hw(oR(q)) + (hw(oR(a)) + hw(oR(b)) + hw(oR(c)))) * ct(v,1,s,y,p,q,a,b,c)
def c2(v: Nat, s: Nat, y: Nat, a: Nat, b: Nat, c: Nat) -> Real:
    i = lid(s,y,a,b,c)
    @table(ln(i),3)
    def X(j: Nat, k: Nat) -> Real:
        return rn(cs(v,s,y,k,eP(i,j),eQ(i,j),a,b,c))
    return (ww(oR(a)) + ww(oR(b)) + ww(oR(c)) + wm()) * sum(X(j,k) * sum(X(m,n) * DS(k,n,eP(i,j),eQ(i,j),eP(i,m),eQ(i,m)) for m in range(ln(i)) for n in range(3)) for j in range(ln(i)) for k in range(3))
def c3(v: Nat, s: Nat, y: Nat, a: Nat, b: Nat, c: Nat) -> Real:
    i = lid(s,y,a,b,c)
    @table(ln(i),3)
    def X(j: Nat, k: Nat) -> Real:
        return rn(cs(v,s,y,k,eP(i,j),eQ(i,j),a,b,c))
    @table(ln(i))
    def on(j: Nat) -> Nat:
        return act(v,idt(s,y,eP(i,j),eQ(i,j),a,b,c))
    return (ww(oR(a)) + ww(oR(b)) + ww(oR(c)) + wm()) * sum(0 if on(j) == 0 else X(j,k) * sum(0 if on(m) == 0 else X(m,n) * DS(k,n,eP(i,j),eQ(i,j),eP(i,m),eQ(i,m)) for m in range(ln(i)) for n in range(3)) for j in range(ln(i)) for k in range(3))
@table(3,12,4)
def cty(v: Nat, s: Nat, y: Nat) -> Real:
    return sum(c3(v,s,y,a,b,c) for a in range(93) for b in range(93) for c in range(93))
def ctl(v: Nat, s: Nat) -> Real:
    return 6 * cty(v,s,0) + 6 * cty(v,s,1) + 6 * cty(v,s,2) + 2 * cty(v,s,3)
@table(2,3,4,3,3)
def Mx(o: Nat, v: Nat, g: Nat, k: Nat, l: Nat) -> Real:
    return 12 * sum(0 if row(3*g+k,a,b,c) == 0 else sum(0 if idx(3*g+k,a,b,c,d,e) == 0 else cc(v,0,3*g+k,a,b,c,d,e) * (Rs(v,2,3*g+l,a,b,c,d,e) if o == 0 else cc(v,2,3*g+l,a,b,c,d,e)) for d in range(93) for e in range(d)) for a in range(93) for b in range(a) for c in range(b))
def cr(v: Nat, g: Nat, k: Nat, l: Nat) -> Real:
    return cc(v,0,3*g+l,rf(g,k,0),rf(g,k,1),rf(g,k,2),rf(g,k,3),rf(g,k,4))
assert all(rf(g,k,i) < 93 for g in range(4) for k in range(3) for i in range(5)) and all(cr(v,g,0,0) * cr(v,g,1,1) * cr(v,g,2,2) - cr(v,g,0,0) * cr(v,g,1,2) * cr(v,g,2,1) - cr(v,g,0,1) * cr(v,g,1,0) * cr(v,g,2,2) + cr(v,g,0,1) * cr(v,g,1,2) * cr(v,g,2,0) + cr(v,g,0,2) * cr(v,g,1,0) * cr(v,g,2,1) - cr(v,g,0,2) * cr(v,g,1,1) * cr(v,g,2,0) != 0 for v in range(3) for g in range(4))  # det
assert all(th(v,g,0) + th(v,g,1) + th(v,g,2) == 1 and all(0 < th(v,g,k) for k in range(3)) for v in range(3) for g in range(4))  # th
def Mf(v: Nat, g: Nat, E: Real, k: Nat, l: Nat) -> Real:
    return Mx(0,v,g,k,l) - E * Mx(1,v,g,k,l) - ((cin(v,3*g+k) + ctl(v,3*g+k)) / th(v,g,k) + 1 / 1000000000 if k == l else 0)
assert all(psd(3, lambda k, l: Mf(v,g,Elo(v),k,l)) and psd(3, lambda k, l: Mf(v,g,Ehi(v),k,l)) for v in range(3) for g in range(4))  # fin
assert lam(2) == 0 and 0 < lam(0) and lam(1) < 0 and all(abs(lam(v)) <= 4.45 for v in range(3)) and 0 < Mx(1,2,1,0,0) and Elo(2) <= Ehi(2) and all(Elo(v) <= Elo(2) and Mx(0,2,1,0,0) <= Ehi(v) * Mx(1,2,1,0,0) for v in range(2))  # en
assert 8.416522 <= 5 + av(0) - 0.000011 and 5 + av(1) + 0.000011 < 8.423517  # res
```

The certificate's arrays, by value or by size: xn: 256; lof: 121; nt: 121; ex: 121 × 40 × 3; yc: 121 × 40; hp: 121 × 3; rawL: 134 × 61 × 8; lr: 134; dn: 134; gam: 134; cm = [16, 15, 13, 11, 9, 8]; ofm = [50, 66, 81, 94, 105, 114, 122]; c0 = 22.0; al = 0.001; be = 0.05706; dpp: 25; ww: 134; wl = 0.125; wm = 0.625; hw: 26; lam = [2.7, -3.4, 0.0]; akL: 29 × 8; ukL: 3 × 114 × 8; Cb: 3 × 841 × 841; Wd: 3 × 10 × 15 × 15; tyd: 26 × 26 × 26; lyL: 6 × 4 × 86 × 68 × 8; lbL: 6 × 16 × 86 × 8; pW: 6 × 25 × 10; pWW: 420 × 420; kWW: 33372 × 5; pY: 6 × 5 × 25 × 25 × 10; kY: 18475 × 6; pJ: 3 × 134 × 50 × 10; kJ: 9258 × 4; pM: 12 × 50 × 50 × 10; kM: 10209 × 4; pX: 2 × 6 × 3 × 25 × 10; pXX: 1108 × 1108; kXX: 117154 × 8; pZ: 6 × 5 × 3 × 25 × 25 × 10; kZ: 21491 × 7; kd = [[0, 1, 2, 3, 4, 5, 6, 7, 15, 16, 17, 18, 19, 23, 24], [8, 9, 10, 11, 12, 13, 14, 20, 21, 22, 22, 22, 22, 22, 22]]; pd = [0, 1, 2, 3, 4, 5, 6, 7, 0, 1, 2, 3, 4, 5, 6, 8, 9, 10, 11, 12, 7, 8, 9, 13, 14]; pc: 8649; kO: 8 × 1335 × 2; pO: 93 × 93; own: 76001; bet: 2 × 12; pD2: 93 × 93; row: 12 × 93 × 93 × 93; col: 12 × 93 × 93; ix: 17375 × 1362; lid: 12 × 4 × 93 × 93 × 93; ln: 37913; ls: 37914; ep: 867516; eq: 867516; pD: 93 × 93 × 93 × 93; kD: 2128588 × 4; ndR: 25 × 25 × 25 × 25; rf: 4 × 3 × 5; vF: 76001; vX: 76001; sz = [33372, 17398, 1077, 9258, 10209, 117154, 20389, 1102, 2128588, 1335, 76001, 0]; av = [3.41653350966525, 3.4235052858009642, 0.0]; Elo = [-454.02721796931036, -454.02721796931036, -454.02721796931036]; Ehi = [-453.99621696931035, -453.99621696931035, -454.02721796931036]; th: 3 × 4 × 3; act: 3 × 76001; cls: 4 × 93 × 93 × 93; cln = [621, 573, 573, 505, 573, 505, 505, 423]; clp: 8 × 700 × 2.

## Proof

Comments that start with `-->` or `/->` are Lean's own output: what is new in the first goal and its hypotheses before the next tactic, apart from very long entries. In them, … is a subterm that hasn't changed since that goal or hypothesis was last shown.

```lean
open MeasureTheory Finset Filter Topology Numerics
set_option maxHeartbeats 1000000
set_option maxRecDepth 10000
set_option autoImplicit false
noncomputable section
namespace X
section
theorem rn_eq (x : ℝ) : rn x = x := by simp [rn]
theorem A2_eq (l a L c K b d : ℕ) : A2 l a L c K b d = A2F l a L c K b d := by
  unfold A2
  --> ⊢ (have z0 := pWW (pW l a L) (pW l c K); have z1 := b; have z2 := d; if ev8 (hq a + hq b + hq c + hq d) = 0 ∧ kWW z0 0 = l ∧ kWW z0 1 = a ∧ kWW z0 2 = L ∧ kWW z0 3 = c ∧ kWW z0 4 = K then A2T z0 z1 z2 else A2F l a L c K b d) = A2F l a L c K b d
  dsimp only
  --> ⊢ (if ev8 (hq a + hq b + hq c + hq d) = 0 ∧ kWW (pWW (pW l a L) (pW l c K)) 0 = l ∧ kWW (pWW (pW l a L) (pW l c K)) 1 = a ∧ kWW (pWW (pW l a L) (pW l c K)) 2 = L ∧ kWW (pWW (pW l a L) (pW l c K)) 3 = c ∧ kWW (pWW (pW l a L) (pW l c K)) 4 = K then A2T (pWW (pW l a L) (pW l c K)) b d else A2F l a L c K b d) = A2F l a L c K b d
  refine ite_eq_right_iff.2 ?_
  --> ⊢ … → A2T (pWW (pW l a L) (pW l c K)) b d = A2F l a L c K b d
  rintro ⟨g, h0, h1, h2, h3, h4⟩
  --> g : ev8 (hq a + hq b + hq c + hq d) = 0;  h0 : kWW (pWW (pW l a L) (pW l c K)) 0 = l
  --> h1 : kWW (pWW (pW l a L) (pW l c K)) 1 = a;  h2 : kWW (pWW (pW l a L) (pW l c K)) 2 = L
  --> h3 : kWW (pWW (pW l a L) (pW l c K)) 3 = c;  h4 : kWW (pWW (pW l a L) (pW l c K)) 4 = K
  simp only [A2T, rn_eq, A3T, A2F, h0, h1, h2, h3, h4]
  --> ⊢ (if ev8 (hq a + hq b + hq c + hq d) = 0 then ∑ x ∈ range 81, A3 l a L c K x * Ga b d x else 0) = ∑ x ∈ range 81, A3 l a L c K x * Ga b d x
  try (simp only [h3, h6] at h8; simp only [h8])
  rw [if_pos g]
theorem A4_eq (l m a b L c d K : ℕ) : A4 l m a b L c d K = A4F l m a b L c d K := by
  unfold A4
  --> ⊢ (have z0 := pY l m a b L; have z1 := pY l m c d K - kY z0 5; if (ev8 (hq a + hq b + hq c + hq d) = 0 ∧ tri l (lof c) K = 1) ∧ kY z0 0 = l ∧ kY z0 1 = m ∧ kY z0 2 = a ∧ kY z0 3 = b ∧ kY z0 4 = L ∧ kY (kY z0 5 + z1) 2 = c ∧ kY (kY z0 5 + z1) 3 = d ∧ kY (kY z0 5 + z1) 4 = K then A4T z0 z1 else A4F l m a b L c d K) = A4F l m a b L c d K
  dsimp only
  refine ite_eq_right_iff.2 ?_
  rintro ⟨g, h0, h1, h2, h3, h4, h5, h6, h7⟩
  --> g : ev8 (hq a + hq b + hq c + hq d) = 0 ∧ tri l (lof c) K = 1;  h0 : kY (pY l m a b L) 0 = l
  --> h1 : kY (pY l m a b L) 1 = m;  h2 : kY (pY l m a b L) 2 = a;  h3 : kY (pY l m a b L) 3 = b
  --> h4 : kY (pY l m a b L) 4 = L
  --> h5 : kY (kY (pY l m a b L) 5 + (pY l m c d K - kY (pY l m a b L) 5)) 2 = c
  --> h6 : kY (kY (pY l m a b L) 5 + (pY l m c d K - kY (pY l m a b L) 5)) 3 = d
  --> h7 : kY (kY (pY l m a b L) 5 + (pY l m c d K - kY (pY l m a b L) 5)) 4 = K
  --> ⊢ A4T (pY l m a b L) (pY l m c d K - kY (pY l m a b L) 5) = A4F l m a b L c d K
  simp only [A4T, rn_eq, h0, h1, h2, h3, h4, h5, h6, h7]
  --> ⊢ (if ev8 (hq a + hq b + hq c + hq d) = 0 ∧ tri l (lof c) K = 1 then A4F l m a b L c d K else 0) = A4F l m a b L c d K
  try (simp only [h3, h6] at h8; simp only [h8])
  rw [if_pos g]
theorem Jv_eq (k r a L s : ℕ) : Jv k r a L s = JvF k r a L s := by
  unfold Jv
  --> ⊢ (have z0 := pJ k r a L; have z1 := s; if 0 < 1 ∧ kJ z0 0 = k ∧ kJ z0 1 = r ∧ kJ z0 2 = a ∧ kJ z0 3 = L then JvT z0 z1 else JvF k r a L s) = JvF k r a L s
  dsimp only
  --> ⊢ (if 0 < 1 ∧ kJ (pJ k r a L) 0 = k ∧ kJ (pJ k r a L) 1 = r ∧ kJ (pJ k r a L) 2 = a ∧ kJ (pJ k r a L) 3 = L then JvT (pJ k r a L) s else JvF k r a L s) = JvF k r a L s
  refine ite_eq_right_iff.2 ?_
  --> ⊢ … → JvT (pJ k r a L) s = JvF k r a L s
  rintro ⟨g, h0, h1, h2, h3⟩
  --> g : 0 < 1;  h0 : kJ (pJ k r a L) 0 = k;  h1 : kJ (pJ k r a L) 1 = r;  h2 : kJ (pJ k r a L) 2 = a
  --> h3 : kJ (pJ k r a L) 3 = L
  simp only [JvT, rn_eq, h0, h1, h2, h3]
  --> ⊢ (if 0 < 1 then JvF k r a L s else 0) = JvF k r a L s
  try (simp only [h3, h6] at h8; simp only [h8])
  rw [if_pos g]
theorem RI_eq (k r a L b d : ℕ) : RI k r a L b d = RIF k r a L b d := by
  unfold RI
  --> ⊢ (have z0 := pJ k r a L; have z1 := b; have z2 := d; if tri (lr b) (lr d) L = 1 ∧ kJ z0 0 = k ∧ kJ z0 1 = r ∧ kJ z0 2 = a ∧ kJ z0 3 = L then RIT z0 z1 z2 else RIF k r a L b d) = RIF k r a L b d
  dsimp only
  --> ⊢ (if tri (lr b) (lr d) L = 1 ∧ kJ (pJ k r a L) 0 = k ∧ kJ (pJ k r a L) 1 = r ∧ kJ (pJ k r a L) 2 = a ∧ kJ (pJ k r a L) 3 = L then RIT (pJ k r a L) b d else RIF k r a L b d) = RIF k r a L b d
  refine ite_eq_right_iff.2 ?_
  --> ⊢ … → RIT (pJ k r a L) b d = RIF k r a L b d
  rintro ⟨g, h0, h1, h2, h3⟩
  --> g : tri (lr b) (lr d) L = 1;  h0 : kJ (pJ k r a L) 0 = k;  h1 : kJ (pJ k r a L) 1 = r
  --> h2 : kJ (pJ k r a L) 2 = a;  h3 : kJ (pJ k r a L) 3 = L
  simp only [RIT, rn_eq, h0, h1, h2, h3]
  --> ⊢ (if tri (lr b) (lr d) L = 1 then RIF k r a L b d else 0) = RIF k r a L b d
  try (simp only [h3, h6] at h8; simp only [h8])
  rw [if_pos g]
theorem R1_eq (k a c L b d : ℕ) : R1 k a c L b d = R1F k a c L b d := by
  unfold R1
  --> ⊢ (have z0 := pM k a c L; have z1 := b; have z2 := d; if tri (lr b) (lr d) L = 1 ∧ kM z0 0 = k ∧ kM z0 1 = a ∧ kM z0 2 = c ∧ kM z0 3 = L then R1T z0 z1 z2 else R1F k a c L b d) = R1F k a c L b d
  dsimp only
  --> ⊢ (if tri (lr b) (lr d) L = 1 ∧ kM (pM k a c L) 0 = k ∧ kM (pM k a c L) 1 = a ∧ kM (pM k a c L) 2 = c ∧ kM (pM k a c L) 3 = L then R1T (pM k a c L) b d else R1F k a c L b d) = R1F k a c L b d
  refine ite_eq_right_iff.2 ?_
  --> ⊢ … → R1T (pM k a c L) b d = R1F k a c L b d
  rintro ⟨g, h0, h1, h2, h3⟩
  --> g : tri (lr b) (lr d) L = 1;  h0 : kM (pM k a c L) 0 = k;  h1 : kM (pM k a c L) 1 = a
  --> h2 : kM (pM k a c L) 2 = c;  h3 : kM (pM k a c L) 3 = L
  simp only [R1T, rn_eq, MHT, R1F, h0, h1, h2, h3]
  --> ⊢ (if tri (lr b) (lr d) L = 1 then ∑ x ∈ range 70, den b d x * MH k a c L x else 0) = ∑ x ∈ range 70, den b d x * MH k a c L x
  try (simp only [h3, h6] at h8; simp only [h8])
  rw [if_pos g]
theorem OO_eq (k m n p q : ℕ) : OO k m n p q = OOF k m n p q := by
  unfold OO
  --> ⊢ (have z0 := m; have z1 := n; have z2 := pO p q; have z3 := k; if 0 < 1 ∧ kO (pc (z0 * 93 + z1)) z2 0 = p ∧ kO (pc (z0 * 93 + z1)) z2 1 = q then OOT z0 z1 z2 z3 else OOF k m n p q) = OOF k m n p q
  dsimp only
  --> ⊢ (if 0 < 1 ∧ kO (pc (m * 93 + n)) (pO p q) 0 = p ∧ kO (pc (m * 93 + n)) (pO p q) 1 = q then OOT m n (pO p q) k else OOF k m n p q) = OOF k m n p q
  refine ite_eq_right_iff.2 ?_
  --> ⊢ … → OOT m n (pO p q) k = OOF k m n p q
  rintro ⟨g, h0, h1⟩
  --> g : 0 < 1;  h0 : kO (pc (m * 93 + n)) (pO p q) 0 = p;  h1 : kO (pc (m * 93 + n)) (pO p q) 1 = q
  simp only [OOT, rn_eq, h0, h1]
  --> ⊢ (if 0 < 1 then OOF k m n p q else 0) = OOF k m n p q
  try (simp only [h3, h6] at h8; simp only [h8])
  rw [if_pos g]
theorem R2_eq (f l k a L j c K b d : ℕ) : R2 f l k a L j c K b d = R2F f l k a L j c K b d := by
  unfold R2
  --> ⊢ (have z0 := pXX (pX f l k a L) (pX f l j c K); have z1 := b; have z2 := pd d; if (if f = 0 then ndR b a d c else ndR a b c d) = 1 ∧ kXX z0 0 = f ∧ kXX z0 1 = l ∧ kXX z0 2 = k ∧ kXX z0 3 = a ∧ kXX z0 4 = L ∧ kXX z0 5 = j ∧ kXX z0 6 = c ∧ kXX z0 7 = K ∧ kd ((lr (kXX z0 3) + lr (kXX z0 6) + lr z1) % 2) z2 = d then R2T z0 z1 z2 else R2F f l k a L j c K b d) = R2F f l k a L j c K b d
  dsimp only
  refine ite_eq_right_iff.2 ?_
  rintro ⟨g, h0, h1, h2, h3, h4, h5, h6, h7, h8⟩
  --> g : (if f = 0 then ndR b a d c else ndR a b c d) = 1
  --> h0 : kXX (pXX (pX f l k a L) (pX f l j c K)) 0 = f
  --> h1 : kXX (pXX (pX f l k a L) (pX f l j c K)) 1 = l
  --> h2 : kXX (pXX (pX f l k a L) (pX f l j c K)) 2 = k
  --> h3 : kXX (pXX (pX f l k a L) (pX f l j c K)) 3 = a
  --> h4 : kXX (pXX (pX f l k a L) (pX f l j c K)) 4 = L
  --> h5 : kXX (pXX (pX f l k a L) (pX f l j c K)) 5 = j
  --> h6 : kXX (pXX (pX f l k a L) (pX f l j c K)) 6 = c
  --> h7 : kXX (pXX (pX f l k a L) (pX f l j c K)) 7 = K
  --> h8 : kd ((lr (kXX (pXX (pX f l k a L) (pX f l j c K)) 3) + lr (kXX (pXX (pX f l k a L) (pX f l j c K)) 6) + lr b) % 2) (pd d) = d
  --> ⊢ R2T (pXX (pX f l k a L) (pX f l j c K)) b (pd d) = R2F f l k a L j c K b d
  simp only [R2T, rn_eq, R2G, JJT, R2F, h0, h1, h2, h3, h4, h5, h6, h7, h8]
  --> ⊢ (if (if f = 0 then ndR b a (kd ((lr a + lr c + lr b) % 2) (pd d)) c else ndR a b c (kd ((lr a + lr c + lr b) % 2) (pd d))) = 1 then ∑ x ∈ range 256, JJ f l k a L j c K x * bd f (sr (1 - f) k b) (sr (1 - f) j (kd ((lr a + lr c + lr b) % 2) (pd d))) x else 0) = ∑ s ∈ range 256, JJ f l k a L j c K s * bd f (sr (1 - f) k b) (sr (1 - f) j d) s
  try (simp only [h3, h6] at h8; simp only [h8])
  --> h8 : kd ((lr a + lr c + lr b) % 2) (pd d) = d
  --> ⊢ (if (if f = 0 then ndR b a d c else ndR a b c d) = 1 then ∑ x ∈ range 256, JJ f l k a L j c K x * bd f (sr (1 - f) k b) (sr (1 - f) j d) x else 0) = ∑ x ∈ range 256, JJ f l k a L j c K x * bd f (sr (1 - f) k b) (sr (1 - f) j d) x
  rw [if_pos g]
theorem DD_eq (k j p q r s : ℕ) : DD k j p q r s = DDF k j p q r s := by
  unfold DD
  --> ⊢ (have z0 := pD2 p q + pD p q r s; have z1 := k; have z2 := j; if 0 < 1 ∧ kD z0 0 = p ∧ kD z0 1 = q ∧ kD z0 2 = r ∧ kD z0 3 = s then DDT z0 z1 z2 else DDF k j p q r s) = DDF k j p q r s
  dsimp only
  --> ⊢ (if 0 < 1 ∧ kD (pD2 p q + pD p q r s) 0 = p ∧ kD (pD2 p q + pD p q r s) 1 = q ∧ kD (pD2 p q + pD p q r s) 2 = r ∧ kD (pD2 p q + pD p q r s) 3 = s then DDT (pD2 p q + pD p q r s) k j else DDF k j p q r s) = DDF k j p q r s
  refine ite_eq_right_iff.2 ?_
  --> ⊢ … → DDT (pD2 p q + pD p q r s) k j = DDF k j p q r s
  rintro ⟨g, h0, h1, h2, h3⟩
  --> g : 0 < 1;  h0 : kD (pD2 p q + pD p q r s) 0 = p;  h1 : kD (pD2 p q + pD p q r s) 1 = q
  --> h2 : kD (pD2 p q + pD p q r s) 2 = r;  h3 : kD (pD2 p q + pD p q r s) 3 = s
  simp only [DDT, rn_eq, h0, h1, h2, h3]
  --> ⊢ (if 0 < 1 then DDF k j p q r s else 0) = DDF k j p q r s
  try (simp only [h3, h6] at h8; simp only [h8])
  rw [if_pos g]
theorem F_xn [h : Fact Facts] : type_of% (h.out.1) := h.out.1
theorem F_lof [h : Fact Facts] : type_of% (h.out.2.1) := h.out.2.1
theorem F_ex [h : Fact Facts] : type_of% (h.out.2.2.1) := h.out.2.2.1
theorem F_harm [h : Fact Facts] : type_of% (h.out.2.2.2.1) := h.out.2.2.2.1
theorem F_YY [h : Fact Facts] : type_of% (h.out.2.2.2.2.1) := h.out.2.2.2.2.1
theorem F_span [h : Fact Facts] : type_of% (h.out.2.2.2.2.2.1) := h.out.2.2.2.2.2.1
theorem F_tri [h : Fact Facts] : type_of% (h.out.2.2.2.2.2.2.1) := h.out.2.2.2.2.2.2.1
theorem F_fam [h : Fact Facts] : type_of% (h.out.2.2.2.2.2.2.2.1) := h.out.2.2.2.2.2.2.2.1

-- Left out here: 24 repetitive declarations (F_small, F_ov, F_edge, …, sub).
section
variable {α : Type*} [MeasurableSpace α] {μ : Measure α} {f g : α → ℝ} {a b : ℝ}
theorem HI.mul (h : HI μ f a) (c : ℝ) : HI μ (fun x => c * f x) (c * a) :=
  ⟨h.1.const_mul c, by rw [integral_const_mul, h.2]⟩
theorem HI.sum {ι} (s : Finset ι) {f : ι → α → ℝ} {a : ι → ℝ} (h : ∀ i ∈ s, HI μ (f i) (a i)) :
    HI μ (fun x => ∑ i ∈ s, f i x) (∑ i ∈ s, a i) := …  -- left out, as it's much like another proof
theorem HI.rs (n : ℕ) {f : ℕ → α → ℝ} {a : ℕ → ℝ} (h : ∀ i < n, HI μ (f i) (a i)) :
    HI μ (fun x => ∑ i ∈ range n, f i x) (∑ i ∈ range n, a i) := HI.sum _ fun i hi => h i (mem_range.1 hi)
theorem HI.ae (h : HI μ f a) (k : ∀ᵐ x ∂μ, f x = g x) (e : a = b) : HI μ g b :=
  ⟨h.1.congr k, by rw [← integral_congr_ae k, h.2, e]⟩
theorem HI.cg (h : HI μ f a) (k : ∀ x, f x = g x) (e : a = b) : HI μ g b := h.ae (.of_forall k) e
theorem HI.on {s : Set α} (h : HI (μ.restrict s) f a) (k : ∀ x ∈ s, f x = g x) (e : a = b)
    (m : MeasurableSet s := by measurability) : HI (μ.restrict s) g b := h.ae (ae_restrict_of_forall_mem m k) e
theorem HI.lea (h : HI μ f a) (k : HI μ g b) (e : ∀ᵐ x ∂μ, f x ≤ g x) : a ≤ b :=
  h.2 ▸ k.2 ▸ integral_mono_ae h.1 k.1 e
theorem HI.le (h : HI μ f a) (k : HI μ g b) (e : ∀ x, f x ≤ g x) : a ≤ b := h.lea k (.of_forall e)
theorem HI.eq (h : HI μ f a) (k : HI μ g b) (e : ∀ x, f x = g x) : a = b := (h.cg e rfl).2.symm.trans k.2
theorem HI.l2 (h : MemLp f 2 μ) (k : MemLp g 2 μ) : HI μ (fun x => f x * g x) (∫ x, f x * g x ∂μ) :=
  .of (h.integrable_mul k)
theorem ic (h : ∀ x, f x = g x) : ∫ x, f x ∂μ = ∫ x, g x ∂μ := by simp only [h]
end
theorem rc {M} [AddCommMonoid M] {n : ℕ} {f g : ℕ → M} (h : ∀ i < n, f i = g i) : ∑ i ∈ range n, f i = ∑ i ∈ range n, g i :=
  sum_congr rfl fun i hi => h i (mem_range.1 hi)
theorem rz {M} [AddCommMonoid M] {n : ℕ} {f : ℕ → M} (h : ∀ i < n, f i = 0) : ∑ i ∈ range n, f i = 0 :=
  sum_eq_zero fun i hi => h i (mem_range.1 hi)
theorem rle {n : ℕ} {f g : ℕ → ℝ} (h : ∀ i < n, f i ≤ g i) : ∑ i ∈ range n, f i ≤ ∑ i ∈ range n, g i :=
  sum_le_sum fun i hi => h i (mem_range.1 hi)
theorem rext {n m : ℕ} {f : ℕ → ℝ} (h : n ≤ m) (k : ∀ i, n ≤ i → i < m → f i = 0) : ∑ i ∈ range m, f i = ∑ i ∈ range n, f i :=
  (sum_subset (range_mono h) fun i a b => k i (by simpa using b) (by simpa using a)).symm
theorem r1 {M} [AddCommMonoid M] {n : ℕ} {f : ℕ → M} (j : ℕ) (h : j < n) (k : ∀ i < n, i ≠ j → f i = 0) : ∑ i ∈ range n, f i = f j :=
  sum_eq_single_of_mem j (mem_range.2 h) fun i hi => k i (mem_range.1 hi)
macro "sr" : tactic => `(tactic| ((try simp only [Finset.mul_sum, Finset.sum_mul, Finset.sum_div, ← Finset.sum_add_distrib, ← Finset.sum_sub_distrib]) <;> (repeat' (with_reducible_and_instances refine Finset.sum_congr rfl fun _ _ => ?_)) <;> ring))
theorem sc3 {A B C} (s : Finset A) (t : Finset B) (u : Finset C) (f : A → B → C → ℝ) :
    ∑ a ∈ s, ∑ b ∈ t, ∑ c ∈ u, f a b c = ∑ b ∈ t, ∑ c ∈ u, ∑ a ∈ s, f a b c := by
  rw [sum_comm]; exact sum_congr rfl fun _ _ => sum_comm
theorem sc4 {A B C D} (s : Finset A) (t : Finset B) (u : Finset C) (v : Finset D) (f : A → B → C → D → ℝ) :
    ∑ a ∈ s, ∑ b ∈ t, ∑ c ∈ u, ∑ d ∈ v, f a b c d = ∑ c ∈ u, ∑ d ∈ v, ∑ a ∈ s, ∑ b ∈ t, f a b c d :=
  (sum_congr rfl fun _ _ => sc3 ..).trans (sc3 ..)
def pl (n : ℕ) (c : ℕ → ℝ) (x : ℝ) : ℝ := ∑ k ∈ range n, c k * x ^ k
@[fun_prop] theorem pl_cd {m} (n c) : ContDiff ℝ m (pl n c) := by unfold pl; fun_prop
@[fun_prop] theorem pl_c (n c) : Continuous (pl n c) := by unfold pl; fun_prop
theorem pl_mul (n m N p : ℕ) (a b : ℕ → ℝ) (x : ℝ) (h : p + n + m ≤ N + 1) :
    pl N (fun k => ∑ i ∈ range n, if p + i ≤ k ∧ k - (p + i) < m then a i * b (k - (p + i)) else 0) x
      = x ^ p * (pl n a x * pl m b x) := by
  unfold pl
  --> ⊢ ∑ k ∈ range N, … k * x ^ k = x ^ p * ((∑ k ∈ range n, a k * x ^ k) * ∑ k ∈ range m, b k * x ^ k)
  rw [sum_mul_sum]; simp only [sum_mul, mul_sum]; rw [sum_comm]
  --> ⊢ ∑ y ∈ range n, ∑ x_1 ∈ range N, (if p + y ≤ x_1 ∧ x_1 - (p + y) < m then a y * b (x_1 - (p + y)) else 0) * x ^ x_1 = ∑ x_1 ∈ range n, ∑ i ∈ range m, x ^ p * (a x_1 * x ^ x_1 * (b i * x ^ i))
  refine rc fun i hi => ?_
  --> i : ℕ;  hi : i < n
  --> ⊢ ∑ x_1 ∈ range N, (if p + i ≤ x_1 ∧ x_1 - (p + i) < m then a i * b (x_1 - (p + i)) else 0) * x ^ x_1 = ∑ i_1 ∈ range m, x ^ p * (a i * x ^ i * (b i_1 * x ^ i_1))
  rw [rext (n := p + i + m) (by omega) (fun k _ _ => by rw [if_neg (by omega)]; simp), sum_range_add,
    rz (fun k _ => by rw [if_neg (by omega)]; simp), zero_add]
  --> ⊢ ∑ x_1 ∈ range m, (if p + i ≤ p + i + x_1 ∧ p + i + x_1 - (p + i) < m then a i * b (p + i + x_1 - (p + i)) else 0) * x ^ (p + i + x_1) = …
  refine rc fun j hj => ?_
  --> j : ℕ;  hj : j < m
  --> ⊢ (if p + i ≤ p + i + j ∧ p + i + j - (p + i) < m then a i * b (p + i + j - (p + i)) else 0) * x ^ (p + i + j) = x ^ p * (a i * x ^ i * (b j * x ^ j))
  simp [hj]; /-> ⊢ a i * b j * x ^ (p + i + j) = x ^ p * (a i * x ^ i * (b j * x ^ j)) -/ ring
theorem binom (n N : ℕ) (h : n < N) (x y : ℝ) : (x + y) ^ n = ∑ k ∈ range N, pch n k * x ^ k * y ^ (n - k) := by
  rw [add_pow, rext (m := N) (n := n + 1) h (fun i a _ => by simp [pch, Nat.choose_eq_zero_of_lt a])]
  --> ⊢ ∑ m ∈ range (n + 1), x ^ m * y ^ (n - m) * ↑(n.choose m) = ∑ i ∈ range (n + 1), pch n i * x ^ i * y ^ (n - i)
  unfold pch; /-> ⊢ … = ∑ i ∈ range (n + 1), ↑(n.choose i) * x ^ i * y ^ (n - i) -/ sr
abbrev mI (a b : ℝ) : Measure ℝ := volume.restrict (Set.Ioo a b)
theorem HI.ivl {f : ℝ → ℝ} {a b : ℝ} (h : a ≤ b) (k : IntervalIntegrable f volume a b) : HI (mI a b) f (∫ x in a..b, f x) :=
  ⟨k.1.mono_set Set.Ioo_subset_Ioc_self, by rw [intervalIntegral.integral_of_le h, integral_Ioc_eq_integral_Ioo]⟩
theorem HI.ii {f : ℝ → ℝ} {a b v : ℝ} (k : HI (mI a b) f v) (h : a ≤ b) : IntervalIntegrable f volume a b ∧ ∫ x in a..b, f x = v :=
  have := (intervalIntegrable_iff_integrableOn_Ioo_of_le h).2 k.1
  ⟨this, (HI.ivl h this).eq k fun _ => rfl⟩
theorem HI.adj {f : ℝ → ℝ} {a b c v w : ℝ} (k : HI (mI a b) f v) (l : HI (mI b c) f w) (h : a ≤ b) (h' : b ≤ c) : HI (mI a c) f (v + w) := by
  refine (HI.ivl (h.trans h') ((k.ii h).1.trans (l.ii h').1)).cg (fun _ => rfl) ?_
  --> ⊢ ∫ (x : ℝ) in a..c, f x = v + w
  rw [← intervalIntegral.integral_add_adjacent_intervals (k.ii h).1 (l.ii h').1, (k.ii h).2, (l.ii h').2]
theorem HI.con {a b : ℝ} {f : ℝ → ℝ} (h : ContinuousOn f (Set.Icc a b)) : HI (mI a b) f (∫ x, f x ∂mI a b) :=
  .of (h.integrableOn_Icc.mono_set Set.Ioo_subset_Icc_self)
theorem HI.c (f : ℝ → ℝ) (h : Continuous f := by fun_prop) : HI (mI 0 2) f (∫ x, f x ∂mI 0 2) := .con h.continuousOn
theorem HI.ftc {a b : ℝ} {f F : ℝ → ℝ} (h : a ≤ b) (d : ∀ x ∈ Set.Icc a b, HasDerivAt F (f x) x) (c : ContinuousOn f (Set.Icc a b)) :
    HI (mI a b) f (F b - F a) := by
  rw [← Set.uIcc_of_le h] at d c
  --> d : ∀ x ∈ Set.uIcc a b, HasDerivAt F (f x) x;  c : ContinuousOn f (Set.uIcc a b)
  exact (HI.ivl h c.intervalIntegrable).cg (fun _ => rfl) (intervalIntegral.integral_eq_sub_of_hasDerivAt d c.intervalIntegrable)
theorem HI.pow {a b : ℝ} (h : a ≤ b) (n : ℕ) : HI (mI a b) (fun x => x ^ n) ((b ^ (n + 1) - a ^ (n + 1)) / (n + 1)) :=
  (HI.ivl h (Continuous.intervalIntegrable (by fun_prop) _ _)).cg (fun _ => rfl) (integral_pow n)
theorem HI.p0 {b : ℝ} (h : 0 ≤ b) (n : ℕ) : HI (mI 0 b) (fun x => x ^ n) (b ^ (n + 1) / (n + 1)) := by simpa using HI.pow h n

def IsP (n : ℕ) (f : ℝ → ℝ) : Prop := ∃ p : Polynomial ℝ, p.natDegree ≤ n ∧ ∀ x, f x = p.eval x
section
variable {n m : ℕ} {f g : ℝ → ℝ}
theorem IsP.c (c : ℝ) : IsP n fun _ => c := ⟨.C c, by simp, by simp⟩
theorem IsP.pow (n : ℕ) : IsP n fun x => x ^ n := ⟨.X ^ n, by simp, by simp⟩
theorem IsP.id : IsP 1 fun x => x := by simpa using IsP.pow 1
theorem IsP.le (h : IsP n f) (k : n ≤ m := by omega) : IsP m f := let ⟨p, a, b⟩ := h; ⟨p, a.trans k, b⟩
theorem IsP.cg (h : IsP n f) (k : ∀ x, f x = g x) : IsP n g := funext k ▸ h
theorem IsP.add (h : IsP n f) (k : IsP n g) : IsP n fun x => f x + g x := by
  obtain ⟨p, a, b⟩ := h; obtain ⟨q, c, d⟩ := k
  exact ⟨p + q, Polynomial.natDegree_add_le_of_degree_le a c, by simp [b, d]⟩
theorem IsP.mul (h : IsP n f) (k : IsP m g) : IsP (n + m) fun x => f x * g x := by
  obtain ⟨p, a, b⟩ := h; obtain ⟨q, c, d⟩ := k
  exact ⟨p * q, Polynomial.natDegree_mul_le_of_le a c, by simp [b, d]⟩
theorem IsP.cm (h : IsP n f) (c : ℝ) : IsP n fun x => c * f x := ((IsP.c (n := 0) c).mul h).le
theorem IsP.sub (h : IsP n f) (k : IsP n g) : IsP n fun x => f x - g x := (h.add (k.cm (-1))).cg fun _ => by ring
theorem IsP.pw (h : IsP n f) (k : ℕ) : IsP (n * k) fun x => f x ^ k := by
  induction k with
  | zero => simpa using IsP.c 1
  | succ k ih => exact ih.mul h
theorem IsP.sum {f : ℕ → ℝ → ℝ} (h : ∀ i < m, IsP n (f i)) : IsP n fun x => ∑ i ∈ range m, f i x := by
  induction m with
  | zero => simpa using IsP.c 0
  | succ m ih => simp only [sum_range_succ]; exact (ih fun i _ => h i (by omega)).add (h m (by omega))
theorem IsP.ppl (p k : ℕ) (c : ℕ → ℝ) (h : p + k ≤ n + 1) : IsP n fun x => x ^ p * pl k c x :=
  (IsP.sum (m := k) fun i _ => ((IsP.pow (p + i)).cm (c i)).le).cg fun x => by unfold pl; /-> ⊢ ∑ i ∈ range k, c i * x ^ (p + i) = x ^ p * ∑ k ∈ range k, c k * x ^ k -/ sr
theorem IsP.cont (h : IsP n f) : Continuous f := by
  obtain ⟨p, a, b⟩ := h; rw [funext b]; fun_prop
theorem IsP.rep (h : IsP n f) : ∃ c, f = pl (n + 1) c := by
  obtain ⟨p, a, b⟩ := h
  --> p : Polynomial ℝ;  a : p.natDegree ≤ n;  b : ∀ (x : ℝ), f x = Polynomial.eval x p
  exact ⟨p.coeff, funext fun x => by rw [b, Polynomial.eval_eq_sum_range' (Nat.lt_succ_of_le a)]; /-> x : ℝ  ⊢ ∑ i ∈ range n.succ, p.coeff i * x ^ i = pl (n + 1) p.coeff x -/ rfl⟩
theorem HI.pl (n c) : HI (mI 0 2) (pl n c) (∑ k ∈ range n, c k * (2 ^ (k + 1) / (k + 1))) :=
  HI.rs n fun k _ => (HI.p0 zero_le_two k).mul _
open Polynomial in
theorem mp_eq (j k : ℕ) : mp j k = (Lagrange.nodal (range j) xn).coeff k := by
  induction j generalizing k with
  --> ⊢ mp 0 k = (Lagrange.nodal (range 0) xn).coeff k
  | zero => rw [mp]; /-> ⊢ (if 0 = 0 then ↑(if k = 0 then 1 else 0) else (if k = 0 then 0 else mp (0 - 1) (k - 1)) - xn (0 - 1) * mp (0 - 1) k) = … -/ simp [coeff_one]
  | succ j ih =>
    --> ih : ∀ (k : ℕ), mp j k = (Lagrange.nodal (range j) xn).coeff k
    --> ⊢ mp (j + 1) k = (Lagrange.nodal (range (j + 1)) xn).coeff k
    rw [mp]; simp only [Nat.add_sub_cancel, ih, Lagrange.nodal, prod_range_succ]
    --> ⊢ (if j + 1 = 0 then ↑(if k = 0 then 1 else 0) else (if k = 0 then 0 else (∏ i ∈ range j, (X - C (xn i))).coeff (k - 1)) - xn j * (∏ i ∈ range j, (X - C (xn i))).coeff k) = ((∏ i ∈ range j, (X - C (xn i))) * (X - C (xn j))).coeff k
    cases k
    --> ⊢ (if j + 1 = 0 then ↑(if 0 = 0 then 1 else 0) else (if 0 = 0 then 0 else … (0 - 1)) - xn j * … 0) = … 0
    · simp [mul_comm]
    --> ⊢ (if j + 1 = 0 then ↑(if n✝ + 1 = 0 then 1 else 0) else (if n✝ + 1 = 0 then 0 else … (n✝ + 1 - 1)) - xn j * … (n✝ + 1)) = … (n✝ + 1)
    · rw [coeff_mul_X_sub_C]; /-> ⊢ … = (∏ i ∈ range j, (X - C (xn i))).coeff n✝ - (∏ i ∈ range j, (X - C (xn i))).coeff (n✝ + 1) * xn j -/ simp [mul_comm]
open Polynomial in
theorem lagr (N i : ℕ) (hi : i < N) : HI (mI 0 2) (fun x => (Lagrange.basis (range N) xn i).eval x)
   ((∑ k ∈ range N, (∑ j ∈ range (N - k), xn i ^ j * mp N (k + 1 + j)) * (2 ^ (k + 1) / (k + 1))) / ∏ j ∈ range N, if j = i then 1 else xn i - xn j) := by
  have hm := mem_range.2 hi
  --> hm : i ∈ range N
  have e : Lagrange.nodal (range N) xn /ₘ (Polynomial.X - C (xn i)) = Lagrange.nodal ((range N).erase i) xn := by
    rw [Lagrange.nodal_eq_mul_nodal_erase hm, mul_divByMonic_cancel_left _ (monic_X_sub_C _)]
  refine ((HI.pl N (Lagrange.nodal ((range N).erase i) xn).coeff).mul (∏ j ∈ (range N).erase i, (xn i - xn j))⁻¹).cg (fun x => ?_) ?_
  --> x : ℝ
  --> ⊢ (∏ j ∈ (range N).erase i, (xn i - xn j))⁻¹ * pl N (Lagrange.nodal ((range N).erase i) xn).coeff x = …
  · rw [pl, ← eval_eq_sum_range' (by rw [Lagrange.natDegree_nodal, card_erase_of_mem hm]; simp; /-> ⊢ 0 < N -/ omega)]
    --> ⊢ … * eval x … = …
    simp [Lagrange.basis, Lagrange.basisDivisor, Lagrange.nodal, eval_prod, prod_mul_distrib]
  --> ⊢ (∏ j ∈ (range N).erase i, (xn i - xn j))⁻¹ * ∑ k ∈ range N, (Lagrange.nodal ((range N).erase i) xn).coeff k * (2 ^ (k + 1) / (↑k + 1)) = … / …
  · rw [inv_mul_eq_div]; congr 1
    --> ⊢ … = ∑ k ∈ range N, …
    · refine rc fun k _ => ?_
      --> k : ℕ;  x✝ : k < N
      --> ⊢ (Lagrange.nodal ((range N).erase i) xn).coeff k * (2 ^ (k + 1) / (↑k + 1)) = (∑ j ∈ range (N - k), xn i ^ j * mp N (k + 1 + j)) * (2 ^ (k + 1) / (↑k + 1))
      rw [← e, coeff_divByMonic_X_sub_C, Lagrange.natDegree_nodal, ← Ico_add_one_right_eq_Icc, sum_Ico_eq_sum_range]
      --> ⊢ (∑ k_1 ∈ range (#(range N) + 1 - (k + 1)), xn i ^ (k + 1 + k_1 - (k + 1)) * (Lagrange.nodal (range N) xn).coeff (k + 1 + k_1)) * (2 ^ (k + 1) / (↑k + 1)) = …
      simp [mp_eq]
    --> ⊢ ∏ j ∈ (range N).erase i, (xn i - xn j) = ∏ j ∈ range N, if j = i then 1 else xn i - xn j
    · simp [prod_ite, filter_ne']
theorem IsP.quad [Fact Facts] (h : IsP n f) (k : n < 256 := by omega) : HI (mI 0 2) f (∑ s ∈ range 256, wq s * f (xn s)) := by
  obtain ⟨p, a, b⟩ := h
  --> p : Polynomial ℝ;  a : p.natDegree ≤ n;  b : ∀ (x : ℝ), f x = Polynomial.eval x p
  have inj : Set.InjOn xn (range 256 : Finset ℕ) := StrictMonoOn.injOn fun i hi j hj h => F_xn.1 j (by simpa using hj) i h
  have := Lagrange.eq_interpolate (f := p) inj (p.degree_le_natDegree.trans_lt (by rw [card_range]; /-> ⊢ ↑p.natDegree < ↑256 -/ exact_mod_cast a.trans_lt k))
  --> this : p = (Lagrange.interpolate (range 256) xn) fun i => Polynomial.eval (xn i) p
  refine (HI.rs 256 fun i hi => (lagr 256 i hi).mul (f (xn i))).cg (fun x => ?_) (rc fun i _ => ?_)
  --> x : ℝ  ⊢ ∑ i ∈ range 256, f (xn i) * Polynomial.eval x (Lagrange.basis (range 256) xn i) = f x
  · simp only [b]; conv_rhs => rw [this]
    --> ⊢ ∑ x_1 ∈ range 256, Polynomial.eval (xn x_1) p * Polynomial.eval x (Lagrange.basis (range 256) xn x_1) = Polynomial.eval x ((Lagrange.interpolate (range 256) xn) fun i => Polynomial.eval (xn i) p)
    simp [Polynomial.eval_finset_sum]
  --> i : ℕ;  x✝ : i < 256
  --> ⊢ f (xn i) * ((∑ k ∈ range 256, (∑ j ∈ range (256 - k), xn i ^ j * mp 256 (k + 1 + j)) * (2 ^ (k + 1) / (↑k + 1))) / ∏ j ∈ range 256, if j = i then 1 else xn i - xn j) = wq i * f (xn i)
  · rw [mul_comm]; /-> ⊢ … * f (xn i) = wq i * f (xn i) -/ simp only [wq, xp, Nat.cast_add, Nat.cast_one]
end

section
variable {V : Type*} [AddCommGroup V] [Module ℝ V] (a b : LinearMap.BilinForm ℝ V)
theorem proj (bs : ∀ x y, b x y = b y x) (b0 : ∀ x, 0 ≤ b x x) (s : Set V) (hs : s.Finite) (η : V) :
    ∃ p ∈ Submodule.span ℝ s, ∀ q ∈ Submodule.span ℝ s, b q (η - p) = 0 := by
  induction s, hs using Set.Finite.induction_on generalizing η with
  --> ⊢ ∃ p ∈ Submodule.span ℝ ∅, ∀ q ∈ Submodule.span ℝ ∅, (b q) (η - p) = 0
  | empty => exact ⟨0, by simp, by simp⟩
  | @insert v s _ _ ih =>
    --> v : V;  a✝ : v ∉ s
    --> ih : ∀ (η : V), ∃ p ∈ Submodule.span ℝ s, ∀ q ∈ Submodule.span ℝ s, (b q) (η - p) = 0
    --> ⊢ ∃ p ∈ Submodule.span ℝ (insert v s), ∀ q ∈ Submodule.span ℝ (insert v s), (b q) (η - p) = 0
    obtain ⟨p, h1, h2⟩ := ih η
    --> p : V;  h1 : p ∈ Submodule.span ℝ s;  h2 : ∀ q ∈ Submodule.span ℝ s, (b q) (η - p) = 0
    obtain ⟨w, h3, h4⟩ := ih v
    --> w : V;  h3 : w ∈ Submodule.span ℝ s;  h4 : ∀ q ∈ Submodule.span ℝ s, (b q) (v - w) = 0
    have m := Submodule.span_mono (R := ℝ) (Set.subset_insert v s)
    --> m : Submodule.span ℝ s ≤ Submodule.span ℝ (insert v s)
    have ex : ∀ x y, ∃ t : ℝ, b x y - t * b x x = 0 := fun x y => by
      --> x y : V  ⊢ ∃ t, (b x) y - t * (b x) x = 0
      by_cases h : b x x = 0
      --> h : (b x) x = 0
      · have := discrim_le_zero (a := 0) (b := 2 * b x y) (c := b y y) fun t => by
          --> t : ℝ  ⊢ 0 ≤ 0 * (t * t) + 2 * (b x) y * t + (b y) y
          have := b0 (t • x + y); simp [h, bs y x] at this; /-> this : 0 ≤ t * (b x) y + (t * (b x) y + (b y) y) -/ linarith
        --> this : discrim 0 (2 * (b x) y) ((b y) y) ≤ 0
        exact ⟨0, by simp [discrim] at this ⊢; /-> this : (b x) y = 0  ⊢ (b x) y = 0 -/ nlinarith⟩
      --> h : ¬(b x) x = 0
      · exact ⟨b x y / b x x, by field_simp; /-> ⊢ (b x) y * (1 - 1) = 0 -/ ring⟩
    obtain ⟨t, ht⟩ := ex (v - w) (η - p)
    --> t : ℝ;  ht : (b (v - w)) (η - p) - t * (b (v - w)) (v - w) = 0
    refine ⟨p + t • (v - w), add_mem (m h1) (Submodule.smul_mem _ _ (sub_mem (Submodule.subset_span (by simp)) (m h3))), fun q hq => ?_⟩
    --> q : V;  hq : q ∈ Submodule.span ℝ (insert v s)  ⊢ (b q) (η - (p + t • (v - w))) = 0
    obtain ⟨c, z, hz, rfl⟩ := Submodule.mem_span_insert.1 hq
    --> c : ℝ;  z : V;  hz : z ∈ Submodule.span ℝ s;  hq : c • v + z ∈ Submodule.span ℝ (insert v s)
    --> ⊢ (b (c • v + z)) (η - (p + t • (v - w))) = 0
    have A := h2 z hz; have B := h4 z hz; have C := h2 w h3; have D := h4 w h3
    --> A : (b z) (η - p) = 0;  B : (b z) (v - w) = 0;  C : (b w) (η - p) = 0;  D : (b w) (v - w) = 0
    simp at A B C D ht ⊢
    --> A : (b z) η - (b z) p = 0;  B : (b z) v - (b z) w = 0;  C : (b w) η - (b w) p = 0
    --> D : (b w) v - (b w) w = 0
    --> ht : (b v) η - (b v) p - ((b w) η - (b w) p) - t * ((b v) v - (b v) w - ((b w) v - (b w) w)) = 0
    --> ⊢ c * ((b v) η - ((b v) p + t * ((b v) v - (b v) w))) + ((b z) η - ((b z) p + t * ((b z) v - (b z) w))) = 0
    linear_combination c * ht + A - t * B + c * C - c * t * D
theorem spec (as : ∀ x y, a x y = a y x) (a0 : ∀ x, 0 ≤ a x x) (bs : ∀ x y, b x y = b y x) (b0 : ∀ x, 0 ≤ b x x)
    {J} (g : J → V) (d : J → ℕ) (fin : ∀ n, {j | d j < n}.Finite) (m : ℕ → ℝ) (mm : Monotone m) (m0 : ∀ n, 0 ≤ m n)
    (H : ∀ j η, (∀ i, d i < d j → b (g i) η = 0) → a (g j) η = m (d j) * b (g j) η)
    (N : ℕ) (η : V) (o : ∀ j, d j < N → b (g j) η = 0)
    (de : ∀ ε > 0, ∃ ξ ∈ Submodule.span ℝ (Set.range g), b (η - ξ) (η - ξ) ≤ ε) : m N * b η η ≤ a η η := by
  let F := fun n => Submodule.span ℝ (g '' {j | d j < n})
  have Fm : Monotone F := fun x y h => Submodule.span_mono (Set.image_mono fun j hj => lt_of_lt_of_le hj h)
  have Fg : ∀ n j, d j < n → g j ∈ F n := fun n j h => Submodule.subset_span ⟨j, h, rfl⟩
  have H' : ∀ n η, (∀ j, d j < n → b (g j) η = 0) → ∀ p ∈ F (n + 1), a p η = m n * b p η := by
    intro n η o p hp
    --> o✝ : ∀ (j : J), d j < N → (b (g j)) η✝ = 0
    --> de : ∀ ε > 0, ∃ ξ ∈ Submodule.span ℝ (Set.range g), (b (η✝ - ξ)) (η✝ - ξ) ≤ ε;  n : ℕ
    --> o : ∀ (j : J), d j < n → (b (g j)) η = 0;  p : V;  hp : p ∈ F (n + 1)
    induction hp using Submodule.span_induction with
    | mem x h =>
      --> x : V;  h : x ∈ g '' {j | d j < n + 1}  ⊢ (a x) η = m n * (b x) η
      obtain ⟨j, h : d j < n + 1, rfl⟩ := h
      --> j : J;  h : d j < n + 1  ⊢ (a (g j)) η = m n * (b (g j)) η
      rw [H j η fun i _ => o i (by omega)]
      --> ⊢ m (d j) * (b (g j)) η = m n * (b (g j)) η
      rcases Nat.lt_succ_iff_lt_or_eq.1 h with h | h
      --> h : d j < n
      · simp [o j h]
      --> h : d j = n
      · rw [h]
    --> ⊢ (a 0) η = m n * (b 0) η
    | zero => simp
    --> x y : V;  hx✝ : x ∈ Submodule.span ℝ (g '' {j | d j < n + 1})
    --> hy✝ : y ∈ Submodule.span ℝ (g '' {j | d j < n + 1});  h : (a x) η = m n * (b x) η
    --> k : (a y) η = m n * (b y) η  ⊢ (a (x + y)) η = m n * (b (x + y)) η
    | add x y _ _ h k => simp [h, k, mul_add]
    --> c : ℝ;  x : V;  hx✝ : x ∈ Submodule.span ℝ (g '' {j | d j < n + 1});  h : (a x) η = m n * (b x) η
    --> ⊢ (a (c • x)) η = m n * (b (c • x)) η
    | smul c x _ h => simp [h]; /-> ⊢ c * (m n * (b x) η) = m n * (c * (b x) η) -/ ring
  have K : ∀ k n η, N ≤ n → (∀ j, d j < n → b (g j) η = 0) → ∀ ξ ∈ F (n + k), m N * (b η η - b (η - ξ) (η - ξ)) ≤ a η η := by
    intro k; induction k with
    | zero =>
      --> ⊢ ∀ (n : ℕ) (η : V), N ≤ n → … → ∀ ξ ∈ F (n + 0), …
      intro n η _ o ξ h
      --> o✝ : ∀ (j : J), d j < N → (b (g j)) η✝ = 0
      --> de : ∀ ε > 0, ∃ ξ ∈ Submodule.span ℝ (Set.range g), (b (η✝ - ξ)) (η✝ - ξ) ≤ ε;  n : ℕ;  a✝ : N ≤ n
      --> o : ∀ (j : J), d j < n → (b (g j)) η = 0;  ξ : V;  h : ξ ∈ F (n + 0)
      have : b ξ η = 0 := (Submodule.span_le (p := LinearMap.ker (b.flip η))).2 (by rintro _ ⟨j, h, rfl⟩; exact o j h) h
      simp [bs η ξ, this]; /-> ⊢ -(m N * (b ξ) ξ) ≤ (a η) η -/ nlinarith [a0 η, b0 ξ, m0 N]
    | succ k ih =>
      --> k : ℕ
      --> ih : ∀ (n : ℕ) (η : V), N ≤ n → (∀ (j : J), d j < n → (b (g j)) η = 0) → ∀ ξ ∈ F (n + k), m N * ((b η) η - (b (η - ξ)) (η - ξ)) ≤ (a η) η
      --> ⊢ ∀ (n : ℕ) (η : V), N ≤ n → … → ∀ ξ ∈ F (n + (k + 1)), …
      intro n η hn o ξ h
      --> o✝ : ∀ (j : J), d j < N → (b (g j)) η✝ = 0
      --> de : ∀ ε > 0, ∃ ξ ∈ Submodule.span ℝ (Set.range g), (b (η✝ - ξ)) (η✝ - ξ) ≤ ε;  n : ℕ;  hn : N ≤ n
      --> o : ∀ (j : J), d j < n → (b (g j)) η = 0;  ξ : V;  h : ξ ∈ F (n + (k + 1))
      obtain ⟨p, h1, h2⟩ := proj b bs b0 _ ((fin (n + 1)).image g) η
      --> p : V;  h1 : p ∈ Submodule.span ℝ (g '' {j | d j < n + 1})
      --> h2 : ∀ q ∈ Submodule.span ℝ (g '' {j | d j < n + 1}), (b q) (η - p) = 0
      obtain ⟨e, rfl⟩ : ∃ e, η = p + e := ⟨η - p, by simp⟩
      --> ⊢ m N * ((b (p + e)) (p + e) - (b (p + e - ξ)) (p + e - ξ)) ≤ (a (p + e)) (p + e)
      simp only [add_sub_cancel_left] at h2
      --> h2 : ∀ q ∈ Submodule.span ℝ (g '' {j | d j < n + 1}), (b q) e = 0
      have A := ih (n + 1) e (by omega) (fun j h => h2 _ (Fg _ _ h)) (ξ - p) (sub_mem (Fm (by omega) h) (Fm (a := n + 1) (by omega) h1))
      --> A : m N * ((b e) e - (b (e - (ξ - p))) (e - (ξ - p))) ≤ (a e) e
      have B := H' n _ o p h1
      --> B : (a p) (p + e) = m n * (b p) (p + e)
      have C := H' n e (fun j h => h2 _ (Fg _ _ (by omega))) p h1
      --> C : (a p) e = m n * (b p) e
      rw [show p + e - ξ = e - (ξ - p) by abel]
      --> ⊢ m N * ((b (p + e)) (p + e) - (b (e - (ξ - p))) (e - (ξ - p))) ≤ (a (p + e)) (p + e)
      generalize e - (ξ - p) = z at *
      --> z : V;  A : m N * ((b e) e - (b z) z) ≤ (a e) e
      --> ⊢ m N * ((b (p + e)) (p + e) - (b z) z) ≤ (a (p + e)) (p + e)
      simp [bs e p, as e p, h2 p h1] at B C ⊢
      --> B : (a p) p + (a p) e = m n * (b p) p;  C : (a p) e = 0
      --> ⊢ m N * ((b p) p + (b e) e - (b z) z) ≤ (a p) p + (a p) e + ((a p) e + (a e) e)
      nlinarith [mm hn, b0 p]
  refine le_of_forall_pos_le_add fun ε he => ?_
  --> ε : ℝ;  he : 0 < ε  ⊢ m N * (b η) η ≤ (a η) η + ε
  have := m0 N
  --> this : 0 ≤ m N
  obtain ⟨ξ, h, k⟩ := de (ε / (m N + 1)) (by positivity)
  --> ξ : V;  h : ξ ∈ Submodule.span ℝ (Set.range g);  k : (b (η - ξ)) (η - ξ) ≤ ε / (m N + 1)
  have h : ξ ∈ ⨆ n, F n := Submodule.span_le.2 (by rintro _ ⟨j, rfl⟩; exact Submodule.mem_iSup_of_mem (d j + 1) (Fg _ _ (by omega))) h
  obtain ⟨n, h⟩ := (Submodule.mem_iSup_of_directed _ Fm.directed_le).1 h
  --> n : ℕ;  h : ξ ∈ F n
  have := K n N η le_rfl o ξ (Fm (by omega) h)
  --> this : m N * ((b η) η - (b (η - ξ)) (η - ξ)) ≤ (a η) η
  rw [le_div_iff₀ (by positivity)] at k
  --> k : (b (η - ξ)) (η - ξ) * (m N + 1) ≤ ε
  nlinarith [b0 (η - ξ)]
end

section
variable {E : Type*} [NormedAddCommGroup E] [NormedSpace ℝ E] {f g : E → ℝ}
def D (v : E) (f : E → ℝ) (x : E) : ℝ := fderiv ℝ f x v
abbrev Sm (f : E → ℝ) := ContDiff ℝ (⊤ : ℕ∞) f
theorem Sm.c1 (h : Sm f) : ContDiff ℝ 1 f := h.of_le (by simp)
theorem Sm.df (h : Sm f) : Differentiable ℝ f := h.differentiable (by simp)
theorem Sm.D (h : Sm f) (v : E) : Sm (D v f) := (h.fderiv_right (by simp)).clm_apply contDiff_const
theorem Dc (h : ContDiff ℝ 1 f) (v : E) : Continuous (D v f) := (h.continuous_fderiv (by simp)).clm_apply continuous_const
theorem D_line (h : Differentiable ℝ f) (v x : E) : HasDerivAt (fun t : ℝ => f (x + t • v)) (D v f x) 0 := (h x).hasFDerivAt.hasLineDerivAt v
theorem D_eq (h : Differentiable ℝ f) {v x : E} {a} (k : HasDerivAt (fun t : ℝ => f (x + t • v)) a 0) : D v f x = a := (D_line h v x).unique k
theorem D_add (h : Differentiable ℝ f) (k : Differentiable ℝ g) (v) : D v (fun x => f x + g x) = fun x => D v f x + D v g x :=
  funext fun x => D_eq (h.add k) ((D_line h v x).add (D_line k v x))
theorem D_mul (h : Differentiable ℝ f) (k : Differentiable ℝ g) (v) : D v (fun x => f x * g x) = fun x => D v f x * g x + f x * D v g x :=
  funext fun x => D_eq (h.mul k) (by simpa using (D_line h v x).fun_mul (D_line k v x))
theorem D_cm (h : Differentiable ℝ f) (c : ℝ) (v) : D v (fun x => c * f x) = fun x => c * D v f x :=
  funext fun x => D_eq (h.const_mul c) ((D_line h v x).const_mul c)
theorem D_comp {F F' : ℝ → ℝ} (k : ∀ x, HasDerivAt F (F' (f x)) (f x)) (h : Differentiable ℝ f) (v) : D v (fun x => F (f x)) = fun x => F' (f x) * D v f x :=
  funext fun x => D_eq (fun x => (k x).differentiableAt.comp x (h x)) ((k x).comp_of_eq 0 (D_line h v x) (by simp))
@[simp] theorem D_const (c : ℝ) (v : E) : D v (fun _ => c) = fun _ => 0 := by ext; simp [D]
variable (E) in
def C1 : Submodule ℝ (E → ℝ) where
  carrier := {f | ContDiff ℝ 1 f}
  add_mem' h k := ContDiff.add (𝕜 := ℝ) (n := 1) h k
  zero_mem' := contDiff_const (𝕜 := ℝ) (E := E) (n := 1) (c := (0:ℝ))
  smul_mem' c f h := ContDiff.const_smul (𝕜 := ℝ) (n := 1) c h
@[fun_prop] theorem C1.cd (f : C1 E) : ContDiff ℝ 1 f.1 := f.2
@[fun_prop] theorem C1.c (f : C1 E) : Continuous f.1 := (C1.cd f).continuous
theorem C1.d (f : C1 E) : Differentiable ℝ f.1 := (C1.cd f).differentiable (by simp)
@[fun_prop] theorem C1.dc (f : C1 E) (v) : Continuous (D v f.1) := Dc f.2 v
theorem C1.add (f g : C1 E) (v) : D v (f.1 + g.1) = fun x => D v f.1 x + D v g.1 x := D_add (C1.d f) (C1.d g) v
theorem C1.smul (c : ℝ) (f : C1 E) (v) : D v (c • f.1) = fun x => c * D v f.1 x := D_cm (C1.d f) c v
theorem ibp [FiniteDimensional ℝ E] [MeasurableSpace E] [BorelSpace E] (μ : Measure E) [μ.IsAddHaarMeasure]
    (h : ContDiff ℝ 1 f) (c : HasCompactSupport f) (v : E) : HI μ (D v f) 0 := by
  have i : Integrable (D v f) μ := (Dc h v).integrable_of_hasCompactSupport (c.fderiv_apply ℝ v)
  refine ⟨i, ?_⟩
  --> ⊢ ∫ (x : E), D v f x ∂μ = 0
  have := integral_mul_fderiv_eq_neg_fderiv_mul_of_integrable (μ := μ) (f := fun _ => (1:ℝ)) (g := f) (v := v) (by simp) (by simp only [one_mul]; /-> ⊢ Integrable (fun x => (fderiv ℝ f x) v) μ -/ exact i)
    (by simpa using h.continuous.integrable_of_hasCompactSupport c) (by simp) (fun x _ => h.differentiable (by simp) x)
  --> this : ∫ (x : E), 1 * (fderiv ℝ f x) v ∂μ = -∫ (x : E), (fderiv ℝ (fun x => 1) x) v * f x ∂μ
  simpa [D] using this
end
def mkB {V α : Type*} [AddCommGroup V] [Module ℝ V] [MeasurableSpace α] (μ : Measure α) (F : V → V → α → ℝ)
    (i : ∀ f g, Integrable (F f g) μ) (s : ∀ f g x, F f g x = F g f x) (a : ∀ f g h x, F (f + g) h x = F f h x + F g h x)
    (m : ∀ (c : ℝ) f g x, F (c • f) g x = c * F f g x) : LinearMap.BilinForm ℝ V :=
  LinearMap.mk₂ ℝ (fun f g => ∫ x, F f g x ∂μ) (fun f g h => by simp only [a]; /-> ⊢ ∫ (x : α), F f h x + F g h x ∂μ = ∫ (x : α), F f h x ∂μ + ∫ (x : α), F g h x ∂μ -/ exact integral_add (i _ _) (i _ _))
    (fun c f g => by simp only [m]; exact integral_const_mul _ _) (fun f g h => by simp only [s f, a]; /-> ⊢ ∫ (x : α), F g f x + F h f x ∂μ = ∫ (x : α), F g f x ∂μ + ∫ (x : α), F h f x ∂μ -/ exact integral_add (i _ _) (i _ _))
    (fun c f g => by simp only [s f, m]; /-> ⊢ ∫ (x : α), c * F g f x ∂μ = c • ∫ (x : α), F g f x ∂μ -/ exact integral_const_mul _ _)
end
section
abbrev S2 := Metric.sphere (0 : Space) 1
def cS : ℝ := (volume : Measure Space).toSphere.real Set.univ
theorem cS_pos : 0 < cS := by
  have := (Metric.measure_ball_pos volume (0 : Space) one_pos).ne'
  rw [cS, Measure.toSphere_real_apply_univ]
  exact mul_pos (by simp) (ENNReal.toReal_pos this measure_ball_lt_top.ne)
def σ : Measure S2 := ENNReal.ofReal cS⁻¹ • (volume : Measure Space).toSphere
instance : IsProbabilityMeasure σ := ⟨by
  --> ⊢ σ Set.univ = 1
  rw [σ, Measure.smul_apply, ← ofReal_measureReal, smul_eq_mul, ← ENNReal.ofReal_mul (inv_pos.2 cS_pos).le, ← cS, inv_mul_cancel₀ cS_pos.ne']; /-> ⊢ ENNReal.ofReal 1 = 1 -/ simp⟩
instance : σ.IsOpenPosMeasure := Measure.isOpenPosMeasure_smul _ (by simpa using cS_pos)
theorem HI.s (f : S2 → ℝ) (h : Continuous f := by fun_prop) : HI σ f (∫ u, f u ∂σ) :=
  .of (h.integrable_of_hasCompactSupport (.of_compactSpace _))
theorem HI.sc (c : ℝ) : HI σ (fun _ => c) c := by simp [HI]
theorem nsm {r : ℝ} (h : 0 < r) (u : S2) : ‖r • u.1‖ = r := by simp [norm_smul, h.le]
theorem nsq (x : Space) : ‖x‖ ^ 2 = x 0 ^ 2 + x 1 ^ 2 + x 2 ^ 2 := by simp [EuclideanSpace.norm_sq_eq, Fin.sum_univ_three]
theorem usq (u : S2) : u.1 0 ^ 2 + u.1 1 ^ 2 + u.1 2 ^ 2 = 1 := by rw [← nsq]; simp
theorem polar {f : Space → ℝ} (i : Integrable f) (z : ∀ x, 2 ≤ ‖x‖ → f x = 0) :
    ∫ x, f x = cS * ∫ r, r ^ 2 * ∫ u, f (r • u.1) ∂σ ∂mI 0 2 := by
  have m := Measure.measurePreserving_homeomorphUnitSphereProd (volume : Measure Space)
  --> m : MeasurePreserving (⇑(homeomorphUnitSphereProd Space)) (Measure.comap Subtype.val volume) (volume.toSphere.prod (Measure.volumeIoiPow (Module.finrank ℝ Space - 1)))
  have em := (homeomorphUnitSphereProd Space).measurableEmbedding
  --> em : MeasurableEmbedding ⇑(homeomorphUnitSphereProd Space)
  have ms := (measurableSet_singleton (0 : Space)).compl
  --> ms : MeasurableSet {0}ᶜ
  let g : S2 × Set.Ioi (0:ℝ) → ℝ := fun p => f (p.2.1 • p.1.1)
  have e : ∀ x, g (homeomorphUnitSphereProd Space x) = f x := fun x => by
    --> x : ↑{0}ᶜ  ⊢ g ((homeomorphUnitSphereProd Space) x) = f ↑x
    have : ‖x.1‖ ≠ 0 := norm_ne_zero_iff.2 x.2
    simp [g, this]
  have ig := (m.integrable_comp_emb em (g := g)).1 (by
    --> ⊢ Integrable (g ∘ ⇑(homeomorphUnitSphereProd Space)) (Measure.comap Subtype.val volume)
    simp only [Function.comp_def, e]; /-> ⊢ Integrable (fun x => f ↑x) (Measure.comap Subtype.val volume) -/ exact (integrableOn_iff_comap_subtypeVal ms).1 i.integrableOn)
  --> ig : Integrable g (volume.toSphere.prod (Measure.volumeIoiPow (Module.finrank ℝ Space - 1)))
  have h := m.integral_comp em g
  --> h : ∫ (x : ↑{0}ᶜ), g ((homeomorphUnitSphereProd Space) x) ∂Measure.comap Subtype.val volume = ∫ (y : ↑(Metric.sphere 0 1) × ↑(Set.Ioi 0)), g y ∂volume.toSphere.prod (Measure.volumeIoiPow (Module.finrank ℝ Space - 1))
  simp only [e] at h
  --> h : ∫ (x : ↑{0}ᶜ), f ↑x ∂Measure.comap Subtype.val volume = …
  rw [integral_subtype_comap ms, restrict_compl_singleton, integral_prod_symm _ ig] at h
  --> h : ∫ (x : Space), f x ∂volume = ∫ (y : ↑(Set.Ioi 0)), ∫ (x : ↑S2), g (x, y) ∂volume.toSphere ∂Measure.volumeIoiPow (Module.finrank ℝ Space - 1)
  rw [h, Measure.volumeIoiPow, integral_withDensity_eq_integral_toReal_smul (by fun_prop) (by simp)]
  --> ⊢ ∫ (x : ↑(Set.Ioi 0)), (ENNReal.ofReal (↑x ^ (Module.finrank ℝ Space - 1))).toReal • ∫ (x_1 : ↑S2), g (x_1, x) ∂volume.toSphere ∂Measure.comap Subtype.val volume = …
  simp only [g]
  --> ⊢ ∫ (x : ↑(Set.Ioi 0)), … • ∫ (x_1 : ↑S2), f (↑x • ↑x_1) ∂volume.toSphere ∂Measure.comap Subtype.val volume = …
  rw [integral_subtype_comap measurableSet_Ioi (fun r : ℝ => (ENNReal.ofReal (r ^ (Module.finrank ℝ Space - 1))).toReal • ∫ u : S2, f (r • u.1) ∂volume.toSphere),
    setIntegral_eq_of_subset_of_forall_diff_eq_zero (s := Set.Ioo 0 2) measurableSet_Ioi Set.Ioo_subset_Ioi_self, ← integral_const_mul]
  --> ⊢ ∫ (x : ℝ) in Set.Ioo 0 2, (ENNReal.ofReal (x ^ (Module.finrank ℝ Space - 1))).toReal • ∫ (u : ↑S2), f (x • ↑u) ∂volume.toSphere ∂volume = ∫ (a : ℝ), cS * (a ^ 2 * ∫ (u : ↑S2), f (a • ↑u) ∂σ) ∂mI 0 2
  · refine ic fun r => ?_
    --> r : ℝ
    --> ⊢ (ENNReal.ofReal (r ^ (Module.finrank ℝ Space - 1))).toReal • ∫ (u : ↑S2), f (r • ↑u) ∂volume.toSphere = cS * (r ^ 2 * ∫ (u : ↑S2), f (r • ↑u) ∂σ)
    have := cS_pos
    --> this : 0 < cS
    simp [σ, sq_nonneg, this.le]; /-> ⊢ r ^ 2 * … = cS * (r ^ 2 * (cS⁻¹ * ∫ (u : ↑S2), f (r • ↑u) ∂volume.toSphere)) -/ field_simp
  --> ⊢ ∀ x ∈ Set.Ioi 0 \ Set.Ioo 0 2, (ENNReal.ofReal (x ^ (Module.finrank ℝ Space - 1))).toReal • ∫ (u : ↑S2), f (x • ↑u) ∂volume.toSphere = 0
  · rintro r ⟨a, b⟩
    --> r : ℝ;  a : r ∈ Set.Ioi 0;  b : r ∉ Set.Ioo 0 2
    --> ⊢ (ENNReal.ofReal (r ^ (Module.finrank ℝ Space - 1))).toReal • ∫ (u : ↑S2), f (r • ↑u) ∂volume.toSphere = 0
    have (u : S2) : f (r • u.1) = 0 := z _ (by rw [nsm a]; /-> u : ↑S2  ⊢ 2 ≤ r -/ exact not_lt.1 fun h => b ⟨a, h⟩)
    simp [this]
theorem ae0 (y : Space) : ∀ᵐ x : Space, x ≠ y := Measure.ae_ne _ _
theorem pol {x : Space} (h : x ≠ 0) : ∃ r : ℝ, 0 < r ∧ ∃ u : S2, x = r • u.1 :=
  ⟨‖x‖, by simpa, ⟨‖x‖⁻¹ • x, by simp [norm_smul, h]⟩, by simp [h]⟩
theorem intB {f : Space → ℝ} (R C : ℝ) (m : Measurable f) (b : ∀ x, x ≠ 0 → ‖x‖ < R → ‖x‖ ^ 2 * |f x| ≤ C) (z : ∀ x, R ≤ ‖x‖ → f x = 0) : Integrable f := by
  refine (integrableOn_ball_of_norm_le_rpow (C := C) (α := 2) (r := R) (by simp) (by norm_num) ?_ m.aestronglyMeasurable).integrable_of_forall_notMem_eq_zero fun x h => z x (by simpa using h)
  --> ⊢ ∀ᵐ (x : Space) ∂volume.restrict (Metric.ball 0 R), ‖f x‖ ≤ C * ‖x‖ ^ (-2)
  filter_upwards [ae_restrict_of_ae (ae0 0), ae_restrict_mem measurableSet_ball] with x h k
  --> x : Space;  h : x ≠ 0;  k : x ∈ Metric.ball 0 R
  have := b x h (by simpa using k)
  --> this : ‖x‖ ^ 2 * |f x| ≤ C
  rw [Real.rpow_neg (norm_nonneg _), le_mul_inv_iff₀' (by positivity)]; /-> ⊢ ‖x‖ ^ 2 * ‖f x‖ ≤ C -/ simpa
def dir (x : Space) : Space := ‖x‖⁻¹ • x
@[fun_prop] theorem dir_m : Measurable dir := by unfold dir; fun_prop
theorem dsm {r : ℝ} (h : 0 < r) (u : S2) : dir (r • u.1) = u.1 := by rw [dir, nsm h]; simp [h.ne']
theorem polarC {f : Space → ℝ} (m : Measurable f) (z : ∀ x, 2 ≤ ‖x‖ → f x = 0) (G : ℝ → S2 → ℝ) (c : Continuous fun p : ℝ × S2 => G p.1 p.2)
    (e : ∀ r ∈ Set.Ioo (0:ℝ) 2, ∀ u : S2, r ^ 2 * f (r • u.1) = G r u) : HI volume f (cS * ∫ r, ∫ u, G r u ∂σ ∂mI 0 2) := by
  obtain ⟨C, h⟩ := ((isCompact_Icc (a := (0:ℝ)) (b := 2)).prod isCompact_univ).exists_bound_of_continuousOn c.continuousOn
  --> C : ℝ;  h : ∀ x ∈ Set.Icc 0 2 ×ˢ Set.univ, ‖G x.1 x.2‖ ≤ C
  have i : Integrable f := intB 2 C m (fun x a b => by
    --> x : Space;  a : x ≠ 0;  b : ‖x‖ < 2  ⊢ ‖x‖ ^ 2 * |f x| ≤ C
    obtain ⟨r, h0, u, rfl⟩ := pol a
    --> r : ℝ;  h0 : 0 < r;  u : ↑S2;  a : r • ↑u ≠ 0;  b : ‖r • ↑u‖ < 2  ⊢ ‖r • ↑u‖ ^ 2 * |f (r • ↑u)| ≤ C
    rw [nsm h0] at b ⊢
    --> b : r < 2  ⊢ r ^ 2 * |f (r • ↑u)| ≤ C
    simpa [← e r ⟨h0, b⟩] using h (r, u) ⟨⟨h0.le, b.le⟩, trivial⟩) z
  refine ⟨i, ?_⟩
  --> ⊢ ∫ (x : Space), f x = cS * ∫ (r : ℝ), ∫ (u : ↑S2), G r u ∂σ ∂mI 0 2
  rw [polar i z]; congr 1
  --> ⊢ ∫ (r : ℝ), r ^ 2 * ∫ (u : ↑S2), f (r • ↑u) ∂σ ∂mI 0 2 = ∫ (r : ℝ), ∫ (u : ↑S2), G r u ∂σ ∂mI 0 2
  exact setIntegral_congr_fun measurableSet_Ioo fun r h => by simp only [← integral_const_mul, e r h]
theorem avc {G : ℝ → S2 → ℝ} (c : Continuous fun p : ℝ × S2 => G p.1 p.2) : Continuous fun r => ∫ u, G r u ∂σ := by
  simpa using continuous_parametric_integral_of_continuous (μ := σ) (f := G) c isCompact_univ
def e3 (k : Fin 3) : Space := EuclideanSpace.single k 1
theorem D_co (k i : Fin 3) : D (e3 k) (fun x : Space => x i) = fun _ => if i = k then 1 else 0 := by
  ext x; refine D_eq (by fun_prop) ?_
  --> x : Space  ⊢ HasDerivAt (fun t => (x + t • e3 k).ofLp i) (if i = k then 1 else 0) 0
  simpa [e3] using ((hasDerivAt_id (0:ℝ)).mul_const (if i = k then (1:ℝ) else 0)).const_add (x i)
theorem nq_sm : Sm fun x : Space => ‖x‖ ^ 2 := contDiff_norm_sq ℝ
theorem D_nq (k : Fin 3) : D (e3 k) (fun x : Space => ‖x‖ ^ 2) = fun x => 2 * x k := by
  ext x; /-> x : Space  ⊢ D (e3 k) (fun x => ‖x‖ ^ 2) x = 2 * x.ofLp k -/ simp [D, e3, EuclideanSpace.inner_single_right]
def Lo (i j : Fin 3) (f : Space → ℝ) (x : Space) : ℝ := x i * D (e3 j) f x - x j * D (e3 i) f x
theorem Lo_c {f} (h : ContDiff ℝ 1 f) (i j) : Continuous (Lo i j f) := by
  have := Dc h; unfold Lo; /-> this : ∀ (v : Space), Continuous (D v f)  ⊢ Continuous fun x => x.ofLp i * D (e3 j) f x - x.ofLp j * D (e3 i) f x -/ fun_prop
theorem Lo_0 {f} (h : ContDiff ℝ 1 f) (i j) : HI σ (fun u => Lo i j f u.1) 0 := by
  have c := Lo_c h i j
  --> c : Continuous (Lo i j f)
  have d := h.differentiable (by simp)
  --> d : Differentiable ℝ f
  refine ⟨(HI.s _).1, ?_⟩
  --> ⊢ ∫ (x : ↑S2), (fun u => Lo i j f ↑u) x ∂σ = 0
  let H := fun r : ℝ => r ^ 2 * ∫ u, Lo i j f (r • u.1) ∂σ
  have Hc : Continuous H := (continuous_pow 2).mul (avc (by fun_prop))
  have := (isOpen_Ioo (a := (0:ℝ)) (b := 2)).ae_eq_zero_of_integral_contDiff_smul_eq_zero (μ := volume) (Hc.locallyIntegrable.locallyIntegrableOn _) fun g g1 g2 g3 => by
    --> g : ℝ → ℝ;  g1 : ContDiff ℝ (↑⊤) g;  g2 : HasCompactSupport g;  g3 : tsupport g ⊆ Set.Ioo 0 2
    --> ⊢ ∫ (x : ℝ), g x • H x = 0
    have gz : ∀ r ∉ Set.Ioo (0:ℝ) 2, g r = 0 := fun r h => image_eq_zero_of_notMem_tsupport fun k => h (g3 k)
    let G := fun s => g √s
    have Gs : Sm G := contDiff_iff_contDiffAt.2 fun s => by
      --> s : ℝ  ⊢ ContDiffAt ℝ (↑⊤) G s
      by_cases h : s = 0
      --> h : s = 0
      · exact (contDiffAt_const (c := (0:ℝ))).congr_of_eventuallyEq ((Real.continuous_sqrt.tendsto s).eventually (notMem_tsupport_iff_eventuallyEq.1 fun k => by simpa [h] using g3 k))
      --> h : ¬s = 0
      · exact g1.contDiffAt.comp s (Real.contDiffAt_sqrt h)
    have Gn : Sm fun x : Space => G (‖x‖ ^ 2) := Gs.comp nq_sm
    have k (i j : Fin 3) := ibp volume (f := fun x : Space => G (‖x‖ ^ 2) * (x i * f x)) (Gn.c1.mul (by fun_prop))
      (.intro (isCompact_closedBall 0 2) fun x h => by simp at h; simp [G, gz ‖x‖ fun k => h.not_gt k.2]) (e3 j)
    --> k : ∀ (i j : Fin 3), HI volume (D (e3 j) fun x => G (‖x‖ ^ 2) * (x.ofLp i * f x)) 0
    have k : HI volume (fun x => g ‖x‖ * Lo i j f x) 0 := ((k i j).sub (k j i)).cg (fun x => by
      --> x : Space
      --> ⊢ D (e3 j) (fun x => G (‖x‖ ^ 2) * (x.ofLp i * f x)) x - D (e3 i) (fun x => G (‖x‖ ^ 2) * (x.ofLp j * f x)) x = g ‖x‖ * Lo i j f x
      rw [D_mul Gn.df (by fun_prop), D_mul Gn.df (by fun_prop), D_mul (by fun_prop) d, D_mul (by fun_prop) d]
      --> ⊢ (fun x => D (e3 j) (fun x => G (‖x‖ ^ 2)) x * (x.ofLp i * f x) + G (‖x‖ ^ 2) * (fun x => D (e3 j) (fun x => x.ofLp i) x * f x + x.ofLp i * D (e3 j) f x) x) x - (fun x => D (e3 i) (fun x => G (‖x‖ ^ 2)) x * (x.ofLp j * f x) + G (‖x‖ ^ 2) * (fun x => D (e3 i) (fun x => x.ofLp j) x * f x + x.ofLp j * D (e3 i) f x) x) x = g ‖x‖ * Lo i j f x
      simp only [D_comp (F' := deriv G) (fun x : Space => (Gs.df (‖x‖ ^ 2)).hasDerivAt) nq_sm.df, D_nq, D_co, Lo, eq_comm (a := j)]
      --> ⊢ deriv G (‖x‖ ^ 2) * (2 * x.ofLp j) * (x.ofLp i * f x) + G (‖x‖ ^ 2) * ((if i = j then 1 else 0) * f x + x.ofLp i * D (e3 j) f x) - (deriv G (‖x‖ ^ 2) * (2 * x.ofLp i) * (x.ofLp j * f x) + G (‖x‖ ^ 2) * ((if i = j then 1 else 0) * f x + x.ofLp j * D (e3 i) f x)) = g ‖x‖ * (x.ofLp i * D (e3 j) f x - x.ofLp j * D (e3 i) f x)
      simp only [G, Real.sqrt_sq (norm_nonneg x)]; ring) (by simp)
    have p := polar k.1 fun x h => by simp [gz ‖x‖ fun k => h.not_gt k.2]
    --> p : ∫ (x : Space), g ‖x‖ * Lo i j f x = cS * ∫ (r : ℝ), r ^ 2 * ∫ (u : ↑S2), g ‖r • ↑u‖ * Lo i j f (r • ↑u) ∂σ ∂mI 0 2
    rw [k.2, eq_comm, mul_eq_zero, or_iff_right cS_pos.ne'] at p
    --> p : ∫ (r : ℝ), r ^ 2 * ∫ (u : ↑S2), g ‖r • ↑u‖ * Lo i j f (r • ↑u) ∂σ ∂mI 0 2 = 0
    rw [← setIntegral_eq_integral_of_forall_compl_eq_zero (s := Set.Ioo 0 2) fun r h => by simp [gz r h]]
    --> ⊢ ∫ (x : ℝ) in Set.Ioo 0 2, g x • H x = 0
    refine (setIntegral_congr_fun measurableSet_Ioo fun r h => ?_).trans p
    --> r : ℝ;  h : r ∈ Set.Ioo 0 2  ⊢ g r • H r = r ^ 2 * ∫ (u : ↑S2), g ‖r • ↑u‖ * Lo i j f (r • ↑u) ∂σ
    simp only [nsm h.1, integral_const_mul, H, smul_eq_mul]; /-> ⊢ g r * (r ^ 2 * ∫ (u : ↑S2), Lo i j f (r • ↑u) ∂σ) = r ^ 2 * (g r * ∫ (u : ↑S2), Lo i j f (r • ↑u) ∂σ) -/ ring
  --> this : ∀ᵐ (x : ℝ), x ∈ Set.Ioo 0 2 → H x = 0
  simpa [H] using Measure.eqOn_Ioo_of_ae_eq (g := fun _ => 0) volume ((ae_restrict_iff' measurableSet_Ioo).2 this) Hc.continuousOn continuousOn_const (x := 1) (by simp)

abbrev MP := MvPolynomial (Fin 3) ℝ
def ev (p : MP) (x : Space) : ℝ := MvPolynomial.eval (fun i => x i) p
section
open MvPolynomial (pderiv monomial C)
abbrev XX (i : Fin 3) : MP := MvPolynomial.X i
@[simp] theorem ev_add (p q) : ev (p + q) = fun x => ev p x + ev q x := by ext; simp [ev]
@[simp] theorem ev_sub (p q) : ev (p - q) = fun x => ev p x - ev q x := by ext; /-> x✝ : Space  ⊢ ev (p - q) x✝ = ev p x✝ - ev q x✝ -/ simp [ev]
@[simp] theorem ev_mul (p q) : ev (p * q) = fun x => ev p x * ev q x := by ext; simp [ev]
@[simp] theorem ev_C (c) : ev (C c) = fun _ => c := by ext; simp [ev]
@[simp] theorem ev_0 : ev 0 = fun _ => 0 := by ext; simp [ev]
@[simp] theorem ev_X (i) : ev (XX i) = fun x => x i := by ext; /-> x✝ : Space  ⊢ ev (XX i) x✝ = x✝.ofLp i -/ simp [ev]
@[simp] theorem ev_sum {ι} (s : Finset ι) (p : ι → MP) : ev (∑ i ∈ s, p i) = fun x => ∑ i ∈ s, ev (p i) x := by ext; simp [ev]
@[fun_prop] theorem ev_cd {n} (p) : ContDiff ℝ n (ev p) := by
  induction p using MvPolynomial.induction_on <;> simp only [ev_add, ev_mul, ev_C, ev_X] <;> fun_prop
@[fun_prop] theorem ev_d (p) : Differentiable ℝ (ev p) := Sm.df (ev_cd p)
@[fun_prop] theorem ev_c (p) : Continuous (ev p) := (ev_d p).continuous
theorem D_ev (k p) : D (e3 k) (ev p) = ev (pderiv k p) := by
  induction p using MvPolynomial.induction_on with
  --> c : ℝ  ⊢ D (e3 k) (ev (C c)) = ev ((pderiv k) (C c))
  | C c => simp
  --> p q : MvPolynomial (Fin 3) ℝ;  a : D (e3 k) (ev p) = ev ((pderiv k) p)
  --> b : D (e3 k) (ev q) = ev ((pderiv k) q)  ⊢ D (e3 k) (ev (p + q)) = ev ((pderiv k) (p + q))
  | add p q a b => simp [D_add (ev_d p) (ev_d q), a, b]
  | mul_X p i a =>
    --> p : MvPolynomial (Fin 3) ℝ;  i : Fin 3;  a : D (e3 k) (ev p) = ev ((pderiv k) p)
    --> ⊢ D (e3 k) (ev (p * MvPolynomial.X i)) = ev ((pderiv k) (p * MvPolynomial.X i))
    rw [ev_mul, D_mul (ev_d p) (ev_d _), a, ev_X, D_co]; ext x
    --> x : Space
    --> ⊢ ev ((pderiv k) p) x * (fun x => x.ofLp i) x + ev p x * (fun x => if i = k then 1 else 0) x = ev ((pderiv k) (p * MvPolynomial.X i)) x
    by_cases h : i = k <;> simp [h] <;> ring
theorem pcomm (i j) (p : MP) : pderiv i (pderiv j p) = pderiv j (pderiv i p) := …  -- left out, as it's much like another proof
theorem euler {p : MP} {n} (h : p.IsHomogeneous n) (x : Space) :
    x 0 * ev (pderiv 0 p) x + x 1 * ev (pderiv 1 p) x + x 2 * ev (pderiv 2 p) x = n * ev p x := by
  simpa [ev, Fin.sum_univ_three] using congrArg (ev · x) h.sum_X_mul_pderiv
theorem sdiv {f : Space → ℝ} (h : ContDiff ℝ 1 f) (i : Fin 3) :
    HI σ (fun u => D (e3 i) f u.1 - u.1 i * (2 * f u.1 + (u.1 0 * D (e3 0) f u.1 + u.1 1 * D (e3 1) f u.1 + u.1 2 * D (e3 2) f u.1))) 0 := by
  refine (HI.sum univ fun j _ => Lo_0 (f := fun x => x j * f x) (by fun_prop) j i).cg (fun u => ?_) (by simp)
  --> u : ↑S2  ⊢ ∑ i_1, Lo i_1 i (fun x => x.ofLp i_1 * f x) ↑u = …
  have (j : Fin 3) := D_mul (f := fun x : Space => x j) (by fun_prop) (h.differentiable (by simp))
  --> this : ∀ (j : Fin 3) (v : Space), (D v fun x => x.ofLp j * f x) = fun x => D v (fun x => x.ofLp j) x * f x + x.ofLp j * D v f x
  simp only [Lo, this, D_co, Fin.sum_univ_three]
  linear_combination (norm := skip) D (e3 i) f u.1 * usq u
  fin_cases i <;> simp <;> ring
def Av (p : MP) : ℝ := ∫ u, ev p u.1 ∂σ
theorem HI.ev (p) : HI σ (fun u => ev p u.1) (Av p) := HI.s _
theorem stein {p : MP} {n} (h : p.IsHomogeneous n) (i) : (n + 2) * Av (XX i * p) = Av (pderiv i p) := by
  rw [← zero_add (_ * Av _)]
  --> ⊢ 0 + (↑n + 2) * Av (XX i * p) = Av ((pderiv i) p)
  refine ((sdiv (ev_cd p) i).add ((HI.ev _).mul _)).eq (HI.ev _) fun u => ?_
  --> u : ↑S2
  --> ⊢ D (e3 i) (ev p) ↑u - (↑u).ofLp i * (2 * ev p ↑u + ((↑u).ofLp 0 * D (e3 0) (ev p) ↑u + (↑u).ofLp 1 * D (e3 1) (ev p) ↑u + (↑u).ofLp 2 * D (e3 2) (ev p) ↑u)) + (↑n + 2) * ev (XX i * p) ↑u = ev ((pderiv i) p) ↑u
  simp only [D_ev, euler h, ev_mul, ev_X]; /-> ⊢ ev ((pderiv i) p) ↑u - (↑u).ofLp i * (2 * ev p ↑u + ↑n * ev p ↑u) + (↑n + 2) * ((↑u).ofLp i * ev p ↑u) = ev ((pderiv i) p) ↑u -/ ring
def Lap (p : MP) : MP := ∑ i, pderiv i (pderiv i p)
def rd (f : Space → ℝ) (x : Space) := x 0 * D (e3 0) f x + x 1 * D (e3 1) f x + x 2 * D (e3 2) f x
def tg (f g : Space → ℝ) (x : Space) := ∑ k, D (e3 k) f x * D (e3 k) g x - rd f x * rd g x
theorem green {p : MP} {n} (h : p.IsHomogeneous n) {f : Space → ℝ} (c : ContDiff ℝ 1 f) :
    HI σ (fun u => tg (ev p) f u.1) (n * (n + 1) * ∫ u, ev p u.1 * f u.1 ∂σ - ∫ u, ev (Lap p) u.1 * f u.1 ∂σ) := by
  have := c.continuous
  --> this : Continuous f
  refine ((HI.sum univ fun i _ => sdiv ((ev_cd (pderiv i p)).mul c) i).add (((HI.s fun u => ev p u.1 * f u.1).mul (n * (n + 1))).sub (HI.s fun u => ev (Lap p) u.1 * f u.1))).cg (fun u => ?_) (by simp)
  --> u : ↑S2
  --> ⊢ ∑ i, (D (e3 i) (fun x => ev ((pderiv i) p) x * f x) ↑u - (↑u).ofLp i * (2 * (ev ((pderiv i) p) ↑u * f ↑u) + ((↑u).ofLp 0 * D (e3 0) (fun x => ev ((pderiv i) p) x * f x) ↑u + (↑u).ofLp 1 * D (e3 1) (fun x => ev ((pderiv i) p) x * f x) ↑u + (↑u).ofLp 2 * D (e3 2) (fun x => ev ((pderiv i) p) x * f x) ↑u))) + (↑n * (↑n + 1) * (ev p ↑u * f ↑u) - ev (Lap p) ↑u * f ↑u) = tg (ev p) f ↑u
  have E (i) := euler (h.pderiv (i := i)) u.1
  --> E : ∀ (i : Fin 3), (↑u).ofLp 0 * ev ((pderiv 0) ((pderiv i) p)) ↑u + (↑u).ofLp 1 * ev ((pderiv 1) ((pderiv i) p)) ↑u + (↑u).ofLp 2 * ev ((pderiv 2) ((pderiv i) p)) ↑u = ↑(n - 1) * ev ((pderiv i) p) ↑u
  have N : ((n - 1 : ℕ) : ℝ) * n = (n - 1) * n := by cases n <;> simp
  simp only [D_mul (ev_d _) (c.differentiable (by simp)), D_ev, tg, rd, Lap, Fin.sum_univ_three, ev_add]
  linear_combination -f u.1 * (u.1 0 * E 0 + u.1 1 * E 1 + u.1 2 * E 2 + (2 + ((n - 1 : ℕ) : ℝ)) * euler h u.1 + ev p u.1 * N)
def mo (a b c : ℕ) : MP := XX 0 ^ a * XX 1 ^ b * XX 2 ^ c
theorem ev_mo (a b c x) : ev (mo a b c) x = x 0 ^ a * x 1 ^ b * x 2 ^ c := by simp [ev, mo]
theorem mo_h (a b c) : (mo a b c).IsHomogeneous (a + b + c) :=
  ((MvPolynomial.isHomogeneous_X_pow _ _).mul (MvPolynomial.isHomogeneous_X_pow _ _)).mul (MvPolynomial.isHomogeneous_X_pow _ _)
theorem mo_d0 (a b c) : pderiv 0 (mo a b c) = C (a : ℝ) * mo (a - 1) b c := by simp [mo]; /-> ⊢ XX 2 ^ c * (XX 1 ^ b * (↑a * XX 0 ^ (a - 1))) = ↑a * (XX 0 ^ (a - 1) * XX 1 ^ b * XX 2 ^ c) -/ ring
theorem mo_d1 (a b c) : pderiv 1 (mo a b c) = C (b : ℝ) * mo a (b - 1) c := by simp [mo]; /-> ⊢ XX 2 ^ c * (XX 0 ^ a * (↑b * XX 1 ^ (b - 1))) = ↑b * (XX 0 ^ a * XX 1 ^ (b - 1) * XX 2 ^ c) -/ ring
theorem mo_d2 (a b c) : pderiv 2 (mo a b c) = C (c : ℝ) * mo a b (c - 1) := by simp [mo]; /-> ⊢ XX 0 ^ a * XX 1 ^ b * (↑c * XX 2 ^ (c - 1)) = ↑c * (XX 0 ^ a * XX 1 ^ b * XX 2 ^ (c - 1)) -/ ring
theorem mo_L (a b c) : Lap (mo a b c) = C ((a * (a - 1) : ℕ) : ℝ) * mo (a - 2) b c + C ((b * (b - 1) : ℕ) : ℝ) * mo a (b - 2) c + C ((c * (c - 1) : ℕ) : ℝ) * mo a b (c - 2) := by
  simp only [Lap, Fin.sum_univ_three, mo_d0, mo_d1, mo_d2, MvPolynomial.pderiv_C_mul, Nat.sub_sub, Nat.cast_mul, MvPolynomial.C_mul, mul_assoc]
theorem df_s (n : ℕ) : df (n + 1) = n * df (n - 1) := by rw [df]; cases n <;> simp
theorem dg_p (n) : 0 < dg n := by
  induction n using Nat.strong_induction_on with | _ n ih =>
  rw [dg]; split_ifs
  · simp
  · exact mul_pos (by positivity) (ih _ (by omega))
theorem Av_mo (a b c) : Av (mo a b c) = df a * df b * df c / dg (a + b + c) := by
  have AC (c p) : Av (C c * p) = c * Av p := by simp [Av, integral_const_mul]
  have K (n k m : ℕ) (x y z : ℝ) (h : (n + 2) * x = k * y) (e : y = z * df (k - 1) / dg m) (hm : k ≠ 0 → n = m + 1) : x = z * df (k + 1) / dg (n + 1) := by
    rw [df_s]; apply mul_left_cancel₀ (a := (n + 2 : ℝ)) (by positivity); rw [h]
    --> ⊢ ↑k * y = (↑n + 2) * (z * (↑k * df (k - 1)) / dg (n + 1))
    by_cases k0 : k = 0
    --> k0 : k = 0
    · simp [k0]
    --> k0 : ¬k = 0
    rw [hm k0, dg, if_neg (by omega), e]; have := dg_p m; simp; field_simp; /-> this : 0 < dg m  ⊢ z * df (k - 1) * (↑m + 1 + 1 + 1) = z * df (k - 1) * (↑m + 1 + 2) -/ ring
  induction' h : a + b + c using Nat.strong_induction_on with n ih generalizing a b c
  --> n : ℕ;  ih : ∀ m < n, ∀ (a b c : ℕ), a + b + c = m → Av (mo a b c) = df a * df b * df c / dg m
  --> h : a + b + c = n  ⊢ Av (mo a b c) = df a * df b * df c / dg n
  subst h
  --> ih : ∀ m < a + b + c, ∀ (a b c : ℕ), a + b + c = m → Av (mo a b c) = df a * df b * df c / dg m
  --> ⊢ Av (mo a b c) = df a * df b * df c / dg (a + b + c)
  rcases a with _ | a
  --> ih : ∀ m < 0 + b + c, ∀ (a b c : ℕ), a + b + c = m → Av (mo a b c) = df a * df b * df c / dg m
  --> ⊢ Av (mo 0 b c) = df 0 * df b * df c / dg (0 + b + c)
  rcases b with _ | b
  --> ih : ∀ m < 0 + 0 + c, ∀ (a b c : ℕ), a + b + c = m → Av (mo a b c) = df a * df b * df c / dg m
  --> ⊢ Av (mo 0 0 c) = df 0 * df 0 * df c / dg (0 + 0 + c)
  rcases c with _ | c
  --> ih : ∀ m < 0 + 0 + 0, ∀ (a b c : ℕ), a + b + c = m → Av (mo a b c) = df a * df b * df c / dg m
  --> ⊢ Av (mo 0 0 0) = df 0 * df 0 * df 0 / dg (0 + 0 + 0)
  · rw [df, dg]; /-> ⊢ Av (mo 0 0 0) = (((if 0 = 0 then 1 else if 0 = 1 then 0 else ↑(0 - 1) * df (0 - 2)) * if 0 = 0 then 1 else if 0 = 1 then 0 else ↑(0 - 1) * df (0 - 2)) * if 0 = 0 then 1 else if 0 = 1 then 0 else ↑(0 - 1) * df (0 - 2)) / if 0 + 0 + 0 < 2 then 1 else ↑(0 + 0 + 0 + 1) * dg (0 + 0 + 0 - 2) -/ simp [Av, ev_mo]
  --> ih : ∀ m < 0 + 0 + (c + 1), ∀ (a b c : ℕ), a + b + c = m → Av (mo a b c) = df a * df b * df c / dg m
  --> ⊢ Av (mo 0 0 (c + 1)) = df 0 * df 0 * df (c + 1) / dg (0 + 0 + (c + 1))
  · have := stein (mo_h 0 0 c) 2; rw [mo_d2, AC] at this
    --> this : (↑(0 + 0 + c) + 2) * Av (XX 2 * mo 0 0 c) = ↑c * Av (mo 0 0 (c - 1))
    convert K _ _ (0 + 0 + (c - 1)) _ _ (df 0 * df 0) this (by rw [ih _ (by omega) _ _ _ rfl]) (by omega) using 2 <;> (try unfold mo) <;> ring_nf
  --> ih : ∀ m < 0 + (b + 1) + c, ∀ (a b c : ℕ), a + b + c = m → Av (mo a b c) = df a * df b * df c / dg m
  --> ⊢ Av (mo 0 (b + 1) c) = df 0 * df (b + 1) * df c / dg (0 + (b + 1) + c)
  · have := stein (mo_h 0 b c) 1; rw [mo_d1, AC] at this
    --> this : (↑(0 + b + c) + 2) * Av (XX 1 * mo 0 b c) = ↑b * Av (mo 0 (b - 1) c)
    convert K _ _ (0 + (b - 1) + c) _ _ (df 0 * df c) this (by rw [ih _ (by omega) _ _ _ rfl]; ring) (by omega) using 2 <;> (try unfold mo) <;> ring_nf
  --> ih : ∀ m < a + 1 + b + c, ∀ (a b c : ℕ), a + b + c = m → Av (mo a b c) = df a * df b * df c / dg m
  --> ⊢ Av (mo (a + 1) b c) = df (a + 1) * df b * df c / dg (a + 1 + b + c)
  · have := stein (mo_h a b c) 0; rw [mo_d0, AC] at this
    --> this : (↑(a + b + c) + 2) * Av (XX 0 * mo a b c) = ↑a * Av (mo (a - 1) b c)
    convert K _ _ (a - 1 + b + c) _ _ (df b * df c) this (by rw [ih _ (by omega) _ _ _ rfl]; ring) (by omega) using 2 <;> (try unfold mo) <;> ring_nf
def dt (v u : S2) : ℝ := v.1 0 * u.1 0 + v.1 1 * u.1 1 + v.1 2 * u.1 2
@[fun_prop] theorem dt_c (v) : Continuous (dt v) := by unfold dt; fun_prop
theorem ka_0 (l) : ka 0 l = if l = 0 then 1 else 0 := by rw [ka]; /-> ⊢ (if 0 = 0 then ↑(if l = 0 then 1 else 0) else ((if 0 = 1 then 0 else ↑(0 - 1) * ka (0 - 2) l) + ↑l * ka (0 - 1) (l - 1)) / ↑(0 + l + 1)) = if l = 0 then 1 else 0 -/ simp
theorem ka_s (m l : ℕ) : (m + l + 2) * ka (m + 1) l = m * ka (m - 1) l + l * ka m (l - 1) := by
  rw [ka]; /-> ⊢ ((↑m + ↑l + 2) * if m + 1 = 0 then ↑(if l = 0 then 1 else 0) else ((if m + 1 = 1 then 0 else ↑(m + 1 - 1) * ka (m + 1 - 2) l) + ↑l * ka (m + 1 - 1) (l - 1)) / ↑(m + 1 + l + 1)) = … -/ cases m <;> simp <;> field_simp <;> ring
theorem fh0 (v : S2) (m l : ℕ) (p : MP) (h : p.IsHomogeneous l) (z : Lap p = 0) :
    HI σ (fun u => dt v u ^ m * ev p u.1) (ka m l * ev p v.1) := by
  induction m using Nat.strong_induction_on generalizing l p with | _ m ih =>
  --> ih : ∀ m_1 < m, ∀ (l : ℕ) (p : MP), MvPolynomial.IsHomogeneous p l → Lap p = 0 → HI σ (fun u => dt v u ^ m_1 * ev p ↑u) (ka m_1 l * ev p ↑v)
  rcases m with _ | m
  --> ih : ∀ m < 0, ∀ (l : ℕ) (p : MP), MvPolynomial.IsHomogeneous p l → Lap p = 0 → HI σ (fun u => dt v u ^ m * ev p ↑u) (ka m l * ev p ↑v)
  --> ⊢ HI σ (fun u => dt v u ^ 0 * ev p ↑u) (ka 0 l * ev p ↑v)
  · simp only [ka_0, pow_zero, one_mul]
    --> ⊢ HI σ (fun u => ev p ↑u) ((if l = 0 then 1 else 0) * ev p ↑v)
    split_ifs with l0
    --> l0 : l = 0  ⊢ HI σ (fun u => ev p ↑u) (1 * ev p ↑v)
    · subst l0; rw [MvPolynomial.totalDegree_eq_zero_iff_eq_C.1 (Nat.le_zero.1 h.totalDegree_le)]; /-> h : MvPolynomial.IsHomogeneous p 0  ⊢ HI σ (fun u => ev (C (MvPolynomial.coeff 0 p)) ↑u) (1 * ev (C (MvPolynomial.coeff 0 p)) ↑v) -/ simpa using HI.sc _
    --> l0 : ¬l = 0  ⊢ HI σ (fun u => ev p ↑u) (0 * ev p ↑v)
    · have := (green h (contDiff_const (c := 1))).2
      --> this : ∫ (x : ↑S2), (fun u => tg (ev p) (fun x => 1) ↑u) x ∂σ = ↑l * (↑l + 1) * ∫ (u : ↑S2), ev p ↑u * 1 ∂σ - ∫ (u : ↑S2), ev (Lap p) ↑u * 1 ∂σ
      simp [tg, rd, z, l0, Nat.cast_add_one_ne_zero] at this
      --> this : ∫ (u : ↑S2), ev p ↑u ∂σ = 0
      exact ⟨(HI.ev p).1, by simpa⟩
  --> ih : ∀ m_1 < m + 1, …  ⊢ HI σ (fun u => dt v u ^ (m + 1) * ev p ↑u) (ka (m + 1) l * ev p ↑v)
  let q : MP := ∑ i, C (v.1 i) * XX i
  have qh : q.IsHomogeneous 1 := .sum _ _ _ fun i _ => MvPolynomial.isHomogeneous_C_mul_X _ _
  have qd (i) : pderiv i q = C (v.1 i) := by fin_cases i <;> simp [q, Fin.sum_univ_three]
  have qe (u : S2) : MvPolynomial.eval (fun i => u.1 i) q = dt v u := by simp [q, dt, Fin.sum_univ_three]
  have A (i) : Av (pderiv i (q ^ m * p)) = m * v.1 i * (ka (m - 1) l * ev p v.1) + ka m (l - 1) * ev (pderiv i p) v.1 :=
    (HI.ev _).eq (((ih _ (by omega) l p h z).mul _).add (ih m (by omega) _ _ h.pderiv (by
      --> i : Fin 3  ⊢ Lap ((pderiv i) p) = 0
      simpa [Lap, pcomm i] using congrArg (pderiv i) z))) fun u => by simp [ev, qd, qe]; /-> i : Fin 3;  u : ↑S2  ⊢ dt v u ^ m * (MvPolynomial.eval fun i => (↑u).ofLp i) ((pderiv i) p) + (MvPolynomial.eval fun i => (↑u).ofLp i) p * (↑m * (dt v u ^ (m - 1) * (↑v).ofLp i)) = ↑m * (↑v).ofLp i * (dt v u ^ (m - 1) * (MvPolynomial.eval fun i => (↑u).ofLp i) p) + dt v u ^ m * (MvPolynomial.eval fun i => (↑u).ofLp i) ((pderiv i) p) -/ ring
  have B (i) := (stein ((qh.pow m).mul h) i).trans (A i)
  --> B : ∀ (i : Fin 3), (↑(1 * m + l) + 2) * Av (XX i * (q ^ m * p)) = ↑m * (↑v).ofLp i * (ka (m - 1) l * ev p ↑v) + ka m (l - 1) * ev ((pderiv i) p) ↑v
  refine (HI.sum univ fun i _ => (HI.ev (XX i * (q ^ m * p))).mul (v.1 i)).cg (fun u => ?_) ?_
  --> u : ↑S2  ⊢ ∑ i, (↑v).ofLp i * ev (XX i * (q ^ m * p)) ↑u = dt v u ^ (m + 1) * ev p ↑u
  · simp [ev, qe, Fin.sum_univ_three, pow_succ]; generalize dt v u ^ m = y; unfold dt; /-> y : ℝ  ⊢ (↑v).ofLp 0 * ((↑u).ofLp 0 * (y * (MvPolynomial.eval fun i => (↑u).ofLp i) p)) + (↑v).ofLp 1 * ((↑u).ofLp 1 * (y * (MvPolynomial.eval fun i => (↑u).ofLp i) p)) + (↑v).ofLp 2 * ((↑u).ofLp 2 * (y * (MvPolynomial.eval fun i => (↑u).ofLp i) p)) = y * ((↑v).ofLp 0 * (↑u).ofLp 0 + (↑v).ofLp 1 * (↑u).ofLp 1 + (↑v).ofLp 2 * (↑u).ofLp 2) * (MvPolynomial.eval fun i => (↑u).ofLp i) p -/ ring
  --> ⊢ ∑ i, (↑v).ofLp i * Av (XX i * (q ^ m * p)) = ka (m + 1) l * ev p ↑v
  · apply mul_left_cancel₀ (a := (m + l + 2 : ℝ)) (by positivity)
    --> ⊢ (↑m + ↑l + 2) * ∑ i, (↑v).ofLp i * Av (XX i * (q ^ m * p)) = (↑m + ↑l + 2) * (ka (m + 1) l * ev p ↑v)
    push_cast at B; rw [Fin.sum_univ_three]
    --> B : ∀ (i : Fin 3), (1 * ↑m + ↑l + 2) * Av (XX i * (q ^ m * p)) = …
    --> ⊢ (↑m + ↑l + 2) * ((↑v).ofLp 0 * Av (XX 0 * (q ^ m * p)) + (↑v).ofLp 1 * Av (XX 1 * (q ^ m * p)) + (↑v).ofLp 2 * Av (XX 2 * (q ^ m * p))) = …
    linear_combination v.1 0 * B 0 + v.1 1 * B 1 + v.1 2 * B 2 - ev p v.1 * ka_s m l + ka m (l - 1) * euler h v.1 + m * ka (m - 1) l * ev p v.1 * usq v

def aS : LinearMap.BilinForm ℝ (C1 Space) := mkB σ (fun f g u => tg f.1 g.1 u.1) (fun f g => (HI.s _ (by unfold tg rd; fun_prop)).1)
  (by intros; simp only [tg, mul_comm]) (by intros; simp [tg, rd, C1.add, Fin.sum_univ_three]; ring) (by intros; simp [tg, rd, C1.smul, Fin.sum_univ_three]; /-> c✝ : ℝ;  f✝ g✝ : ↥(C1 Space);  x✝ : ↑S2  ⊢ (long) -/ ring)
def bS : LinearMap.BilinForm ℝ (C1 Space) := mkB σ (fun f g u => f.1 u.1 * g.1 u.1) (fun f g => (HI.s _).1)
  (by intros; ring) (by intros; simp; ring) (by intros; simp; /-> c✝ : ℝ;  f✝ g✝ : ↥(C1 Space);  x✝ : ↑S2  ⊢ c✝ * ↑f✝ ↑x✝ * ↑g✝ ↑x✝ = c✝ * (↑f✝ ↑x✝ * ↑g✝ ↑x✝) -/ ring)
theorem aS_s (f g) : aS f g = aS g f := ic fun _ => by simp only [tg, mul_comm]
theorem bS_s (f g) : bS f g = bS g f := ic fun _ => mul_comm _ _
theorem bS_h (f g) : HI σ (fun u => f.1 u.1 * g.1 u.1) (bS f g) := HI.s _
def cp (p : MP) : C1 Space := ⟨ev p, ev_cd (n := 1) p⟩
theorem poinc (f : C1 Space) (o : ∀ a b c, a + b + c < 6 → bS (cp (mo a b c)) f = 0) : 42 * bS f f ≤ aS f f := by
  refine le_trans (by norm_num) (spec aS bS aS_s (fun f => integral_nonneg fun u => ?_) bS_s (fun f => integral_nonneg fun u => mul_self_nonneg _)
    (fun j : ℕ × ℕ × ℕ => cp (mo j.1 j.2.1 j.2.2)) (fun j => j.1 + j.2.1 + j.2.2) (fun n => (Set.finite_Iic (n, n, n)).subset ?_)
    (fun n => n * (n + 1)) (fun a b h => by dsimp; gcongr) (fun n => by positivity) ?_ 6 f (fun j => o _ _ _) ?_)
  --> o : ∀ (a b c : ℕ), a + b + c < 6 → (bS (cp (mo a b c))) f✝ = 0;  u : ↑S2
  --> ⊢ 0 u ≤ (fun f g u => tg ↑f ↑g ↑u) f f u
  · have := sum_mul_sq_le_sq_mul_sq univ (fun k => u.1 k) (fun k => D (e3 k) f.1 u.1)
    --> this : (∑ i, (↑u).ofLp i * D (e3 i) ↑f ↑u) ^ 2 ≤ (∑ i, (↑u).ofLp i ^ 2) * ∑ i, D (e3 i) ↑f ↑u ^ 2
    simp only [Fin.sum_univ_three, usq, tg, rd, Pi.zero_apply] at this ⊢; linarith
  --> n : ℕ  ⊢ {j | j.1 + j.2.1 + j.2.2 < n} ⊆ Set.Iic (n, n, n)
  · rintro ⟨a, b, c⟩ h; simp at h ⊢; /-> a b c : ℕ;  h : a + b + c < n  ⊢ a ≤ n ∧ b ≤ n ∧ c ≤ n -/ omega
  --> ⊢ ∀ (j : ℕ × ℕ × ℕ) (η : ↥(C1 Space)), (∀ (i : ℕ × ℕ × ℕ), i.1 + i.2.1 + i.2.2 < j.1 + j.2.1 + j.2.2 → (bS (cp (mo i.1 i.2.1 i.2.2))) η = 0) → (aS (cp (mo j.1 j.2.1 j.2.2))) η = ↑(j.1 + j.2.1 + j.2.2) * (↑(j.1 + j.2.1 + j.2.2) + 1) * (bS (cp (mo j.1 j.2.1 j.2.2))) η
  · rintro ⟨a, b, c⟩ g h
    --> a b c : ℕ;  g : ↥(C1 Space)
    --> h : ∀ (i : ℕ × ℕ × ℕ), i.1 + i.2.1 + i.2.2 < (a, b, c).1 + (a, b, c).2.1 + (a, b, c).2.2 → (bS (cp (mo i.1 i.2.1 i.2.2))) g = 0
    --> ⊢ (aS (cp (mo (a, b, c).1 (a, b, c).2.1 (a, b, c).2.2))) g = ↑((a, b, c).1 + (a, b, c).2.1 + (a, b, c).2.2) * (↑((a, b, c).1 + (a, b, c).2.1 + (a, b, c).2.2) + 1) * (bS (cp (mo (a, b, c).1 (a, b, c).2.1 (a, b, c).2.2))) g
    refine (green (mo_h a b c) g.2).2.trans (sub_eq_self.2 ?_)
    --> ⊢ ∫ (u : ↑S2), ev (Lap (mo a b c)) ↑u * ↑g ↑u ∂σ = 0
    have K (n x y z : ℕ) (k : 0 < n → x + y + z < a + b + c) : HI σ (fun u => ((n * (n - 1) : ℕ) : ℝ) * (ev (mo x y z) u.1 * g.1 u.1)) 0 :=
      ((bS_h (cp (mo x y z)) g).mul _).cg (fun _ => rfl) (by rcases n with _ | n; simp; rw [h (x, y, z) (k (by omega))]; /-> x y z n : ℕ;  k : 0 < n + 1 → x + y + z < a + b + c  ⊢ ↑((n + 1) * (n + 1 - 1)) * 0 = 0 -/ simp)
    exact ((((K a (a - 2) b c (by omega)).add (K b a (b - 2) c (by omega))).add (K c a b (c - 2) (by omega))).cg
      (fun u => by simp only [mo_L, ev_add, ev_mul, ev_C]; ring) (by simp)).2
  --> ⊢ ∀ ε > 0, ∃ ξ ∈ Submodule.span ℝ (Set.range fun j => cp (mo j.1 j.2.1 j.2.2)), (bS (f - ξ)) (f - ξ) ≤ ε
  · intro ε he
    --> ε : ℝ;  he : ε > 0
    let A : MP →ₐ[ℝ] C(S2, ℝ) := MvPolynomial.aeval fun i => ⟨fun u => u.1 i, by fun_prop⟩
    have Ae (p u) : A p u = ev p u.1 := by
      induction p using MvPolynomial.induction_on <;> simp_all [A]
    obtain ⟨⟨_, p, rfl⟩, h⟩ := ContinuousMap.exists_mem_subalgebra_near_continuous_of_separatesPoints A.range (fun u v h => by
      --> u v : ↑S2;  h : u ≠ v  ⊢ ∃ f ∈ (fun f => ⇑f) '' ↑A.range, f u ≠ f v
      obtain ⟨i, h⟩ : ∃ i, u.1 i ≠ v.1 i := by contrapose! h; ext i; /-> h : ∀ (i : Fin 3), (↑u).ofLp i = (↑v).ofLp i;  i : Fin 3  ⊢ (↑u).ofLp i = (↑v).ofLp i -/ exact h i
      exact ⟨_, ⟨A (XX i), ⟨_, rfl⟩, rfl⟩, by simpa [Ae]⟩) (fun u => f.1 u.1) (by fun_prop) √ε (by positivity)
    --> p : MP;  h : ∀ (x : ↑S2), ‖↑⟨A.toRingHom p, ⋯⟩ x - ↑f ↑x‖ < √ε
    refine ⟨cp p, ?_, (bS_h _ _).le (HI.sc ε) fun u => ?_⟩
    --> ⊢ cp p ∈ Submodule.span ℝ (Set.range fun j => cp (mo j.1 j.2.1 j.2.2))
    · clear h; induction p using MvPolynomial.induction_on' with
      | monomial d c =>
        --> d : Fin 3 →₀ ℕ;  c : ℝ
        --> ⊢ cp ((monomial d) c) ∈ Submodule.span ℝ (Set.range fun j => cp (mo j.1 j.2.1 j.2.2))
        have : cp (monomial d c) = c • cp (mo (d 0) (d 1) (d 2)) := by
          ext x; simp [cp, ev_mo]; /-> x : Space  ⊢ ev ((monomial d) c) x = c * (x.ofLp 0 ^ d 0 * x.ofLp 1 ^ d 1 * x.ofLp 2 ^ d 2) -/ simp [ev, MvPolynomial.eval_monomial, Fin.prod_univ_three]
        rw [this]; /-> ⊢ c • cp (mo (d 0) (d 1) (d 2)) ∈ Submodule.span ℝ (Set.range fun j => cp (mo j.1 j.2.1 j.2.2)) -/ exact Submodule.smul_mem _ _ (Submodule.subset_span ⟨(d 0, d 1, d 2), rfl⟩)
      --> p q : MvPolynomial (Fin 3) ℝ
      --> a : cp p ∈ Submodule.span ℝ (Set.range fun j => cp (mo j.1 j.2.1 j.2.2))
      --> b : cp q ∈ Submodule.span ℝ (Set.range fun j => cp (mo j.1 j.2.1 j.2.2))
      --> ⊢ cp (p + q) ∈ Submodule.span ℝ (Set.range fun j => cp (mo j.1 j.2.1 j.2.2))
      | add p q a b => rw [show cp (p + q) = cp p + cp q from Subtype.ext (ev_add p q)]; /-> ⊢ cp p + cp q ∈ Submodule.span ℝ (Set.range fun j => cp (mo j.1 j.2.1 j.2.2)) -/ exact add_mem a b
    --> u : ↑S2  ⊢ ↑(f - cp p) ↑u * ↑(f - cp p) ↑u ≤ ε
    · have := (Real.lt_sqrt (norm_nonneg _)).1 (h u)
      --> this : ‖↑⟨A.toRingHom p, ⋯⟩ u - ↑f ↑u‖ ^ 2 < ε
      simp [Ae, cp] at this ⊢; /-> this : (ev p ↑u - ↑f ↑u) ^ 2 < ε  ⊢ (↑f ↑u - ev p ↑u) * (↑f ↑u - ev p ↑u) ≤ ε -/ linarith

def YP (a : ℕ) : MP := ∑ t ∈ range (nt a), C (yn a * yc a t) * mo (ex a t 0) (ex a t 1) (ex a t 2)
def Y (a : ℕ) : Space → ℝ := ev (YP a)
@[fun_prop] theorem Y_c (a) : Continuous (Y a) := ev_c _
theorem Y_e (a x) : Y a x = ∑ t ∈ range (nt a), yn a * yc a t * (x 0 ^ ex a t 0 * x 1 ^ ex a t 1 * x 2 ^ ex a t 2) := by
  simp only [Y, YP, ev_sum, ev_mul, ev_C, ev_mo]
theorem BIG_p : 0 < BIG := by unfold BIG; /-> ⊢ 0 < ↑(Nat.factorial 32) ^ 3 -/ positivity
theorem mom_h (a b c) : HI σ (fun u => ev (mo a b c) u.1) (mom a b c / BIG) :=
  (HI.ev _).cg (fun _ => rfl) (by have := BIG_p; rw [Av_mo, mom]; /-> this : 0 < BIG  ⊢ df a * df b * df c / dg (a + b + c) = BIG * df a * df b * df c / dg (a + b + c) / BIG -/ field_simp)
theorem YM_h (g a b c) : HI σ (fun u => ev (mo a b c) u.1 * Y g u.1) (yn g * YM g a b c / BIG) :=
  (HI.rs (nt g) fun t _ => (mom_h (ex g t 0 + a) (ex g t 1 + b) (ex g t 2 + c)).mul (yn g * yc g t)).cg
    (fun u => by simp only [Y_e, ev_mo]; sr) (by unfold YM; /-> ⊢ ∑ i ∈ range (nt g), yn g * yc g i * (mom (ex g i 0 + a) (ex g i 1 + b) (ex g i 2 + c) / BIG) = (yn g * ∑ t ∈ range (nt g), yc g t * mom (ex g t 0 + a) (ex g t 1 + b) (ex g t 2 + c)) / BIG -/ sr)
theorem Ga_h (a b g) : HI σ (fun u => Y a u.1 * Y b u.1 * Y g u.1) (Ga a b g) :=
  (HI.rs (nt a) fun s _ => HI.rs (nt b) fun t _ => (YM_h g (ex a s 0 + ex b t 0) (ex a s 1 + ex b t 1) (ex a s 2 + ex b t 2)).mul (yn a * yc a s * yn b * yc b t)).cg
    (fun u => by rw [Y_e a, Y_e b, sum_mul_sum]; simp only [ev_mo]; sr) (by rw [Ga, rn_eq, GaE]; /-> ⊢ ∑ i ∈ range (nt a), ∑ i_1 ∈ range (nt b), yn a * yc a i * yn b * yc b i_1 * (yn g * YM g (ex a i 0 + ex b i_1 0) (ex a i 1 + ex b i_1 1) (ex a i 2 + ex b i_1 2) / BIG) = yn a * yn b * yn g / BIG * ∑ s ∈ range (nt a), ∑ t ∈ range (nt b), yc a s * yc b t * YM g (ex a s 0 + ex b t 0) (ex a s 1 + ex b t 1) (ex a s 2 + ex b t 2) -/ sr)
theorem shells (n : ℕ) (f : ℕ → ℝ) : ∑ a ∈ range (n * n), f a = ∑ l ∈ range n, ∑ m ∈ range (2 * l + 1), f (l * l + m) := …  -- left out, as it's much like another proof
theorem sh_lt {l m n : ℕ} (h : l < n) (k : m < 2 * l + 1) : l * l + m < n * n := by nlinarith
variable [Fact Facts]
theorem lof_lt {a} (n : ℕ) (h : a < n * n) (k : n ≤ 11 := by omega) : lof a < n := by
  have A := Nat.sqrt_lt.2 h
  --> A : a.sqrt < n
  have B := Nat.sqrt_le a; have C := Nat.sqrt_le_add a
  --> B : a.sqrt * a.sqrt ≤ a;  C : a ≤ a.sqrt * a.sqrt + a.sqrt + a.sqrt
  have := F_lof a.sqrt (by omega) (a - a.sqrt * a.sqrt) (by omega)
  --> this : lof (a.sqrt * a.sqrt + (a - a.sqrt * a.sqrt)) = a.sqrt
  rw [Nat.add_sub_cancel' B] at this; /-> this : lof a = a.sqrt -/ omega
theorem yn_sq {a} (h : a < 121) : yn a ^ 2 = BIG / YY a a := Real.sq_sqrt (div_pos BIG_p (F_YY a h).1).le
theorem Y_o {a b} (h : a < 121) (k : b < 121) : HI σ (fun u => Y a u.1 * Y b u.1) (if a = b then 1 else 0) := by
  refine (HI.rs (nt b) fun t _ => (YM_h a (ex b t 0) (ex b t 1) (ex b t 2)).mul (yn b * yc b t)).cg (fun u => by simp only [Y_e b, ev_mo]; sr) ?_
  --> ⊢ ∑ i ∈ range (nt b), yn b * yc b i * (yn a * YM a (ex b i 0) (ex b i 1) (ex b i 2) / BIG) = if a = b then 1 else 0
  trans yn a * yn b * YY a b / BIG
  --> ⊢ … = yn a * yn b * YY a b / BIG
  · unfold YY; /-> ⊢ … = (yn a * yn b * ∑ t ∈ range (nt b), yc b t * YM a (ex b t 0) (ex b t 1) (ex b t 2)) / BIG -/ sr
  --> ⊢ yn a * yn b * YY a b / BIG = if a = b then 1 else 0
  split_ifs with e
  --> e : a = b  ⊢ yn a * yn b * YY a b / BIG = 1
  · have := BIG_p; have := (F_YY a h).1; rw [← e, ← sq, yn_sq h]; /-> this✝ : 0 < BIG;  this : 0 < YY a a  ⊢ BIG / YY a a * YY a a / BIG = 1 -/ field_simp
  --> e : ¬a = b  ⊢ yn a * yn b * YY a b / BIG = 0
  · simp [((F_YY a h).2 b k).resolve_left e]
theorem YP_h {a} (h : a < 121) : (YP a).IsHomogeneous (lof a) :=
  .sum _ _ _ fun t ht => (F_ex a h t (mem_range.1 ht)).1 ▸ (mo_h _ _ _).C_mul _
theorem YP_L {g} (h : g < 121) : Lap (YP g) = 0 := by
  have e : Lap (YP g) = ∑ t ∈ range (nt g), C (yn g * yc g t) * Lap (mo (ex g t 0) (ex g t 1) (ex g t 2)) := by
    simp only [Lap, YP, map_sum, MvPolynomial.pderiv_C_mul, mul_sum]; /-> ⊢ ∑ x, ∑ x_1 ∈ range (nt g), C (yn g * yc g x_1) * (pderiv x) ((pderiv x) (mo (ex g x_1 0) (ex g x_1 1) (ex g x_1 2))) = ∑ t ∈ range (nt g), ∑ i, C (yn g * yc g t) * (pderiv i) ((pderiv i) …) -/ exact sum_comm
  have := rz fun a ha => rz fun b hb => rz fun c hc => (mul_eq_zero_of_left (show C _ = (0 : MP) by rw [F_harm g h a ha b hb c hc, map_zero]) (C (yn g) * mo a b c) : C (∑ t ∈ range (nt g), ∑ i ∈ range 3, if ex g t 0 - (if i = 0 then 2 else 0) = a ∧ ex g t 1 - (if i = 1 then 2 else 0) = b ∧ ex g t 2 - (if i = 2 then 2 else 0) = c then yc g t * ((ex g t i * (ex g t i - 1) : ℕ) : ℝ) else 0) * _ = _)
  --> this : ∑ i ∈ range 11, ∑ i_1 ∈ range 11, ∑ i_2 ∈ range 11, C (∑ t ∈ range (nt g), ∑ i_3 ∈ range 3, if (ex g t 0 - if i_3 = 0 then 2 else 0) = i ∧ (ex g t 1 - if i_3 = 1 then 2 else 0) = i_1 ∧ (ex g t 2 - if i_3 = 2 then 2 else 0) = i_2 then yc g t * ↑(ex g t i_3 * (ex g t i_3 - 1)) else 0) * (C (yn g) * mo i i_1 i_2) = 0
  rw [e, ← this]
  --> ⊢ ∑ t ∈ range (nt g), C (yn g * yc g t) * Lap (mo (ex g t 0) (ex g t 1) (ex g t 2)) = ∑ i ∈ range 11, ∑ i_1 ∈ range 11, ∑ i_2 ∈ range 11, C (∑ t ∈ range (nt g), ∑ i_3 ∈ range 3, if (ex g t 0 - if i_3 = 0 then 2 else 0) = i ∧ (ex g t 1 - if i_3 = 1 then 2 else 0) = i_1 ∧ (ex g t 2 - if i_3 = 2 then 2 else 0) = i_2 then yc g t * ↑(ex g t i_3 * (ex g t i_3 - 1)) else 0) * (C (yn g) * mo i i_1 i_2)
  simp only [map_sum, sum_mul, sum_comm (s := range 11) (t := range (nt g)), sum_comm (s := range 11) (t := range 3)]
  --> ⊢ … = ∑ x ∈ range (nt g), ∑ y ∈ range 3, ∑ x_1 ∈ range 11, ∑ x_2 ∈ range 11, ∑ x_3 ∈ range 11, C (if (ex g x 0 - if y = 0 then 2 else 0) = x_1 ∧ (ex g x 1 - if y = 1 then 2 else 0) = x_2 ∧ (ex g x 2 - if y = 2 then 2 else 0) = x_3 then yc g x * ↑(ex g x y * (ex g x y - 1)) else 0) * (C (yn g) * mo x_1 x_2 x_3)
  refine rc fun t ht => ?_
  --> t : ℕ;  ht : t < nt g
  --> ⊢ … = ∑ y ∈ range 3, ∑ x ∈ range 11, ∑ x_1 ∈ range 11, ∑ x_2 ∈ range 11, C (if (ex g t 0 - if y = 0 then 2 else 0) = x ∧ (ex g t 1 - if y = 1 then 2 else 0) = x_1 ∧ (ex g t 2 - if y = 2 then 2 else 0) = x_2 then yc g t * ↑(ex g t y * (ex g t y - 1)) else 0) * (C (yn g) * mo x x_1 x_2)
  have A := (F_ex g h t ht).1; have B := lof_lt 11 h
  --> A : ex g t 0 + ex g t 1 + ex g t 2 = lof g;  B : lof g < 11
  have K (k) : ex g t 0 - k < 11 ∧ ex g t 1 - k < 11 ∧ ex g t 2 - k < 11 := by omega
  simp only [ite_and, apply_ite C, map_zero, ite_mul, zero_mul, sum_ite_irrel, sum_const_zero, sum_ite_eq, mem_range, K, if_true]
  --> ⊢ … = ∑ x ∈ range 3, C (yc g t * ↑(ex g t x * (ex g t x - 1))) * (C (yn g) * mo (ex g t 0 - if x = 0 then 2 else 0) (ex g t 1 - if x = 1 then 2 else 0) (ex g t 2 - if x = 2 then 2 else 0))
  simp [sum_range_succ, mo_L]; ring
def Sy (n : ℕ) (c : ℕ → ℝ) (x : Space) := ∑ a ∈ range n, c a * Y a x
@[fun_prop] theorem Sy_c (n c) : Continuous (Sy n c) := by unfold Sy; /-> ⊢ Continuous fun x => ∑ a ∈ range n, c a * Y a x -/ fun_prop
theorem Sy_h {n} (c) {f : S2 → ℝ} {d : ℕ → ℝ} (h : ∀ a < n, HI σ (fun u => f u * Y a u.1) (d a)) : HI σ (fun u => f u * Sy n c u.1) (∑ a ∈ range n, c a * d a) :=
  (HI.rs n fun a ha => (h a ha).mul (c a)).cg (fun u => by unfold Sy; sr) rfl
theorem Sy_Y {n} (c) (h : n ≤ 121) (a) (k : a < n) : HI σ (fun u => Sy n c u.1 * Y a u.1) (c a) :=
  (Sy_h (n := n) c fun b _ => Y_o (a := a) (b := b) (by omega) (by omega)).cg (fun _ => mul_comm _ _) (by simp [k])
theorem mo_sp {a b c n : ℕ} (h : a + b + c < n) (k : n ≤ 11) : ∃ d, ∀ u : S2, ev (mo a b c) u.1 = Sy (n * n) d u.1 := by
  have P := (F_span a (by omega) b (by omega) c (by omega)).resolve_left (by omega)
  --> P : ∑ g ∈ range ((a + b + c + 1) * (a + b + c + 1)), YM g a b c ^ 2 / YY g g = mom (a + a) (b + b) (c + c)
  have l : (a + b + c + 1) * (a + b + c + 1) ≤ n * n := Nat.mul_self_le_mul_self h
  have l2 : n * n ≤ 121 := Nat.mul_self_le_mul_self k
  generalize (a + b + c + 1) * (a + b + c + 1) = N at *
  --> N : ℕ;  P : ∑ g ∈ range N, YM g a b c ^ 2 / YY g g = mom (a + a) (b + b) (c + c);  l : N ≤ n * n
  let d := fun g => yn g * YM g a b c / BIG
  have H : HI σ (fun u => (ev (mo a b c) u.1 - Sy N d u.1) ^ 2) 0 :=
    (((mom_h (a + a) (b + b) (c + c)).sub ((Sy_h (n := N) d fun g _ => YM_h g a b c).mul 2)).add (Sy_h d (Sy_Y (n := N) d (by omega)))).cg
      (fun u => by simp only [ev_mo]; ring) (by
        --> ⊢ mom (a + a) (b + b) (c + c) / BIG - 2 * ∑ a_1 ∈ range N, d a_1 * (yn a_1 * YM a_1 a b c / BIG) + ∑ a ∈ range N, d a * d a = 0
        rw [← P]; simp only [sum_div, mul_sum, ← sum_sub_distrib, ← sum_add_distrib]
        --> ⊢ ∑ x ∈ range N, (YM x a b c ^ 2 / YY x x / BIG - 2 * (d x * (yn x * YM x a b c / BIG)) + d x * d x) = 0
        refine rz fun g _ => ?_
        --> g : ℕ;  x✝ : g < N
        --> ⊢ YM g a b c ^ 2 / YY g g / BIG - 2 * (d g * (yn g * YM g a b c / BIG)) + d g * d g = 0
        have := BIG_p
        --> this : 0 < BIG
        simp only [d]; ring_nf; rw [yn_sq (by omega)]; field_simp; /-> ⊢ YM g a b c ^ 2 * (1 - 1) / YY g g = BIG * 0 -/ ring)
  have := (Continuous.ae_eq_iff_eq σ (show Continuous fun u : S2 => (ev (mo a b c) u.1 - Sy N d u.1) ^ (2:ℕ) by fun_prop) continuous_zero).1 ((integral_eq_zero_iff_of_nonneg (fun u => sq_nonneg _) H.1).1 H.2)
  --> this : (fun u => (ev (mo a b c) ↑u - Sy N d ↑u) ^ 2) = 0
  refine ⟨fun g => if g < N then d g else 0, fun u => ?_⟩
  --> u : ↑S2  ⊢ ev (mo a b c) ↑u = Sy (n * n) (fun g => if g < N then d g else 0) ↑u
  rw [sub_eq_zero.1 (pow_eq_zero_iff two_ne_zero |>.1 (congrFun this u)), Sy, Sy, rext l fun i h _ => by simp [h.not_gt]]
  --> ⊢ ∑ a ∈ range N, d a * Y a ↑u = ∑ i ∈ range N, (if i < N then d i else 0) * Y i ↑u
  exact rc fun i h => by simp [h]
theorem YY_sp {a b} (n : ℕ) (ha : a < 121) (hb : b < 121) (h : lof a + lof b < n) (k : n ≤ 11) (u : S2) : Y a u.1 * Y b u.1 = Sy (n * n) (Ga a b) u.1 := by
  have (s) (hs : s < nt a) (t) (ht : t < nt b) := mo_sp (a := ex a s 0 + ex b t 0) (b := ex a s 1 + ex b t 1) (c := ex a s 2 + ex b t 2)
    (by have := (F_ex a ha s hs).1; have := (F_ex b hb t ht).1; omega) k
  --> this : ∀ s < nt a, ∀ t < nt b, ∃ d, ∀ (u : ↑S2), ev (mo (ex a s 0 + ex b t 0) (ex a s 1 + ex b t 1) (ex a s 2 + ex b t 2)) ↑u = Sy (n * n) d ↑u
  choose! d hd using this
  --> d : ℕ → ℕ → ℕ → ℝ
  --> hd : ∀ s < nt a, ∀ t < nt b, ∀ (u : ↑S2), ev (mo (ex a s 0 + ex b t 0) (ex a s 1 + ex b t 1) (ex a s 2 + ex b t 2)) ↑u = Sy (n * n) (d s t) ↑u
  obtain ⟨c, e⟩ : ∃ c, ∀ u : S2, Y a u.1 * Y b u.1 = Sy (n * n) c u.1 := ⟨fun g => ∑ s ∈ range (nt a), ∑ t ∈ range (nt b), yn a * yc a s * yn b * yc b t * d s t g, fun u => by
    --> ⊢ Y a ↑u * Y b ↑u = Sy (n * n) (fun g => ∑ s ∈ range (nt a), ∑ t ∈ range (nt b), yn a * yc a s * yn b * yc b t * d s t g) ↑u
    rw [Y_e a, Y_e b, sum_mul_sum, Sy]; simp only [sum_mul]; rw [sc3]
    --> ⊢ ∑ x ∈ range (nt a), ∑ x_1 ∈ range (nt b), yn a * yc a x * ((↑u).ofLp 0 ^ ex a x 0 * (↑u).ofLp 1 ^ ex a x 1 * (↑u).ofLp 2 ^ ex a x 2) * (yn b * yc b x_1 * ((↑u).ofLp 0 ^ ex b x_1 0 * (↑u).ofLp 1 ^ ex b x_1 1 * (↑u).ofLp 2 ^ ex b x_1 2)) = ∑ b_1 ∈ range (nt a), ∑ c ∈ range (nt b), ∑ a_1 ∈ range (n * n), yn a * yc a b_1 * yn b * yc b c * d b_1 c a_1 * Y a_1 ↑u
    refine rc fun s hs => rc fun t ht => ?_
    --> s : ℕ;  hs : s < nt a;  t : ℕ;  ht : t < nt b
    --> ⊢ yn a * yc a s * ((↑u).ofLp 0 ^ ex a s 0 * (↑u).ofLp 1 ^ ex a s 1 * (↑u).ofLp 2 ^ ex a s 2) * (yn b * yc b t * ((↑u).ofLp 0 ^ ex b t 0 * (↑u).ofLp 1 ^ ex b t 1 * (↑u).ofLp 2 ^ ex b t 2)) = ∑ a_1 ∈ range (n * n), yn a * yc a s * yn b * yc b t * d s t a_1 * Y a_1 ↑u
    trans yn a * yc a s * yn b * yc b t * Sy (n * n) (d s t) u.1
    --> ⊢ … = yn a * yc a s * yn b * yc b t * Sy (n * n) (d s t) ↑u
    · rw [← hd s hs t ht, ev_mo]; /-> ⊢ … = yn a * yc a s * yn b * yc b t * ((↑u).ofLp 0 ^ (ex a s 0 + ex b t 0) * (↑u).ofLp 1 ^ (ex a s 1 + ex b t 1) * (↑u).ofLp 2 ^ (ex a s 2 + ex b t 2)) -/ ring
    --> ⊢ yn a * yc a s * yn b * yc b t * Sy (n * n) (d s t) ↑u = …
    · unfold Sy; /-> ⊢ yn a * yc a s * yn b * yc b t * ∑ a ∈ range (n * n), d s t a * Y a ↑u = … -/ sr⟩
  rw [e]; refine rc fun g hg => ?_
  --> g : ℕ;  hg : g < n * n  ⊢ c g * Y g ↑u = Ga a b g * Y g ↑u
  rw [(Ga_h a b g).eq (Sy_Y c (Nat.mul_self_le_mul_self k) g hg) fun u => by rw [e]]
theorem poinc2 (f : C1 Space) : 42 * bS f f + ∑ a ∈ range 36, (lof a * (lof a + 1) - 42) * bS (cp (YP a)) f ^ 2 ≤ aS f f := by
  have A (a) (h : a < 36) (g : C1 Space) : aS (cp (YP a)) g = lof a * (lof a + 1) * bS (cp (YP a)) g :=
    (green (YP_h (by omega)) g.2).2.trans (sub_eq_self.2 (by simp [YP_L (show a < 121 by omega)]))
  obtain ⟨p, hp⟩ : ∃ p, p = ∑ a ∈ range 36, bS (cp (YP a)) f • cp (YP a) := ⟨_, rfl⟩
  have E (B : LinearMap.BilinForm ℝ (C1 Space)) (g) : B p g = ∑ a ∈ range 36, bS (cp (YP a)) f * B (cp (YP a)) g := by simp [hp]
  have O (a) (h : a < 36) : bS (cp (YP a)) (f - p) = 0 := by
    rw [map_sub, bS_s _ p, E, rc fun b _ => congrArg _ (show bS (cp (YP b)) (cp (YP a)) = _ from (Y_o (by omega) (by omega)).2)]; /-> ⊢ ((bS (cp (YP a))) f - ∑ i ∈ range 36, (bS (cp (YP i))) f * if i = a then 1 else 0) = 0 -/ simp [h]
  have P := poinc (f - p) fun a b c h => by
    --> a b c : ℕ;  h : a + b + c < 6  ⊢ (bS (cp (mo a b c))) (f - p) = 0
    obtain ⟨d, e⟩ := mo_sp h (by omega)
    --> d : ℕ → ℝ;  e : ∀ (u : ↑S2), ev (mo a b c) ↑u = Sy (6 * 6) d ↑u
    refine ((bS_h _ _).eq (Sy_h (n := 36) d fun g _ => (bS_h (f - p) (cp (YP g)))) fun u => ?_).trans (rz fun g h => by rw [bS_s, O g h, mul_zero])
    --> u : ↑S2  ⊢ ↑(cp (mo a b c)) ↑u * ↑(f - p) ↑u = ↑(f - p) ↑u * Sy 36 d ↑u
    rw [← e, mul_comm]; /-> ⊢ ↑(f - p) ↑u * ↑(cp (mo a b c)) ↑u = ↑(f - p) ↑u * ev (mo a b c) ↑u -/ rfl
  --> P : 42 * (bS (f - p)) (f - p) ≤ (aS (f - p)) (f - p)
  have B : bS p (f - p) = 0 := by rw [E]; /-> ⊢ ∑ a ∈ range 36, (bS (cp (YP a))) f * (bS (cp (YP a))) (f - p) = 0 -/ exact rz fun a h => by rw [O a h]; /-> a : ℕ;  h : a < 36  ⊢ (bS (cp (YP a))) f * 0 = 0 -/ simp
  have C : aS p (f - p) = 0 := by rw [E]; /-> ⊢ ∑ a ∈ range 36, (bS (cp (YP a))) f * (aS (cp (YP a))) (f - p) = 0 -/ exact rz fun a h => by rw [A a h, O a h]; /-> a : ℕ;  h : a < 36  ⊢ (bS (cp (YP a))) f * (↑(lof a) * (↑(lof a) + 1) * 0) = 0 -/ simp
  have F : ∑ a ∈ range 36, (lof a * (lof a + 1) - 42) * bS (cp (YP a)) f ^ 2 = aS p f - 42 * bS p f := by
    rw [E, E, mul_sum, ← sum_sub_distrib]; /-> ⊢ … = ∑ x ∈ range 36, ((bS (cp (YP x))) f * (aS (cp (YP x))) f - 42 * ((bS (cp (YP x))) f * (bS (cp (YP x))) f)) -/ exact rc fun a h => by rw [A a h]; /-> a : ℕ;  h : a < 36  ⊢ … = (bS (cp (YP a))) f * (↑(lof a) * (↑(lof a) + 1) * (bS (cp (YP a))) f) - 42 * ((bS (cp (YP a))) f * (bS (cp (YP a))) f) -/ ring
  simp only [map_sub, LinearMap.sub_apply, aS_s f p, bS_s f p] at P B C
  --> P : 42 * ((bS f) f - (bS p) f - ((bS p) f - (bS p) p)) ≤ (aS f) f - (aS p) f - ((aS p) f - (aS p) p)
  --> B : (bS p) f - (bS p) p = 0;  C : (aS p) f - (aS p) p = 0
  linarith
end
end
section
def ip {α} [MeasureSpace α] (f g : α → ℝ) : ℝ := ∫ x, f x * g x
abbrev L2 {α} [MeasureSpace α] (f : α → ℝ) : Prop := MemLp f 2 volume
section
variable {α β ι κ : Type} [MeasureSpace α] [MeasureSpace β] {f g : α → ℝ}
theorem L2.h (a : L2 f) (b : L2 g) : HI volume (fun x => f x * g x) (ip f g) := HI.l2 a b
variable {h : α → ℝ}
theorem ips (f g : α → ℝ) : ip f g = ip g f := ic fun _ => mul_comm _ _
theorem L2.ad (a : L2 f) (b : L2 g) : L2 fun x => f x + g x := MemLp.add a b
theorem L2.sb (a : L2 f) (b : L2 g) : L2 fun x => f x - g x := MemLp.sub a b
theorem L2.cm (a : L2 f) (c : ℝ) : L2 fun x => c * f x := MemLp.const_mul a c
theorem L2.sum (s : Finset ι) {f : ι → α → ℝ} (a : ∀ i ∈ s, L2 (f i)) : L2 fun x => ∑ i ∈ s, f i x := memLp_finset_sum s a
theorem L2.cg (a : L2 f) (e : ∀ x, f x = g x) : L2 g := funext e ▸ a
theorem L2.of (m : AEStronglyMeasurable f) (i : Integrable fun x => f x * f x) : L2 f := (memLp_two_iff_integrable_sq m).2 (by simpa only [sq])
theorem L2.le (a : L2 f) (m : Measurable g) (C : ℝ) (b : ∀ x, |g x| ≤ C * |f x|) : L2 g := MemLp.of_le_mul (c := C) a m.aestronglyMeasurable (.of_forall b)
def Bd (f : α → ℝ) : Prop := Measurable f ∧ ∃ C, ∀ x, |f x| ≤ C
theorem L2.bd (a : L2 f) (b : Bd g) : L2 fun x => g x * f x := by
  obtain ⟨m, C, b⟩ := b
  --> m : Measurable g;  C : ℝ;  b : ∀ (x : α), |g x| ≤ C
  exact MemLp.of_le_mul (c := C) a (m.aestronglyMeasurable.mul a.1) (.of_forall fun x => by rw [norm_mul]; gcongr; /-> x : α  ⊢ ‖g x‖ ≤ C -/ exact b x)
theorem ip_add (a : L2 f) (b : L2 g) (c : L2 h) : ip (fun x => f x + g x) h = ip f h + ip g h := (((a.h c).add (b.h c)).cg (fun _ => by ring) rfl).2
theorem ip_sub (a : L2 f) (b : L2 g) (c : L2 h) : ip (fun x => f x - g x) h = ip f h - ip g h := (((a.h c).sub (b.h c)).cg (fun _ => by ring) rfl).2
theorem ip_cm (c : ℝ) : ip (fun x => c * f x) h = c * ip f h := by simp only [ip, mul_assoc, integral_const_mul]
theorem ip_sum (s : Finset ι) {f : ι → α → ℝ} (a : ∀ i ∈ s, L2 (f i)) (c : L2 h) : ip (fun x => ∑ i ∈ s, f i x) h = ∑ i ∈ s, ip (f i) h :=
  ((HI.sum s fun i hi => (a i hi).h c).cg (fun _ => by sr) rfl).2
theorem L2.ls (s : Finset ι) (c : ι → ℝ) {f : ι → α → ℝ} (a : ∀ i ∈ s, L2 (f i)) : L2 fun x => ∑ i ∈ s, c i * f i x := .sum s fun i h => (a i h).cm _
theorem ip_ls (s : Finset ι) (c : ι → ℝ) {f : ι → α → ℝ} (a : ∀ i ∈ s, L2 (f i)) (b : L2 h) : ip (fun x => ∑ i ∈ s, c i * f i x) h = ∑ i ∈ s, c i * ip (f i) h := by
  rw [ip_sum s (fun i h => (a i h).cm _) b]; /-> ⊢ ∑ i ∈ s, ip (fun x => c i * f i x) h = ∑ i ∈ s, c i * ip (f i) h -/ simp only [ip_cm]
theorem HScg {f g : ι → ℝ} {a b} (h : HasSum f a) (e : ∀ i, f i = g i) (k : a = b) : HasSum g b := funext e ▸ k ▸ h
structure Fr (e : ι → α → ℝ) : Prop where
  l : ∀ i, L2 (e i)
  s : ∀ f, L2 f → HasSum (fun i => ip f (e i) ^ 2) (ip f f)
theorem Fr.p {e : ι → α → ℝ} (F : Fr e) (a : L2 f) (b : L2 g) : HasSum (fun i => ip f (e i) * ip g (e i)) (ip f g) :=
  HScg ((((F.s _ (a.ad b)).sub (F.s _ a)).sub (F.s _ b)).div_const 2) (fun i => by rw [ip_add a b (F.l i)]; /-> ⊢ ((ip f (e i) + ip g (e i)) ^ 2 - ip f (e i) ^ 2 - ip g (e i) ^ 2) / 2 = ip f (e i) * ip g (e i) -/ ring)
    (by rw [ip_add a b (a.ad b), ips f, ips g, ip_add a b a, ip_add a b b, ips g f]; /-> ⊢ (ip f f + ip f g + (ip f g + ip g g) - ip f f - ip g g) / 2 = ip f g -/ ring)
theorem Fr.re {e : ι → α → ℝ} (F : Fr e) (q : κ ≃ ι) : Fr fun k => e (q k) := ⟨fun _ => F.l _, fun f h => q.hasSum_iff.2 (F.s f h)⟩
theorem ip_mp {m : β ≃ᵐ α} (h : MeasurePreserving m) (f g : α → ℝ) : ip (fun x => f (m x)) (fun x => g (m x)) = ip f g := h.integral_comp' fun x => f x * g x
theorem L2.mp {m : β → α} (a : L2 f) (h : MeasurePreserving m) : L2 fun x => f (m x) := MemLp.comp_measurePreserving a h
theorem HI.mp {m : β ≃ᵐ α} {v} (a : HI volume f v) (h : MeasurePreserving m) : HI volume (fun x => f (m x)) v :=
  ⟨(h.integrable_comp_emb m.measurableEmbedding).2 a.1, (h.integral_comp' f).trans a.2⟩
theorem Fr.mp {e : ι → α → ℝ} (F : Fr e) {m : β ≃ᵐ α} (h : MeasurePreserving m) : Fr fun k x => e k (m x) :=
  ⟨fun _ => (F.l _).mp h, fun f a => by simpa [← ip_mp h] using F.s _ (a.mp h.symm)⟩
def con (F : α × β → ℝ) (b : β → ℝ) (y : α) : ℝ := ip (fun z => F (y, z)) b
theorem con_m (w : α → ℝ) (F : α × β → ℝ) (b) : con (fun p => w p.1 * F p) b = fun y => w y * con F b y := funext fun y => ip_cm (w y)
variable [SigmaFinite (volume : Measure α)] [SigmaFinite (volume : Measure β)] {F G : α × β → ℝ} {b : β → ℝ}
theorem L2.t (a : L2 f) (c : L2 b) : L2 fun p : α × β => f p.1 * b p.2 :=
  .of (a.1.comp_fst.mul c.1.comp_snd) (((a.h a).1.mul_prod (c.h c).1).congr (.of_forall fun _ => by dsimp; /-> ⊢ f x✝.1 * f x✝.1 * (b x✝.2 * b x✝.2) = f x✝.1 * b x✝.2 * (f x✝.1 * b x✝.2) -/ ring))
theorem L2.sl (a : L2 F) : ∀ᵐ y, L2 fun z => F (y, z) := by
  filter_upwards [a.1.prodMk_left, (a.h a).1.prod_right_ae] with y h k using .of h k
theorem L2.con (a : L2 F) (c : L2 b) : L2 (con F b) := by
  have m : AEStronglyMeasurable (X.con F b) := (a.1.mul c.1.comp_snd).integral_prod_right'
  refine .of m (((a.h a).1.integral_prod_left.const_mul (ip b b)).mono' (m.mul m) ?_)
  --> ⊢ ∀ᵐ (a : α), ‖X.con F b a * X.con F b a‖ ≤ ip b b * ∫ (y : β), F (a, y) * F (a, y)
  filter_upwards [a.sl] with y h
  --> y : α;  h : L2 fun z => F (y, z)
  --> ⊢ ‖X.con F b y * X.con F b y‖ ≤ ip b b * ∫ (y_1 : β), F (y, y_1) * F (y, y_1)
  have := discrim_le_zero (a := ip b b) (b := 2 * X.con F b y) (c := ∫ z, F (y, z) * F (y, z)) fun t =>
    (HI.zero.le ((((c.h c).mul (t * t)).add ((h.h c).mul (2 * t))).add (h.h h)) fun z => by nlinarith [sq_nonneg (t * b z + F (y, z))]).trans (by unfold X.con ip; /-> t : ℝ  ⊢ ((t * t * ∫ (x : β), b x * b x) + 2 * t * ∫ (x : β), (fun z => F (y, z)) x * b x) + ∫ (x : β), (fun z => F (y, z)) x * (fun z => F (y, z)) x ≤ (∫ (x : β), b x * b x) * (t * t) + (2 * ∫ (x : β), (fun z => F (y, z)) x * b x) * t + ∫ (z : β), F (y, z) * F (y, z) -/ linarith)
  --> this : discrim (ip b b) (2 * X.con F b y) (∫ (z : β), F (y, z) * F (y, z)) ≤ 0
  rw [Real.norm_of_nonneg (mul_self_nonneg _)]; unfold discrim at this; /-> this : (2 * X.con F b y) ^ 2 - 4 * ip b b * ∫ (z : β), F (y, z) * F (y, z) ≤ 0  ⊢ X.con F b y * X.con F b y ≤ ip b b * ∫ (y_1 : β), F (y, y_1) * F (y, y_1) -/ linarith
theorem ip_con (a : L2 F) (d : L2 f) (c : L2 b) : ip (con F b) f = ip F fun p => f p.1 * b p.2 := by
  refine Eq.trans (ic fun y => ?_) (integral_prod _ (a.h (d.t c)).1).symm
  --> y : α  ⊢ con F b y * f y = ∫ (y_1 : β), F (y, y_1) * (f (y, y_1).1 * b (y, y_1).2)
  rw [con, ip, ← integral_mul_const]; /-> ⊢ ∫ (a : β), F (y, a) * b a * f y = ∫ (y_1 : β), F (y, y_1) * (f (y, y_1).1 * b (y, y_1).2) -/ exact ic fun _ => by ring
theorem Fr.c [Countable ι] {e : ι → β → ℝ} (E : Fr e) (a : L2 F) (c : L2 G) : HasSum (fun i => ip (con F (e i)) (con G (e i))) (ip F G) := by
  rw [show ip F G = _ from integral_prod _ (a.h c).1]
  --> ⊢ HasSum (fun i => ip (con F (e i)) (con G (e i))) (∫ (x : α) (y : β), F (x, y) * G (x, y))
  have S : ∀ᵐ y, HasSum (fun i => con F (e i) y ^ 2 + con G (e i) y ^ 2) ((∫ z, F (y, z) * F (y, z)) + ∫ z, G (y, z) * G (y, z)) := by
    filter_upwards [a.sl, c.sl] with y h k using (E.s _ h).add (E.s _ k)
  refine hasSum_integral_of_dominated_convergence _ (fun i => (a.con (E.l i)).1.mul (c.con (E.l i)).1) (fun i => .of_forall fun y => ?_) (S.mono fun _ h => h.summable)
    (((a.h a).1.integral_prod_left.add (c.h c).1.integral_prod_left).congr (S.mono fun _ h => h.tsum_eq.symm)) ?_
  --> i : ι;  y : α  ⊢ ‖con F (e i) y * con G (e i) y‖ ≤ con F (e i) y ^ 2 + con G (e i) y ^ 2
  · generalize con F (e i) y = x, con G (e i) y = z
    --> x z : ℝ  ⊢ ‖x * z‖ ≤ x ^ 2 + z ^ 2
    exact abs_le.2 ⟨by nlinarith [sq_nonneg (x + z)], by nlinarith [sq_nonneg (x - z)]⟩
  --> ⊢ ∀ᵐ (a : α), HasSum (fun n => con F (e n) a * con G (e n) a) (∫ (y : β), F (a, y) * G (a, y))
  · filter_upwards [a.sl, c.sl] with y h k using E.p h k
theorem Fr.t [Countable ι] {d : κ → α → ℝ} {e : ι → β → ℝ} (D : Fr d) (E : Fr e) : Fr fun (k : ι × κ) (p : α × β) => d k.2 p.1 * e k.1 p.2 := by
  refine ⟨fun k => (D.l _).t (E.l _), fun F a => ?_⟩
  --> F : α × β → ℝ;  a : L2 F  ⊢ HasSum (fun i => (ip F fun p => d i.2 p.1 * e i.1 p.2) ^ 2) (ip F F)
  simp only [← ip_con a (D.l _) (E.l _)]
  --> ⊢ HasSum (fun i => ip (con F (e i.1)) (d i.2) ^ 2) (ip F F)
  have A (i) := D.s _ (a.con (E.l i))
  --> A : ∀ (i : ι), HasSum (fun i_1 => ip (con F (e i)) (d i_1) ^ 2) (ip (con F (e i)) (con F (e i)))
  have B := E.c a a
  --> B : HasSum (fun i => ip (con F (e i)) (con F (e i))) (ip F F)
  have S := (summable_prod_of_nonneg (f := fun k : ι × κ => ip (con F (e k.1)) (d k.2) ^ 2) fun _ => sq_nonneg _).2
    ⟨fun i => (A i).summable, by simp only [(A _).tsum_eq]; /-> ⊢ Summable fun x => ip (con F (e x)) (con F (e x)) -/ exact B.summable⟩
  --> S : Summable fun k => ip (con F (e k.1)) (d k.2) ^ 2
  exact HScg S.hasSum (fun _ => rfl) ((S.hasSum.prod_fiberwise A).unique B)
end
theorem ip_lp (f g : Lp ℝ 2 (volume : Measure Space)) : inner ℝ f g = ip f g := ic fun _ => by simp [mul_comm]
theorem ip_to {f : Space → ℝ} (a : L2 f) (g) : ip (a.toLp f) g = ip f g := integral_congr_ae (a.coeFn_toLp.mono fun x h => by simp only [h])
theorem fr0 : ∃ e : ℕ → Space → ℝ, Fr e := by
  classical
  obtain ⟨w, b, -⟩ := exists_hilbertBasis ℝ (Lp ℝ 2 (volume : Measure Space))
  --> w : Set ↥(Lp ℝ 2 volume);  b : HilbertBasis ↑w ℝ ↥(Lp ℝ 2 volume)
  have : Fact ((2 : ENNReal) ≠ ⊤) := ⟨by simp⟩
  have : Countable w := Pairwise.countable_of_isOpen_disjoint (s := fun i => Metric.ball (b i) (1 / 2)) (fun i j h => Metric.ball_disjoint_ball (by
    --> i j : ↑w;  h : i ≠ j  ⊢ 1 / 2 + 1 / 2 ≤ dist (b i) (b j)
    have := norm_sub_sq_real (b i) (b j)
    --> this : ‖b i - b j‖ ^ 2 = ‖b i‖ ^ 2 - 2 * inner ℝ (b i) (b j) + ‖b j‖ ^ 2
    rw [b.orthonormal.1, b.orthonormal.1, b.orthonormal.2 h] at this
    --> this : ‖b i - b j‖ ^ 2 = 1 ^ 2 - 2 * 0 + 1 ^ 2
    rw [dist_eq_norm]; nlinarith [norm_nonneg (b i - b j)])) (fun _ => Metric.isOpen_ball) (fun _ => by simp)
  obtain ⟨j, hj⟩ := exists_injective_nat w
  --> j : ↑w → ℕ;  hj : Function.Injective j
  let e : ℕ → Lp ℝ 2 (volume : Measure Space) := Function.extend j b 0
  refine ⟨fun n => e n, fun n => Lp.memLp _, fun f a => ?_⟩
  --> f : Space → ℝ;  a : L2 f  ⊢ HasSum (fun i => ip f ↑↑(e i) ^ 2) (ip f f)
  rw [← ip_to a f, ips _ f]; simp only [← ip_to a, ← ip_lp]
  --> ⊢ HasSum (fun i => inner ℝ (MemLp.toLp f a) (e i) ^ 2) (inner ℝ (MemLp.toLp f a) (MemLp.toLp f a))
  rw [← hj.hasSum_iff fun n h => by simp only [e, Function.extend_apply' _ _ _ h]; /-> n : ℕ;  h : n ∉ Set.range j  ⊢ inner ℝ (MemLp.toLp f a) (0 n) ^ 2 = 0 -/ simp]
  --> ⊢ HasSum ((fun i => inner ℝ (MemLp.toLp f a) (e i) ^ 2) ∘ j) (inner ℝ (MemLp.toLp f a) (MemLp.toLp f a))
  exact HScg (b.hasSum_inner_mul_inner _ _) (fun i => by simp [e, hj.extend_apply, sq, real_inner_comm]) rfl
theorem fr1 (M : ℕ) (P : ℕ → Space → ℝ) (l : ∀ p < M, L2 (P p)) (o : ∀ p < M, ∀ q < M, ip (P p) (P q) = if p = q then 1 else 0) :
    ∃ e : ℕ → Space → ℝ, Fr e ∧ (∀ p < M, e p = P p) ∧ ∀ p < M, ∀ q, ip (P p) (e q) = if p = q then 1 else 0 := by
  obtain ⟨b, B⟩ := fr0
  --> b : ℕ → Space → ℝ;  B : Fr b
  have l' (p) (h : p ∈ range M) := l p (mem_range.1 h)
  --> l' : ∀ p ∈ range M, L2 (P p)
  let Q := fun (f : Space → ℝ) x => f x - ∑ p ∈ range M, ip f (P p) * P p x
  have QL {f} (a : L2 f) : L2 (Q f) := a.sb (.ls _ _ l')
  have QI {f g} (a : L2 f) (c : L2 g) : ip (Q f) g = ip f g - ∑ p ∈ range M, ip f (P p) * ip (P p) g := by
    rw [← ip_ls _ _ l' c]; /-> ⊢ ip (Q f) g = ip f g - ip (fun x => ∑ i ∈ range M, ip f (P i) * P i x) g -/ exact ip_sub a (.ls _ _ l') c
  have QO {f} (a : L2 f) (q) (h : q < M) : ip (P q) (Q f) = 0 := by
    rw [ips, QI a (l q h), rc fun p k => by rw [o p k q h]]; /-> ⊢ (ip f (P q) - ∑ i ∈ range M, ip f (P i) * if i = q then 1 else 0) = 0 -/ simp [h]
  refine ⟨fun n => if n < M then P n else Q (b (n - M)), ⟨fun n => ?_, fun f a => ?_⟩, fun p h => if_pos h, fun p h q => ?_⟩
  --> n : ℕ  ⊢ L2 (if n < M then P n else Q (b (n - M)))
  · split_ifs with h; /-> h : n < M  ⊢ L2 (P n) -/ exacts [l n h, QL (B.l _)]
  --> f : Space → ℝ;  a : L2 f
  --> ⊢ HasSum (fun i => ip f (if i < M then P i else Q (b (i - M))) ^ 2) (ip f f)
  · rw [← hasSum_nat_add_iff' M]
    --> ⊢ HasSum (fun n => ip f (if n + M < M then P (n + M) else Q (b (n + M - M))) ^ 2) (ip f f - ∑ i ∈ range M, …)
    refine HScg (B.s _ (QL a)) (fun n => ?_) ?_
    --> n : ℕ  ⊢ ip (Q f) (b n) ^ 2 = ip f (if n + M < M then P (n + M) else Q (b (n + M - M))) ^ 2
    · rw [if_neg (by omega), Nat.add_sub_cancel, ips f, QI a (B.l n), QI (B.l n) a, ips f (b n)]; congr 2; /-> ⊢ ∑ p ∈ range M, ip f (P p) * ip (P p) (b n) = ∑ p ∈ range M, ip (b n) (P p) * ip (P p) f -/ exact rc fun _ _ => by rw [ips f, ips (b n)]; /-> x✝ : x✝¹ < M  ⊢ ip (P x✝¹) f * ip (P x✝¹) (b n) = ip (P x✝¹) (b n) * ip (P x✝¹) f -/ ring
    --> ⊢ ip (Q f) (Q f) = ip f f - ∑ i ∈ range M, ip f (if i < M then P i else Q (b (i - M))) ^ 2
    · rw [QI a (QL a), rz fun p h => by rw [QO a p h, mul_zero], ips f, QI a a, sub_zero]; congr 1; /-> ⊢ ∑ p ∈ range M, ip f (P p) * ip (P p) f = ∑ i ∈ range M, ip f (if i < M then P i else Q (b (i - M))) ^ 2 -/ exact rc fun p h => by rw [if_pos h, ips _ f, sq]
  --> p : ℕ;  h : p < M;  q : ℕ
  --> ⊢ ip (P p) ((fun n => if n < M then P n else Q (b (n - M))) q) = if p = q then 1 else 0
  · dsimp only; by_cases k : q < M
    --> k : q < M  ⊢ ip (P p) (if q < M then P q else Q (b (q - M))) = if p = q then 1 else 0
    · rw [if_pos k, o p h q k]
    --> k : ¬q < M  ⊢ ip (P p) (if q < M then P q else Q (b (q - M))) = if p = q then 1 else 0
    · rw [if_neg k, QO (B.l _) p h, if_neg (by omega)]
abbrev Cf (n : ℕ) := Fin n → Space
abbrev ins {A : Type} {n} (i : Fin (n + 1)) (a : A) (K : Fin n → A) : Fin (n + 1) → A := Fin.insertNth (α := fun _ => A) i a K
def pr {n} (e : ℕ → Space → ℝ) (I : Fin n → ℕ) (x : Cf n) : ℝ := ∏ i, e (I i) (x i)
theorem pr_ins {n} (e) (i : Fin (n + 1)) (a K y z) : pr e (ins i a K) (ins i y z) = e a y * pr e K z := by
  simp [pr, Fin.prod_univ_succAbove _ i]
def me {n} (i : Fin (n + 1)) : Space × Cf n ≃ᵐ Cf (n + 1) := (MeasurableEquiv.piFinSuccAbove (fun _ => Space) i).symm
theorem me_a {n} (i : Fin (n + 1)) (p) : me i p = ins i p.1 p.2 := rfl
theorem me_p {n} (i : Fin (n + 1)) : MeasurePreserving (me i) := (volume_preserving_piFinSuccAbove (fun _ => Space) i).symm
def ie {n} (i : Fin (n + 1)) : (Fin n → ℕ) × ℕ ≃ (Fin (n + 1) → ℕ) := (Equiv.prodComm _ _).trans (Fin.insertNthEquiv (fun _ => ℕ) i)
theorem ie_a {n} (i : Fin (n + 1)) (p) : ie i p = ins i p.2 p.1 := rfl
theorem Fr.pi {e : ℕ → Space → ℝ} (E : Fr e) (n) : Fr (pr (n := n) e) := by
  induction n with
  | zero =>
    have : (volume : Measure (Cf 0)) = Measure.dirac 0 := Measure.pi_of_empty _ _
    refine ⟨fun i => ?_, fun f _ => ?_⟩
    --> i : Fin 0 → ℕ  ⊢ L2 (pr e i)
    · unfold L2 pr; rw [this]; /-> ⊢ MemLp (fun x => ∏ i_1, e (i i_1) (x i_1)) 2 (Measure.dirac 0) -/ simpa using memLp_const (1:ℝ)
    --> f : Cf 0 → ℝ;  x✝ : L2 f  ⊢ HasSum (fun i => ip f (pr e i) ^ 2) (ip f f)
    · simpa [ip, this, pr, sq] using hasSum_fintype fun _ : Fin 0 → ℕ => f 0 * f 0
  | succ n ih =>
    --> ih : Fr (pr e)
    convert ((E.t ih).re (ie 0).symm).mp (me_p 0).symm with I x
    --> I : Fin (n + 1) → ℕ;  x : Cf (n + 1)
    --> ⊢ pr e I x = e ((ie 0).symm I).2 ((me 0).symm x).1 * pr e ((ie 0).symm I).1 ((me 0).symm x).2
    rw [← pr_ins e 0, ← ie_a, ← me_a]; /-> ⊢ pr e I x = pr e ((ie 0) ((ie 0).symm I)) ((me 0) ((me 0).symm x)) -/ simp
theorem HSfib {n} (i : Fin (n + 1)) {f : (Fin (n + 1) → ℕ) → ℝ} {g a} (h : HasSum f a) (k : ∀ K, HasSum (fun m => f (ins i m K)) (g K)) : HasSum g a :=
  ((ie i).hasSum_iff.2 h).prod_fiberwise k
theorem HSs {n} (i : Fin (n + 1)) {f : (Fin (n + 1) → ℕ) → ℝ} (h : Summable f) (K) : Summable fun m => f (ins i m K) :=
  ((ie i).summable_iff.2 h).prod_factor K
theorem HSr (n : ℕ) (f : ℕ → ℝ) : HasSum (fun m => if m < n then f m else 0) (∑ m ∈ range n, f m) :=
  HScg (hasSum_sum_of_ne_finset_zero (s := range n) fun m h => if_neg (by simpa using h)) (fun _ => rfl) (rc fun _ h => if_pos h)
theorem HSbd {ι} {f w : ι → ℝ} (h : Summable f) (k : (Set.range w).Finite) : Summable fun i => w i * f i := by
  obtain ⟨C, k⟩ := k.isBounded.exists_norm_le
  --> C : ℝ;  k : ∀ x ∈ Set.range w, ‖x‖ ≤ C
  exact (h.norm.mul_left C).of_norm_bounded fun i => by rw [norm_mul]; gcongr; /-> i : ι  ⊢ ‖w i‖ ≤ C -/ exact k _ ⟨i, rfl⟩
def m2 (i : Fin 5) (j : Fin 4) : (Space × Space) × Cf 3 ≃ᵐ Cf 5 := (MeasurableEquiv.prodAssoc.trans ((MeasurableEquiv.refl _).prodCongr (me j))).trans (me i)
theorem m2_a (i j p) : m2 i j p = ins i p.1.1 (ins j p.1.2 p.2) := rfl
theorem m2_p (i j) : MeasurePreserving (m2 i j) := (me_p i).comp (((MeasurePreserving.id volume).prod (me_p j)).comp (measurePreserving_prodAssoc _ _ _))
end
section
def aR : LinearMap.BilinForm ℝ (C1 ℝ) := mkB (mI 0 2) (fun f g r => r ^ 2 * (2 - r) * D 1 f.1 r * D 1 g.1 r) (fun f g => (HI.c _).1)
  (by intros; ring) (by intros; simp [C1.add]; ring) (by intros; simp [C1.smul]; /-> c✝ : ℝ;  f✝ g✝ : ↥(C1 ℝ);  x✝ : ℝ  ⊢ x✝ ^ 2 * (2 - x✝) * (c✝ * D 1 (↑f✝) x✝) * D 1 (↑g✝) x✝ = c✝ * (x✝ ^ 2 * (2 - x✝) * D 1 (↑f✝) x✝ * D 1 (↑g✝) x✝) -/ ring)
def bR : LinearMap.BilinForm ℝ (C1 ℝ) := mkB (mI 0 2) (fun f g r => r * f.1 r * g.1 r) (fun f g => (HI.c _).1)
  (by intros; ring) (by intros; simp; ring) (by intros; simp; ring)
theorem bR_h (f g) : HI (mI 0 2) (fun r => r * f.1 r * g.1 r) (bR f g) := HI.c _
theorem aR_h (f g) : HI (mI 0 2) (fun r => r ^ 2 * (2 - r) * D 1 f.1 r * D 1 g.1 r) (aR f g) := HI.c _
theorem aeI {p : ℝ → Prop} {a b} (h : ∀ r, a < r → r < b → p r) : ∀ᵐ r ∂mI a b, p r := ae_restrict_of_forall_mem measurableSet_Ioo fun r k => h r k.1 k.2
theorem bR_0 (f) : 0 ≤ bR f f := HI.zero.lea (bR_h f f) (aeI fun r _ _ => by nlinarith [sq_nonneg (f.1 r)])
def xk (k : ℕ) : C1 ℝ := ⟨fun r => r ^ k, (by fun_prop : ContDiff ℝ 1 fun r : ℝ => r ^ k)⟩
theorem C1.hd (f : C1 ℝ) (r) : HasDerivAt f.1 (D 1 f.1 r) r := (C1.d f r).hasDerivAt
theorem ribp (k : ℕ) (e : C1 ℝ) : HI (mI 0 2) (fun r => r ^ 2 * (2 - r) * r ^ k * D 1 e.1 r) ((k + 3) * bR (xk (k + 1)) e - 2 * (k + 2) * bR (xk k) e) :=
  ((HI.ftc zero_le_two (fun r _ => ((hasDerivAt_pow (k + 2) r).fun_mul ((hasDerivAt_id' r).const_sub 2)).fun_mul (C1.hd e r)) (Continuous.continuousOn (by fun_prop))).add
    (((bR_h (xk (k + 1)) e).mul (k + 3)).sub ((bR_h (xk k) e).mul (2 * (k + 2))))).cg (fun r => by simp [xk]; ring) (by simp)
theorem rpoinc (e : C1 ℝ) (o : ∀ k < 70, bR (xk k) e = 0) : 5040 * bR e e ≤ aR e e := by
  refine le_trans (by norm_num) (spec aR bR (fun _ _ => ic fun _ => by ring) (fun f => HI.zero.lea (aR_h f f) (aeI fun r _ h => ?_)) (fun _ _ => ic fun _ => by ring) bR_0
    xk id (fun n => Set.finite_Iio n) (fun n => n * (n + 2)) (fun a b h => by dsimp; gcongr) (fun n => by positivity) (fun k f h => ?_) 70 e o fun ε he => ?_)
  --> f : ↥(C1 ℝ);  r : ℝ;  x✝ : 0 < r;  h : r < 2  ⊢ 0 ≤ r ^ 2 * (2 - r) * D 1 (↑f) r * D 1 (↑f) r
  · have := sub_pos.2 h; rw [mul_assoc, ← sq]; /-> this : 0 < 2 - r  ⊢ 0 ≤ r ^ 2 * (2 - r) * D 1 (↑f) r ^ 2 -/ positivity
  --> k : ℕ;  f : ↥(C1 ℝ);  h : ∀ (i : ℕ), id i < id k → (bR (xk i)) f = 0
  --> ⊢ (aR (xk k)) f = ↑(id k) * (↑(id k) + 2) * (bR (xk k)) f
  · refine ((aR_h _ _).eq ((ribp (k - 1) f).mul k) fun r => ?_).trans ?_
    --> r : ℝ
    --> ⊢ r ^ 2 * (2 - r) * D 1 (↑(xk k)) r * D 1 (↑f) r = ↑k * (r ^ 2 * (2 - r) * r ^ (k - 1) * D 1 (↑f) r)
    · rw [(C1.hd (xk k) r).unique (hasDerivAt_pow k r)]; /-> ⊢ r ^ 2 * (2 - r) * (↑k * r ^ (k - 1)) * D 1 (↑f) r = ↑k * (r ^ 2 * (2 - r) * r ^ (k - 1) * D 1 (↑f) r) -/ ring
    --> ⊢ ↑k * ((↑(k - 1) + 3) * (bR (xk (k - 1 + 1))) f - 2 * (↑(k - 1) + 2) * (bR (xk (k - 1))) f) = …
    · rcases k with _ | k <;> simp; rw [h k (by simp)]; /-> h : ∀ (i : ℕ), id i < id (k + 1) → (bR (xk i)) f = 0  ⊢ (↑k + 1) * ((↑k + 3) * (bR (xk (k + 1))) f - 2 * (↑k + 2) * 0) = (↑k + 1) * (↑k + 1 + 2) * (bR (xk (k + 1))) f -/ ring
  --> ε : ℝ;  he : ε > 0  ⊢ ∃ ξ ∈ Submodule.span ℝ (Set.range xk), (bR (e - ξ)) (e - ξ) ≤ ε
  · obtain ⟨p, h⟩ := exists_polynomial_near_of_continuousOn 0 2 e.1 (C1.c e).continuousOn √(ε / 4) (by positivity)
    --> p : Polynomial ℝ;  h : ∀ x ∈ Set.Icc 0 2, |Polynomial.eval x p - ↑e x| < √(ε / 4)
    refine ⟨∑ k ∈ range (p.natDegree + 1), p.coeff k • xk k, sum_mem fun k _ => Submodule.smul_mem _ _ (Submodule.subset_span ⟨k, rfl⟩),
      ((bR_h _ _).lea ((HI.p0 zero_le_two 1).mul (ε / 4)) (aeI fun r a b => ?_)).trans (by norm_num; /-> ⊢ ε / 4 * 2 ≤ ε -/ linarith)⟩
    --> r : ℝ;  a : 0 < r;  b : r < 2
    --> ⊢ r * ↑(e - ∑ k ∈ range (p.natDegree + 1), p.coeff k • xk k) r * ↑(e - ∑ k ∈ range (p.natDegree + 1), p.coeff k • xk k) r ≤ ε / 4 * r ^ 1
    have := (Real.lt_sqrt (abs_nonneg _)).1 (h r ⟨a.le, b.le⟩)
    --> this : |Polynomial.eval r p - ↑e r| ^ 2 < ε / 4
    simp [xk, ← Polynomial.eval_eq_sum_range] at this ⊢; /-> this : (Polynomial.eval r p - ↑e r) ^ 2 < ε / 4  ⊢ r * (↑e r - Polynomial.eval r p) * (↑e r - Polynomial.eval r p) ≤ ε / 4 * r -/ nlinarith
theorem Ff_e (r x) : Ff r x = x ^ pw r * pl (dn r) (dd r) x := rfl
theorem Rf_e (r x) : Rf r x = x ^ lr r * pl (dn r) (dd r) x := rfl
@[fun_prop] theorem Ff_c (r) : Continuous (Ff r) := by unfold Ff; /-> ⊢ Continuous fun x => x ^ pw r * ∑ j ∈ range (dn r), dd r j * x ^ j -/ fun_prop
@[fun_prop] theorem Rf_c (r) : Continuous (Rf r) := by unfold Rf; /-> ⊢ Continuous fun x => x ^ lr r * ∑ j ∈ range (dn r), dd r j * x ^ j -/ fun_prop
theorem Ff_R {r} (h : pw r = lr r + 1) (x) : Ff r x = x * Rf r x := by rw [Ff_e, Rf_e, h]; /-> ⊢ x ^ (lr r + 1) * pl (dn r) (dd r) x = x * (x ^ lr r * pl (dn r) (dd r) x) -/ ring
def RO (l : ℕ) (o b : ℕ → ℝ) (r : ℝ) := -∑ k ∈ range (cn 0 l), o k * Rf (ofs 0 l + k) r + ∑ k ∈ range (cn 1 l), b k * Rf (ofs 1 l + k) r
@[fun_prop] theorem RO_c (l o b) : Continuous (RO l o b) := by unfold RO; /-> ⊢ Continuous fun r => -∑ k ∈ range (cn 0 l), o k * Rf (ofs 0 l + k) r + ∑ k ∈ range (cn 1 l), b k * Rf (ofs 1 l + k) r -/ fun_prop
def uw (r : ℝ) := r / (al + be * |r|)
def QF (n : ℕ) (x : ℕ → ℝ) (M : ℕ → ℕ → ℝ) := ∑ a ∈ range n, ∑ b ∈ range n, x a * M a b * x b
theorem QF_add (n x) (M N : ℕ → ℕ → ℝ) : QF n x (fun a b => M a b + N a b) = QF n x M + QF n x N := by unfold QF; sr
theorem QF_sub (n x) (M N : ℕ → ℕ → ℝ) : QF n x (fun a b => M a b - N a b) = QF n x M - QF n x N := by unfold QF; sr
theorem QF_sum (n x m) (M : ℕ → ℕ → ℕ → ℝ) : QF n x (fun a b => ∑ k ∈ range m, M k a b) = ∑ k ∈ range m, QF n x (M k) := by
  unfold QF; conv_rhs => rw [sc3]
  sr
theorem QF_mul (n x) (c : ℝ) (f g : ℕ → ℝ) : QF n x (fun a b => c * f a * g b) = c * (∑ a ∈ range n, x a * f a) * ∑ a ∈ range n, x a * g a := by
  rw [mul_assoc, sum_mul_sum, QF]; /-> ⊢ ∑ a ∈ range n, ∑ b ∈ range n, x a * (c * f a * g b) * x b = c * ∑ i ∈ range n, ∑ j ∈ range n, x i * f i * (x j * g j) -/ sr
variable [Fact Facts]
theorem al_p : 0 < al := F_par.1
theorem be_p : 0 ≤ be := F_par.2.1
theorem c0_p : 10 ≤ c0 := F_par.2.2.1
@[fun_prop] theorem uw_c : Continuous uw := by
  have := al_p; have := be_p
  --> this✝ : 0 < al;  this : 0 ≤ be
  exact continuous_id.div (by fun_prop) fun _ => by positivity
theorem fam {f l k} (hk : k < cn f l) (hl : l < 6 := by omega) (hf : f < 2 := by omega) :
    lr (ofs f l + k) = l ∧ pw (ofs f l + k) = lr (ofs f l + k) + 1 ∧ pw (ofs f l + k) + dn (ofs f l + k) ≤ 60 := by
  have := F_fam f hf l hl k hk; /-> this : lr (ofs f l + k) = l ∧ pw (ofs f l + k) = l + 1 ∧ l + 1 + dn (ofs f l + k) ≤ 60 -/ omega
theorem radial {l} (hl : l < 6) (U : C1 ℝ) (τ o : ℕ → ℝ) (ho : ∀ k < cn 0 l, HI (mI 0 2) (fun r => r * Ff (ofs 0 l + k) r * U.1 r) (o k)) : ∃ b : ℕ → ℝ,
    ∑ k ∈ range (cn 0 l), dpp (ofs 0 l + k) * o k * o k - ∑ k ∈ range (cn 1 l), (gam (ofs 1 l + k) * τ k * τ k + 2 * b k * τ k) ≤
      ∫ r, (r ^ 2 * D 1 U.1 r ^ 2 / 2 + (l * (l + 1) / 2 + c0 * r ^ 2 - 19 * r) * U.1 r ^ 2 - uw r * (U.1 r + RO l o b r) ^ 2) ∂mI 0 2 := by
  obtain ⟨p, hp, O⟩ := proj bR (fun _ _ => ic fun _ => by ring) bR_0 (xk '' (range 70 : Finset ℕ)) (Set.toFinite _) U
  --> p : ↥(C1 ℝ);  hp : p ∈ Submodule.span ℝ (xk '' ↑(range 70))
  --> O : ∀ q ∈ Submodule.span ℝ (xk '' ↑(range 70)), (bR q) (U - p) = 0
  replace O (k) (h : k < 70) := O (xk k) (Submodule.subset_span ⟨k, by simpa, rfl⟩)
  --> O : ∀ k < 70, (bR (xk k)) (U - p) = 0
  obtain ⟨y, hy⟩ := (Submodule.mem_span_image_finset_iff_exists_fun' ℝ).1 hp
  --> y : ℕ → ℝ;  hy : ∑ i ∈ range 70, y i • xk i = p
  obtain ⟨e, rfl⟩ : ∃ e, U = p + e := ⟨U - p, by simp⟩
  --> ⊢ ∃ b, … ≤ ∫ (r : ℝ), r ^ 2 * D 1 (↑(p + e)) r ^ 2 / 2 + … * ↑(p + e) r ^ 2 - uw r * (↑(p + e) r + RO l o b r) ^ 2 ∂mI 0 2
  simp only [add_sub_cancel_left] at O
  --> O : ∀ k < 70, (bR (xk k)) e = 0
  have Z1 {q} (h : IsP 69 q) : HI (mI 0 2) (fun r => r * q r * e.1 r) 0 := by
    obtain ⟨c, rfl⟩ := h.rep
    --> c : ℕ → ℝ;  h : IsP 69 (pl (69 + 1) c)  ⊢ HI (mI 0 2) (fun r => r * pl (69 + 1) c r * ↑e r) 0
    exact (HI.rs 70 fun k _ => (bR_h (xk k) e).mul (c k)).cg (fun r => by unfold pl xk; sr) (rz fun k h => by simp [O k h])
  have Z2 {q} (h : IsP 68 q) : HI (mI 0 2) (fun r => r ^ 2 * (2 - r) * q r * D 1 e.1 r) 0 := by
    obtain ⟨c, rfl⟩ := h.rep
    --> c : ℕ → ℝ;  h : IsP 68 (pl (68 + 1) c)
    --> ⊢ HI (mI 0 2) (fun r => r ^ 2 * (2 - r) * pl (68 + 1) c r * D 1 (↑e) r) 0
    exact (HI.rs 69 fun k _ => (ribp k e).mul (c k)).cg (fun r => by unfold pl; sr) (rz fun k h => by simp [O k (by omega), O (k + 1) (by omega)])
  obtain ⟨x, x1, x2⟩ : ∃ x : ℕ → ℝ, (∀ a < 70, x a = y a) ∧ ∀ k, x (70 + k) = τ k := ⟨fun a => if a < 70 then y a else τ (a - 70), fun _ h => if_pos h, by simp⟩
  have PS : 0 ≤ QF _ x _ := F_rad l hl x
  --> PS : 0 ≤ QF (70 + cn 1 l) x fun a b => ∑ s ∈ range 256, ∑ t ∈ range 11, Vw l t a s * Vv l (f2 t) b s - ∑ k ∈ range (cn 0 l), dpp (ofs 0 l + k) * omm (ofs 0 l + k) a * omm (ofs 0 l + k) b + ∑ k ∈ range (cn 1 l), (gam (ofs 1 l + k) * ta k a * ta k b + 2 * lb l k a * ta k b)
  generalize hn : 70 + cn 1 l = n at PS
  --> n : ℕ;  hn : 70 + cn 1 l = n;  PS : 0 ≤ QF n x …
  obtain ⟨V, hV⟩ : ∃ V : ℕ → ℝ → ℝ, ∀ j r, ∑ a ∈ range n, x a * Vf l j a r = V j r := ⟨_, fun _ _ => rfl⟩
  obtain ⟨b, hb⟩ : ∃ b : ℕ → ℝ, ∀ k, ∑ a ∈ range n, x a * lb l k a = b k := ⟨_, fun _ => rfl⟩
  use b
  --> ⊢ ∑ k ∈ range (cn 0 l), dpp (ofs 0 l + k) * o k * o k - ∑ k ∈ range (cn 1 l), (gam (ofs 1 l + k) * τ k * τ k + 2 * b k * τ k) ≤ ∫ (r : ℝ), r ^ 2 * D 1 (↑(p + e)) r ^ 2 / 2 + (↑l * (↑l + 1) / 2 + c0 * r ^ 2 - 19 * r) * ↑(p + e) r ^ 2 - uw r * (↑(p + e) r + RO l o b r) ^ 2 ∂mI 0 2
  have X (f : ℕ → ℝ) : ∑ a ∈ range n, x a * (if a < 70 then f a else 0) = ∑ a ∈ range 70, y a * f a := by
    rw [rext (n := 70) (by omega) fun i h _ => by simp [h.not_gt]]; /-> ⊢ (∑ i ∈ range 70, x i * if i < 70 then f i else 0) = ∑ a ∈ range 70, y a * f a -/ exact rc fun a h => by simp [h, x1]
  have pe : p.1 = pl 70 y := by ext r; /-> r : ℝ  ⊢ ↑p r = pl 70 y r -/ simp [← hy, pl, xk]
  have Vp (r) : ∑ a ∈ range n, x a * pv a r = p.1 r := by rw [pe]; /-> ⊢ ∑ a ∈ range n, x a * pv a r = pl 70 y r -/ exact X _
  have V4 (r) : V 4 r = p.1 r := by rw [← hV, ← Vp]; /-> ⊢ ∑ a ∈ range n, x a * Vf l 4 a r = ∑ a ∈ range n, x a * pv a r -/ rfl
  have V5 (r) : V 5 r = ∑ a ∈ range 70, y a * (a * r ^ (a - 1)) := by rw [← hV, ← X]; /-> ⊢ ∑ a ∈ range n, x a * Vf l 5 a r = ∑ a ∈ range n, x a * if a < 70 then ↑a * r ^ (a - 1) else 0 -/ rfl
  have V5' (r) : D 1 p.1 r = V 5 r := (C1.hd p r).unique (by rw [V5, pe]; /-> r : ℝ  ⊢ HasDerivAt (pl 70 y) (∑ a ∈ range 70, y a * (↑a * r ^ (a - 1))) r -/ exact .fun_sum fun a _ => (hasDerivAt_pow a r).const_mul _)
  have Pp : IsP 69 p.1 := by simpa [pe] using IsP.ppl 0 70 y le_rfl
  have P4 : IsP 69 (V 4) := Pp.cg fun r => (V4 r).symm
  have P5 : IsP 68 (V 5) := (IsP.sum fun a _ => (((IsP.pow _).cm _).cm _).le).cg fun r => (V5 r).symm
  have P0 (j) (h : j < 4) : IsP 67 (V j) := (IsP.sum (m := n) fun a _ => (IsP.ppl 0 68 (ly l j a) le_rfl).cm (x a)).cg fun r => by simp [← hV, Vf, h, pl]
  have OM (k) (h : k < cn 0 l) : ∑ a ∈ range n, x a * omm (ofs 0 l + k) a = o k := by
    have F : IsP 59 (Ff (ofs 0 l + k)) := IsP.ppl _ _ _ (fam h).2.2
    rw [(ho k h).eq (((IsP.id.mul F).mul Pp).quad.add (Z1 F.le)) fun r => by simp [mul_add], add_zero]
    --> ⊢ … = ∑ s ∈ range 256, wq s * (xn s * Ff (ofs 0 l + k) (xn s) * ↑p (xn s))
    simp only [omm, Fv, ← Vp, mul_sum]; rw [sum_comm]; /-> ⊢ ∑ y ∈ range 256, ∑ x_1 ∈ range n, x x_1 * (wq y * (xn y * Ff (ofs 0 l + k) (xn y) * pv x_1 (xn y))) = ∑ x_1 ∈ range 256, ∑ i ∈ range n, wq x_1 * (xn x_1 * Ff (ofs 0 l + k) (xn x_1) * (x i * pv i (xn x_1))) -/ sr
  have V6 (r) : V 6 r = V 4 r + RO l o b r := by
    rw [V4, ← Vp, ← hV, RO, rc (n := cn 0 l) fun k h => by rw [← OM k h]]
    --> ⊢ ∑ a ∈ range n, x a * Vf l 6 a r = ∑ a ∈ range n, x a * pv a r + (-∑ i ∈ range (cn 0 l), (∑ a ∈ range n, x a * omm (ofs 0 l + i) a) * Rf (ofs 0 l + i) r + ∑ k ∈ range (cn 1 l), b k * Rf (ofs 1 l + k) r)
    simp only [← hb, sum_mul, sum_comm (t := range n), ← sum_neg_distrib, ← sum_add_distrib]
    --> ⊢ ∑ a ∈ range n, x a * Vf l 6 a r = ∑ x_1 ∈ range n, (x x_1 * pv x_1 r + (∑ x_2 ∈ range (cn 0 l), -(x x_1 * omm (ofs 0 l + x_2) x_1 * Rf (ofs 0 l + x_2) r) + ∑ x_2 ∈ range (cn 1 l), x x_1 * lb l x_2 x_1 * Rf (ofs 1 l + x_2) r))
    refine rc fun a _ => ?_
    --> a : ℕ;  x✝ : a < n
    --> ⊢ x a * Vf l 6 a r = x a * pv a r + (∑ x_1 ∈ range (cn 0 l), -(x a * omm (ofs 0 l + x_1) a * Rf (ofs 0 l + x_1) r) + ∑ x_1 ∈ range (cn 1 l), x a * lb l x_1 a * Rf (ofs 1 l + x_1) r)
    simp [Vf, mul_assoc, ← mul_sum]; /-> ⊢ x a * (pv a r - ∑ k ∈ range (cn 0 l), omm (ofs 0 l + k) a * Rf (ofs 0 l + k) r + ∑ k ∈ range (cn 1 l), lb l k a * Rf (ofs 1 l + k) r) = x a * pv a r + (-(x a * ∑ i ∈ range (cn 0 l), omm (ofs 0 l + i) a * Rf (ofs 0 l + i) r) + x a * ∑ i ∈ range (cn 1 l), lb l i a * Rf (ofs 1 l + i) r) -/ ring
  have PR (f) (hf : f < 2) (c : ℕ → ℝ) : IsP 69 fun r => ∑ k ∈ range (cn f l), c k * Rf (ofs f l + k) r :=
    .sum fun k h => (IsP.ppl _ _ _ (by have := fam h; omega)).cm _
  have P6 : IsP 69 (V 6) := ((P4.sub (PR 0 (by omega) o)).add (PR 1 (by omega) b)).cg fun r => by rw [V6, RO]; /-> r : ℝ  ⊢ V 4 r - ∑ k ∈ range (cn 0 l), o k * Rf (ofs 0 l + k) r + ∑ k ∈ range (cn 1 l), b k * Rf (ofs 1 l + k) r = V 4 r + (-∑ k ∈ range (cn 0 l), o k * Rf (ofs 0 l + k) r + ∑ k ∈ range (cn 1 l), b k * Rf (ofs 1 l + k) r) -/ ring
  have PA (j) (h : j < 7) : IsP 69 (V j) := by
    by_cases k : j < 4
    --> k : j < 4
    · exact (P0 j k).le
    --> k : ¬j < 4
    · interval_cases j; /-> h : 4 < 7;  k : ¬4 < 4  ⊢ IsP 69 (V 4) -/ exacts [P4, P5.le, P6]
  have PC (t) (h : t < 11) : IsP 5 (cf l t) := by
    have K (a b c d e : ℝ) : IsP 5 fun x => a * x ^ 1 + b * x ^ 2 + c * x ^ 3 + d * x ^ 4 + e * x ^ 5 := by
      repeat' apply IsP.add
      --> ⊢ IsP 5 fun x => a * x ^ 1
      all_goals exact ((IsP.pow _).cm _).le
    interval_cases t <;> [apply (K 0 (1/2) (-1/4) 0 0).cg; apply (K 0 0 1 (-1/2) 0).cg; apply (K 0 0 (-1) 1 (-1/4)).cg; apply (K 0 (2*c0) 0 0 0).cg;
      apply (K 0 (-c0) 0 0 0).cg; apply (K (l*(l+1)) 0 0 0 0).cg; apply (K 0 (-(l*(l+1)/2)) 0 0 0).cg; apply (K (-19) 0 0 0 0).cg; apply (K (-1/al) 0 0 0 0).cg;
      apply (K 0 (2*be/al) 0 0 0).cg; apply (K 0 (-be*al/al) (-be*be/al) 0 0).cg] <;> intro x <;> simp [cf] <;> ring
  have ff : ∀ t < 11, f1 t < 7 ∧ f2 t < 7 := by decide
  have Q := (IsP.sum fun t h => ((PC t h).mul (PA _ (ff t h).1)).mul (PA _ (ff t h).2)).quad
  --> Q : HI (mI 0 2) (fun x => ∑ i ∈ range 11, cf l i x * V (f1 i) x * V (f2 i) x) (∑ s ∈ range 256, wq s * ∑ i ∈ range 11, cf l i (xn s) * V (f1 i) (xn s) * V (f2 i) (xn s))
  have R := (((Q.add (Z2 ((P5.add (IsP.id.mul (P0 2 (by omega)))).cm (1 / 2)))).add
    (Z1 (((IsP.id.mul (((P0 0 (by omega)).cm (2 * c0)).add ((P0 3 (by omega)).cm (2 * be / al)))).le.add ((PA 1 (by omega)).cm (l * (l + 1)))).sub ((P4.cm 38).add (P6.cm (2 / al)))))).add
    (((aR_h e e).mul (1 / 4)).sub ((bR_h e e).mul 1260)))
  refine le_trans ?_ (R.lea (HI.c _) (aeI fun r r0 r2 => ?_))
  --> ⊢ … ≤ ∑ s ∈ range 256, wq s * ∑ i ∈ range 11, cf l i (xn s) * V (f1 i) (xn s) * V (f2 i) (xn s) + 0 + 0 + (1 / 4 * (aR e) e - 1260 * (bR e) e)
  · simp only [QF_add, QF_sub, QF_sum, Vw, Vv, QF_mul, hV, hb] at PS
    --> PS : 0 ≤ ∑ x ∈ range 256, ∑ x_1 ∈ range 11, wq x * cf l x_1 (xn x) * V (f1 x_1) (xn x) * V (f2 x_1) (xn x) - ∑ x_1 ∈ range (cn 0 l), (dpp (ofs 0 l + x_1) * ∑ a ∈ range n, x a * omm (ofs 0 l + x_1) a) * ∑ a ∈ range n, x a * omm (ofs 0 l + x_1) a + ∑ x_1 ∈ range (cn 1 l), ((gam (ofs 1 l + x_1) * ∑ a ∈ range n, x a * ta x_1 a) * ∑ a ∈ range n, x a * ta x_1 a + 2 * b x_1 * ∑ a ∈ range n, x a * ta x_1 a)
    have T (k) (h : k < cn 1 l) : ∑ a ∈ range n, x a * ta k a = τ k := by simp [ta, x2, show 70 + k < n by omega]
    rw [rc (n := cn 0 l) fun k h => by rw [OM k h], rc (n := cn 1 l) fun k h => by rw [T k h]] at PS
    --> PS : 0 ≤ … - ∑ i ∈ range (cn 0 l), dpp (ofs 0 l + i) * o i * o i + ∑ i ∈ range (cn 1 l), (gam (ofs 1 l + i) * τ i * τ i + 2 * b i * τ i)
    simp only [mul_sum, ← mul_assoc]
    --> ⊢ … ≤ ∑ x ∈ range 256, ∑ x_1 ∈ range 11, wq x * cf l x_1 (xn x) * V (f1 x_1) (xn x) * V (f2 x_1) (xn x) + 0 + 0 + …
    linarith [rpoinc e O]
  --> r : ℝ;  r0 : 0 < r;  r2 : r < 2
  --> ⊢ ∑ i ∈ range 11, cf l i r * V (f1 i) r * V (f2 i) r + r ^ 2 * (2 - r) * (1 / 2 * (V 5 r + r * V 2 r)) * D 1 (↑e) r + r * (r * (2 * c0 * V 0 r + 2 * be / al * V 3 r) + ↑l * (↑l + 1) * V 1 r - (38 * V 4 r + 2 / al * V 6 r)) * ↑e r + (1 / 4 * (r ^ 2 * (2 - r) * D 1 (↑e) r * D 1 (↑e) r) - 1260 * (r * ↑e r * ↑e r)) ≤ …
  · have a := al_p; have := be_p; have c : 0 < c0 := by linarith [c0_p]
    --> a : 0 < al;  this : 0 ≤ be
    have m := sub_nonneg.2 F_par.2.2.2.1
    --> m : 0 ≤ 1260 - (19 + 1 / al)
    have : 0 ≤ r ^ 3 / 4 * (V 5 r + D 1 e.1 r - (2 - r) * V 2 r) ^ 2 + c0 * r ^ 2 * (V 4 r + e.1 r - V 0 r) ^ 2 + l * (l + 1) / 2 * (V 4 r + e.1 r - r * V 1 r) ^ 2
      + (1260 - (19 + 1 / al)) * r * e.1 r ^ 2 + r * (V 6 r + e.1 r - (al + be * r) * V 3 r) ^ 2 * (be * r / al / (al + be * r)) := by positivity
    refine sub_nonneg.1 (this.trans_eq ?_)
    simp [sum_range_succ, cf, f1, f2, C1.add, V5', ← V4, V6, uw, abs_of_pos r0]
    field_simp; ring
theorem barrier {r : ℝ} (a : 0 < r) (b : r < 2) : uw r ≤ 21 - 19 * r + c0 * r ^ 2 := by
  have := al_p; have := be_p; have c : 0 < c0 := by linarith [c0_p]
  --> this✝ : 0 < al;  this : 0 ≤ be
  have h := F_bar ⌊r * 10000⌋₊ ((Nat.floor_lt (by positivity)).2 (by push_cast; /-> ⊢ r * 10000 < 20000 -/ linarith))
  --> h : ↑(⌊r * 10000⌋₊ + 1) / 10000 ≤ (21 - 19 * (↑(⌊r * 10000⌋₊ + 1) / 10000) + c0 * (↑⌊r * 10000⌋₊ / 10000) ^ 2) * (al + be * (↑⌊r * 10000⌋₊ / 10000))
  have A := Nat.floor_le (a := r * 10000) (by positivity)
  --> A : ↑⌊r * 10000⌋₊ ≤ r * 10000
  have B := Nat.lt_floor_add_one (r * 10000)
  --> B : r * 10000 < ↑⌊r * 10000⌋₊ + 1
  generalize ⌊r * 10000⌋₊ = i at *
  --> i : ℕ
  --> h : ↑(i + 1) / 10000 ≤ (21 - 19 * (↑(i + 1) / 10000) + c0 * (↑i / 10000) ^ 2) * (al + be * (↑i / 10000))
  --> A : ↑i ≤ r * 10000;  B : r * 10000 < ↑i + 1
  push_cast at h
  --> h : (↑i + 1) / 10000 ≤ (21 - 19 * ((↑i + 1) / 10000) + c0 * (↑i / 10000) ^ 2) * (al + be * (↑i / 10000))
  rw [uw, abs_of_pos a, div_le_iff₀ (by positivity)]
  --> ⊢ r ≤ (21 - 19 * r + c0 * r ^ 2) * (al + be * r)
  have A : i / 10000 ≤ r := by linarith
  have B : r ≤ (i + 1) / 10000 := by linarith
  have P := (pos_of_mul_pos_left ((a.trans_le B).trans_le h) (by positivity)).le
  --> P : 0 ≤ 21 - 19 * ((↑i + 1) / 10000) + c0 * (↑i / 10000) ^ 2
  exact (B.trans h).trans (mul_le_mul_of_nonneg (by gcongr) (by gcongr) P (by positivity))
end
section
def wS : ℝ := √cS
theorem wS_p : 0 < wS := Real.sqrt_pos.2 cS_pos
theorem cS_e : cS = wS ^ 2 := (Real.sq_sqrt cS_pos.le).symm
def cut (f : Space → ℝ) (x : Space) : ℝ := if ‖x‖ < 2 then f x else 0
@[fun_prop] theorem cut_m {f} (h : Measurable f) : Measurable (cut f) := .ite (measurableSet_lt measurable_norm measurable_const) h measurable_const
theorem cut_z {f x} (h : 2 ≤ ‖x‖) : cut f x = 0 := if_neg h.not_gt
theorem cut_s {f r} (h : r ∈ Set.Ioo (0:ℝ) 2) (u : S2) : cut f (r • u.1) = f (r • u.1) := if_pos (by rw [nsm h.1]; /-> ⊢ r < 2 -/ exact h.2)
def orb (ρ a : ℕ) : Space → ℝ := cut fun x => Ff ρ ‖x‖ / ‖x‖ * Y a (dir x) / wS
@[fun_prop] theorem orb_m (ρ a) : Measurable (orb ρ a) := by unfold orb; /-> ⊢ Measurable (cut fun x => Ff ρ ‖x‖ / ‖x‖ * Y a (dir x) / wS) -/ fun_prop
theorem orb_z {ρ a x} (h : 2 ≤ ‖x‖) : orb ρ a x = 0 := cut_z h
theorem orb_s {ρ a r} (h : r ∈ Set.Ioo (0:ℝ) 2) (u : S2) : orb ρ a (r • u.1) = Ff ρ r / r * Y a u.1 / wS := by rw [orb, cut_s h, nsm h.1, dsm h.1]
theorem orb_h (ρ a τ b) : HI volume (fun x => orb ρ a x * orb τ b x) ((∫ r, Ff ρ r * Ff τ r ∂mI 0 2) * ∫ u, Y a u.1 * Y b u.1 ∂σ) := by
  have := wS_p
  --> this : 0 < wS
  refine (polarC (f := fun x => orb ρ a x * orb τ b x) (by fun_prop) (fun x h => by simp [orb_z h]) (fun r u => Ff ρ r * Ff τ r * (Y a u.1 * Y b u.1) / cS) (by fun_prop) fun r h u => ?_).cg (fun _ => rfl) ?_
  --> r : ℝ;  h : r ∈ Set.Ioo 0 2;  u : ↑S2
  --> ⊢ r ^ 2 * (orb ρ a (r • ↑u) * orb τ b (r • ↑u)) = Ff ρ r * Ff τ r * (Y a ↑u * Y b ↑u) / cS
  · have := h.1; simp only [orb_s h, cS_e]; /-> this : 0 < r  ⊢ r ^ 2 * (Ff ρ r / r * Y a ↑u / wS * (Ff τ r / r * Y b ↑u / wS)) = Ff ρ r * Ff τ r * (Y a ↑u * Y b ↑u) / wS ^ 2 -/ field_simp
  --> ⊢ cS * ∫ (r : ℝ), ∫ (u : ↑S2), Ff ρ r * Ff τ r * (Y a ↑u * Y b ↑u) / cS ∂σ ∂mI 0 2 = … * ∫ (u : ↑S2), Y a ↑u * Y b ↑u ∂σ
  · simp only [integral_div, integral_const_mul, integral_mul_const, cS_e]; /-> ⊢ wS ^ 2 * (((∫ (a : ℝ), Ff ρ a * Ff τ a ∂mI 0 2) * ∫ (a_1 : ↑S2), Y a ↑a_1 * Y b ↑a_1 ∂σ) / wS ^ 2) = (∫ (a : ℝ), Ff ρ a * Ff τ a ∂mI 0 2) * ∫ (a_1 : ↑S2), Y a ↑a_1 * Y b ↑a_1 ∂σ -/ field_simp
theorem orb_l (ρ a) : L2 (orb ρ a) := .of (orb_m _ _).aestronglyMeasurable (orb_h ..).1
@[fun_prop] theorem omg_c : Continuous omg := by unfold omg; /-> ⊢ Continuous fun x => al * x + be * x ^ 2 -/ fun_prop
def ωb : Space → ℝ := cut fun x => omg ‖x‖
theorem ωb_b : Bd ωb := by
  obtain ⟨C, h⟩ := (isCompact_Icc (a := 0) (b := 2)).exists_bound_of_continuousOn omg_c.continuousOn
  --> C : ℝ;  h : ∀ x ∈ Set.Icc 0 2, ‖omg x‖ ≤ C
  refine ⟨by unfold ωb; fun_prop, max C 0, fun x => ?_⟩
  --> x : Space  ⊢ |ωb x| ≤ max C 0
  unfold ωb cut; split_ifs with k
  --> k : ‖x‖ < 2  ⊢ |(fun x => omg ‖x‖) x| ≤ max C 0
  exacts [le_max_of_le_left (h _ ⟨norm_nonneg _, k.le⟩), by simp]
def FS (f : ℕ) (F : ℕ → ℕ → ℝ) := ∑ a ∈ range 36, ∑ k ∈ range (cn f (lof a)), F (ofs f (lof a) + k) a
def Gb (t s : Space → ℝ) := ip (fun x => ωb x * t x) s + FS 1 fun ρ a => gam ρ * ip t (orb ρ a) * ip s (orb ρ a)
def hd (u : Space → ℝ) (x : Space) := (∑ k, D (e3 k) u x ^ 2) / 2 + (c0 - 19 / ‖x‖) * u x ^ 2
theorem D_exp (f : Space → ℝ) (v x : Space) : D v f x = v 0 * D (e3 0) f x + v 1 * D (e3 1) f x + v 2 * D (e3 2) f x := by
  have : v = v 0 • e3 0 + v 1 • e3 1 + v 2 • e3 2 := by ext i; fin_cases i <;> simp [e3]
  conv_lhs => rw [this]
  simp [D]
theorem avd {G H : ℝ → S2 → ℝ} (c : Continuous fun p : ℝ × S2 => G p.1 p.2) (c' : Continuous fun p : ℝ × S2 => H p.1 p.2) (d : ∀ r u, HasDerivAt (G · u) (H r u) r) :
    ∃ U : C1 ℝ, (∀ r, HI σ (G r) (U.1 r)) ∧ ∀ r, HI σ (H r) (D 1 U.1 r) := by
  have g (r) := HI.s (G r) (c.comp (.prodMk_right r))
  --> g : ∀ (r : ℝ), HI σ (G r) (∫ (u : ↑S2), G r u ∂σ)
  have h (r) := HI.s (H r) (c'.comp (.prodMk_right r))
  --> h : ∀ (r : ℝ), HI σ (H r) (∫ (u : ↑S2), H r u ∂σ)
  have K (r) : HasDerivAt (fun r => ∫ u, G r u ∂σ) (∫ u, H r u ∂σ) r := by
    obtain ⟨C, b⟩ := ((isCompact_closedBall r 1).prod isCompact_univ).exists_bound_of_continuousOn c'.continuousOn
    --> C : ℝ;  b : ∀ x ∈ Metric.closedBall r 1 ×ˢ Set.univ, ‖H x.1 x.2‖ ≤ C
    exact (hasDerivAt_integral_of_dominated_loc_of_deriv_le (F' := H) (bound := fun _ => C) (Metric.closedBall_mem_nhds r one_pos) (.of_forall fun r => (g r).1.1) (g r).1 (h r).1.1
      (.of_forall fun u x k => b (x, u) ⟨k, trivial⟩) (integrable_const _) (.of_forall fun u x _ => d x u)).2
  exact ⟨⟨_, contDiff_one_iff_deriv.2 ⟨fun r => (K r).differentiableAt, by rw [funext fun r => (K r).deriv]; exact avc c'⟩⟩, g, fun r => (h r).cg (fun _ => rfl) (K r).deriv.symm⟩
variable [Fact Facts]
theorem bessel {f : S2 → ℝ} {c : ℕ → ℝ} {v} (h : ∀ a, HI σ (fun u => f u * Y a u.1) (c a)) (k : HI σ (fun u => f u * f u) v) (w : ℕ → ℝ) :
    HI σ (fun u => (f u + Sy 36 w u.1) ^ 2) (v + ∑ a ∈ range 36, ((c a + w a) ^ 2 - c a ^ 2)) :=
  (k.add (((Sy_h (n := 36) w fun a _ => h a).mul 2).add (Sy_h w (Sy_Y (n := 36) w (by omega))))).cg (fun _ => by ring) (by congr 1; /-> ⊢ 2 * ∑ a ∈ range 36, w a * c a + ∑ a ∈ range 36, w a * w a = ∑ a ∈ range 36, ((c a + w a) ^ 2 - c a ^ 2) -/ sr)
theorem bessel0 {f : S2 → ℝ} {c : ℕ → ℝ} {v} (h : ∀ a, HI σ (fun u => f u * Y a u.1) (c a)) (k : HI σ (fun u => f u * f u) v) : ∑ a ∈ range 36, c a ^ 2 ≤ v := by
  simpa using HI.zero.le (bessel h k fun a => -c a) fun _ => sq_nonneg _
theorem one {u t : Space → ℝ} {N} (cu : ContDiff ℝ 1 u) (lu : L2 u) (hN : HI volume (hd u) N) (lt : L2 t) (z : ∀ x, 2 ≤ ‖x‖ → t x = 0) :
    FS 0 (fun ρ a => dpp ρ * ip u (orb ρ a) * ip u (orb ρ a)) + 2 * (ip t u - FS 0 fun ρ a => ip u (orb ρ a) * ip t (orb ρ a)) - Gb t t ≤ N := by
  have c := cu.continuous; have dc := Dc cu; have du := cu.differentiable (by simp); have w0 := wS_p
  --> c : Continuous u;  dc : ∀ (v : Space), Continuous (D v u);  du : Differentiable ℝ u;  w0 : 0 < wS
  have (a : ℕ) := avd (G := fun r v => wS * u (r • v.1) * Y a v.1) (H := fun r v => wS * D v.1 u (r • v.1) * Y a v.1) (by fun_prop)
    (by simp only [D_exp u (Subtype.val _)]; fun_prop) fun r v => by
      --> a : ℕ;  r : ℝ;  v : ↑S2
      --> ⊢ HasDerivAt (fun x => wS * u (x • ↑v) * Y a ↑v) (wS * D (↑v) u (r • ↑v) * Y a ↑v) r
      have := (((du _).hasFDerivAt.comp_hasDerivAt r ((hasDerivAt_id' r).smul_const v.1)).const_mul wS).mul_const (Y a v.1)
      --> this : HasDerivAt (fun y => wS * (u ∘ fun y => y • ↑v) y * Y a ↑v) (wS * (fderiv ℝ u (r • ↑v)) (1 • ↑v) * Y a ↑v) r
      simpa [D] using this
  --> this : ∀ (a : ℕ), ∃ U, (∀ (r : ℝ), HI σ (fun v => wS * u (r • ↑v) * Y a ↑v) (↑U r)) ∧ ∀ (r : ℝ), HI σ (fun v => wS * D (↑v) u (r • ↑v) * Y a ↑v) (D 1 (↑U) r)
  choose U U0 U1 using this
  --> U : ℕ → ↥(C1 ℝ);  U0 : ∀ (a : ℕ) (r : ℝ), HI σ (fun v => wS * u (r • ↑v) * Y a ↑v) (↑(U a) r)
  --> U1 : ∀ (a : ℕ) (r : ℝ), HI σ (fun v => wS * D (↑v) u (r • ↑v) * Y a ↑v) (D 1 (↑(U a)) r)
  have O (ρ a) : HI (mI 0 2) (fun r => r * Ff ρ r * (U a).1 r) (ip u (orb ρ a)) := by
    refine (HI.c _).cg (fun _ => rfl) ?_
    --> ⊢ ∫ (x : ℝ), x * Ff ρ x * ↑(U a) x ∂mI 0 2 = ip u (orb ρ a)
    rw [ip, polar (lu.h (orb_l ρ a)).1 fun x h => by simp [orb_z h], ← integral_const_mul]
    --> ⊢ … = ∫ (a_1 : ℝ), cS * (a_1 ^ 2 * ∫ (u_1 : ↑S2), u (a_1 • ↑u_1) * orb ρ a (a_1 • ↑u_1) ∂σ) ∂mI 0 2
    refine setIntegral_congr_fun measurableSet_Ioo fun r h => ?_
    --> r : ℝ;  h : r ∈ Set.Ioo 0 2
    --> ⊢ r * Ff ρ r * ↑(U a) r = cS * (r ^ 2 * ∫ (u_1 : ↑S2), u (r • ↑u_1) * orb ρ a (r • ↑u_1) ∂σ)
    simp only [← (U0 a r).2, ← integral_const_mul, orb_s h, cS_e]
    --> ⊢ ∫ (a_1 : ↑S2), r * Ff ρ r * (wS * u (r • ↑a_1) * Y a ↑a_1) ∂σ = ∫ (a_1 : ↑S2), wS ^ 2 * (r ^ 2 * (u (r • ↑a_1) * (Ff ρ r / r * Y a ↑a_1 / wS))) ∂σ
    exact ic fun v => by have := h.1; /-> v : ↑S2;  this : 0 < r  ⊢ r * Ff ρ r * (wS * u (r • ↑v) * Y a ↑v) = wS ^ 2 * (r ^ 2 * (u (r • ↑v) * (Ff ρ r / r * Y a ↑v / wS))) -/ field_simp
  let o := fun a k => ip u (orb (ofs 0 (lof a) + k) a)
  have (a) (h : a < 36) := radial (lof_lt 6 h) (U a) (fun k => ip t (orb (ofs 1 (lof a) + k) a)) (o a) fun k _ => O _ _
  choose! b hb using this
  --> b : ℕ → ℕ → ℝ
  let g := fun x => u x + ∑ a ∈ range 36, (∑ k ∈ range (cn 1 (lof a)), b a k * orb (ofs 1 (lof a) + k) a x - ∑ k ∈ range (cn 0 (lof a)), o a k * orb (ofs 0 (lof a) + k) a x)
  let W := fun r a => RO (lof a) (o a) (b a) r
  have ge (r) (h : r ∈ Set.Ioo (0:ℝ) 2) (v : S2) : g (r • v.1) = (wS * u (r • v.1) + Sy 36 (W r) v.1) / wS := by
    rw [add_div, mul_div_cancel_left₀ _ w0.ne', Sy, sum_div]; simp only [g]; congr 1
    --> ⊢ ∑ a ∈ range 36, (∑ k ∈ range (cn 1 (lof a)), b a k * orb (ofs 1 (lof a) + k) a (r • ↑v) - ∑ k ∈ range (cn 0 (lof a)), o a k * orb (ofs 0 (lof a) + k) a (r • ↑v)) = ∑ i ∈ range 36, W r i * Y i ↑v / wS
    refine rc fun a ha => ?_
    --> a : ℕ;  ha : a < 36  ⊢ … - … = W r a * Y a ↑v / wS
    have := lof_lt 6 ha; have := h.1
    --> this✝ : lof a < 6;  this : 0 < r
    simp only [W, RO, neg_add_eq_sub, sub_mul, sub_div, sum_mul, sum_div, orb_s h]
    --> ⊢ ∑ x ∈ range (cn 1 (lof a)), b a x * (Ff (ofs 1 (lof a) + x) r / r * Y a ↑v / wS) - ∑ x ∈ range (cn 0 (lof a)), o a x * (Ff (ofs 0 (lof a) + x) r / r * Y a ↑v / wS) = ∑ i ∈ range (cn 1 (lof a)), b a i * Rf (ofs 1 (lof a) + i) r * Y a ↑v / wS - ∑ i ∈ range (cn 0 (lof a)), o a i * Rf (ofs 0 (lof a) + i) r * Y a ↑v / wS
    congr 1 <;> exact rc fun k hk => by rw [Ff_R (fam hk).2.1]; field_simp
  let G := fun (r : ℝ) (v : S2) => r ^ 2 * (∑ k, (wS * D (e3 k) u (r • v.1)) ^ 2) / 2 + (c0 * r ^ 2 - 19 * r) * (wS * u (r • v.1)) ^ 2 - uw r * (wS * u (r • v.1) + Sy 36 (W r) v.1) ^ 2
  have Gc : Continuous fun p : ℝ × S2 => G p.1 p.2 := by simp only [G, W, Sy]; /-> ⊢ Continuous fun p => (p.1 ^ 2 * ∑ k, (wS * D (e3 k) u (p.1 • ↑p.2)) ^ 2) / 2 + (c0 * p.1 ^ 2 - 19 * p.1) * (wS * u (p.1 • ↑p.2)) ^ 2 - uw p.1 * (wS * u (p.1 • ↑p.2) + ∑ x ∈ range 36, RO (lof x) (o x) (b x) p.1 * Y x ↑p.2) ^ 2 -/ fun_prop
  have a0 := al_p; have b0 := be_p
  --> a0 : 0 < al;  b0 : 0 ≤ be
  have P := polarC (f := cut fun x => hd u x - g x ^ 2 / omg ‖x‖) (by simp only [hd, g]; fun_prop) (fun _ => cut_z) (fun r v => G r v / cS) (Gc.div_const _) fun r h v => by
    --> r : ℝ;  h : r ∈ Set.Ioo 0 2;  v : ↑S2
    --> ⊢ r ^ 2 * cut (fun x => hd u x - g x ^ 2 / omg ‖x‖) (r • ↑v) = G r v / cS
    have := h.1
    --> this : 0 < r
    simp only [cut_s h, ge r h, hd, nsm h.1, G, Fin.sum_univ_three, omg, uw, abs_of_pos h.1, cS_e]; field_simp
  --> P : HI volume (cut fun x => hd u x - g x ^ 2 / omg ‖x‖) (cS * ∫ (r : ℝ), ∫ (u : ↑S2), G r u / cS ∂σ ∂mI 0 2)
  simp only [integral_div, mul_div_cancel₀ _ cS_pos.ne'] at P
  --> P : HI volume (cut fun x => hd u x - g x ^ 2 / omg ‖x‖) (∫ (a : ℝ), ∫ (a_1 : ↑S2), G a a_1 ∂σ ∂mI 0 2)
  have T := (lt.h lu).add (HI.rs 36 fun a _ => (HI.rs (cn 1 (lof a)) fun k _ => (lt.h (orb_l (ofs 1 (lof a) + k) a)).mul (b a k)).sub (HI.rs (cn 0 (lof a)) fun k _ => (lt.h (orb_l (ofs 0 (lof a) + k) a)).mul (o a k)))
  --> T : HI volume (fun x => t x * u x + ∑ i ∈ range 36, (∑ i_1 ∈ range (cn 1 (lof i)), b i i_1 * (t x * orb (ofs 1 (lof i) + i_1) i x) - ∑ i_1 ∈ range (cn 0 (lof i)), o i i_1 * (t x * orb (ofs 0 (lof i) + i_1) i x))) (ip t u + ∑ i ∈ range 36, (∑ i_1 ∈ range (cn 1 (lof i)), b i i_1 * ip t (orb (ofs 1 (lof i) + i_1) i) - ∑ i_1 ∈ range (cn 0 (lof i)), o i i_1 * ip t (orb (ofs 0 (lof i) + i_1) i)))
  replace T := T.cg (g := fun x => t x * g x) (fun x => by simp only [g, mul_add, mul_sum, mul_sub, mul_left_comm (t x)]) rfl
  --> T : HI volume (fun x => t x * g x) …
  have A := (P.add (T.mul 2)).lea (hN.add ((lt.bd ωb_b).h lt)) ((ae0 0).mono fun x x0 => by
    --> x : Space;  x0 : x ≠ 0
    --> ⊢ cut (fun x => hd u x - g x ^ 2 / omg ‖x‖) x + 2 * (t x * g x) ≤ hd u x + ωb x * t x * t x
    have x0 : 0 < ‖x‖ := by simpa
    unfold ωb cut; split_ifs with h
    --> h : ‖x‖ < 2
    --> ⊢ (fun x => hd u x - g x ^ 2 / omg ‖x‖) x + 2 * (t x * g x) ≤ hd u x + (fun x => omg ‖x‖) x * t x * t x
    · have : 0 < omg ‖x‖ := by unfold omg; /-> ⊢ 0 < al * ‖x‖ + be * ‖x‖ ^ 2 -/ positivity
      have : 0 ≤ (g x - omg ‖x‖ * t x) ^ 2 / omg ‖x‖ := by positivity
      refine sub_nonneg.1 (this.trans_eq ?_); field_simp; /-> ⊢ (g x - omg ‖x‖ * t x) ^ 2 = omg ‖x‖ * (hd u x + omg ‖x‖ * t x ^ 2) - (omg ‖x‖ * hd u x - g x ^ 2 + g x * omg ‖x‖ * t x * 2) -/ ring
    --> h : ¬‖x‖ < 2  ⊢ 0 + 2 * (t x * g x) ≤ hd u x + 0 * t x * t x
    · have : 0 ≤ c0 - 19 / ‖x‖ := by rw [sub_nonneg, div_le_iff₀ x0]; /-> ⊢ 19 ≤ c0 * ‖x‖ -/ nlinarith [c0_p]
      simp [z x (not_lt.1 h), hd]; /-> ⊢ 0 ≤ (∑ k, D (e3 k) u x ^ 2) / 2 + (c0 - 19 / ‖x‖) * u x ^ 2 -/ positivity)
  --> A : ∫ (a : ℝ), ∫ (a_1 : ↑S2), G a a_1 ∂σ ∂mI 0 2 + 2 * (ip t u + ∑ i ∈ range 36, (∑ i_1 ∈ range (cn 1 (lof i)), b i i_1 * ip t (orb (ofs 1 (lof i) + i_1) i) - ∑ i_1 ∈ range (cn 0 (lof i)), o i i_1 * ip t (orb (ofs 0 (lof i) + i_1) i))) ≤ N + ip (fun x => ωb x * t x) t
  have B := (rle hb).trans ((HI.rs 36 fun a _ => HI.c _).lea (HI.c _ (avc Gc)) (aeI fun r r0 r2 => by
    --> r : ℝ;  r0 : 0 < r;  r2 : r < 2
    --> ⊢ ∑ i ∈ range 36, (r ^ 2 * D 1 (↑(U i)) r ^ 2 / 2 + (↑(lof i) * (↑(lof i) + 1) / 2 + c0 * r ^ 2 - 19 * r) * ↑(U i) r ^ 2 - uw r * (↑(U i) r + RO (lof i) (o i) (b i) r) ^ 2) ≤ ∫ (u : ↑S2), G r u ∂σ
    let f : C1 Space := ⟨fun x => wS * u (r • x), (by fun_prop : ContDiff ℝ 1 fun x : Space => wS * u (r • x))⟩
    have fd (v x) : D v f.1 x = wS * (r * D v u (r • x)) := D_eq (C1.d f) (by
      --> v x : Space  ⊢ HasDerivAt (fun t => ↑f (x + t • v)) (wS * (r * D v u (r • x))) 0
      simpa [f, D, smul_comm r] using (D_line du (r • v) (r • x)).const_mul wS)
    have fa (a) : bS (cp (YP a)) f = (U a).1 r := (bS_h _ _).eq (U0 a r) fun _ => mul_comm _ _
    have p := poinc2 f
    --> p : 42 * (bS f) f + ∑ a ∈ range 36, (↑(lof a) * (↑(lof a) + 1) - 42) * (bS (cp (YP a))) f ^ 2 ≤ (aS f) f
    simp only [fa] at p
    --> p : 42 * (bS f) f + ∑ x ∈ range 36, (↑(lof x) * (↑(lof x) + 1) - 42) * ↑(U x) r ^ 2 ≤ (aS f) f
    have i1 := HI.s (fun v => (wS * D v.1 u (r • v.1)) * (wS * D v.1 u (r • v.1))) (by simp only [D_exp u (Subtype.val _)]; /-> ⊢ Continuous fun v => wS * ((↑v).ofLp 0 * D (e3 0) u (r • ↑v) + (↑v).ofLp 1 * D (e3 1) u (r • ↑v) + (↑v).ofLp 2 * D (e3 2) u (r • ↑v)) * (wS * ((↑v).ofLp 0 * D (e3 0) u (r • ↑v) + (↑v).ofLp 1 * D (e3 1) u (r • ↑v) + (↑v).ofLp 2 * D (e3 2) u (r • ↑v))) -/ fun_prop)
    --> i1 : HI σ (fun v => wS * D (↑v) u (r • ↑v) * (wS * D (↑v) u (r • ↑v))) (∫ (u_1 : ↑S2), wS * D (↑u_1) u (r • ↑u_1) * (wS * D (↑u_1) u (r • ↑u_1)) ∂σ)
    have i2 : HI σ (fun v => tg f.1 f.1 v.1) (aS f f) := HI.s _ (by clear_value f; unfold tg rd; /-> ⊢ Continuous fun v => ∑ k, D (e3 k) ↑f ↑v * D (e3 k) ↑f ↑v - ((↑v).ofLp 0 * D (e3 0) ↑f ↑v + (↑v).ofLp 1 * D (e3 1) ↑f ↑v + (↑v).ofLp 2 * D (e3 2) ↑f ↑v) * ((↑v).ofLp 0 * D (e3 0) ↑f ↑v + (↑v).ofLp 1 * D (e3 1) ↑f ↑v + (↑v).ofLp 2 * D (e3 2) ↑f ↑v) -/ fun_prop)
    have b1 := bessel0 (U1 · r) i1
    --> b1 : ∑ a ∈ range 36, D 1 (↑(U a)) r ^ 2 ≤ ∫ (u_1 : ↑S2), wS * D (↑u_1) u (r • ↑u_1) * (wS * D (↑u_1) u (r • ↑u_1)) ∂σ
    have b2 := bessel0 (U0 · r) (bS_h f f)
    --> b2 : ∑ a ∈ range 36, ↑(U a) r ^ 2 ≤ (bS f) f
    rw [(((((i1.mul (r ^ 2 / 2)).add (i2.mul (1 / 2))).add ((bS_h f f).mul (c0 * r ^ 2 - 19 * r))).sub ((bessel (U0 · r) (bS_h f f) (W r)).mul (uw r))).cg (g := G r)
      (fun v => by simp only [tg, rd, fd, G, Fin.sum_univ_three, D_exp u v.1]; simp only [f]; ring) rfl).2]
    --> ⊢ … ≤ r ^ 2 / 2 * ∫ (u_1 : ↑S2), wS * D (↑u_1) u (r • ↑u_1) * (wS * D (↑u_1) u (r • ↑u_1)) ∂σ + 1 / 2 * (aS f) f + (c0 * r ^ 2 - 19 * r) * (bS f) f - uw r * ((bS f) f + ∑ a ∈ range 36, ((↑(U a) r + W r a) ^ 2 - ↑(U a) r ^ 2))
    have q := mul_le_mul_of_nonneg_left b2 (sub_nonneg.2 (barrier r0 r2))
    --> q : (21 - 19 * r + c0 * r ^ 2 - uw r) * ∑ a ∈ range 36, ↑(U a) r ^ 2 ≤ (21 - 19 * r + c0 * r ^ 2 - uw r) * (bS f) f
    have q2 := mul_le_mul_of_nonneg_left b1 (sq_nonneg r)
    --> q2 : r ^ 2 * ∑ a ∈ range 36, D 1 (↑(U a)) r ^ 2 ≤ r ^ 2 * ∫ (u_1 : ↑S2), wS * D (↑u_1) u (r • ↑u_1) * (wS * D (↑u_1) u (r • ↑u_1)) ∂σ
    refine le_trans (le_of_eq (b := r ^ 2 / 2 * ∑ a ∈ range 36, D 1 (U a).1 r ^ 2 + 1 / 2 * ∑ a ∈ range 36, (lof a * (lof a + 1) - 42) * (U a).1 r ^ 2
      + (21 - 19 * r + c0 * r ^ 2 - uw r) * ∑ a ∈ range 36, (U a).1 r ^ 2 - uw r * ∑ a ∈ range 36, (((U a).1 r + W r a) ^ 2 - (U a).1 r ^ 2)) (by simp only [W]; sr)) ?_
    --> ⊢ r ^ 2 / 2 * ∑ a ∈ range 36, D 1 (↑(U a)) r ^ 2 + 1 / 2 * ∑ a ∈ range 36, (↑(lof a) * (↑(lof a) + 1) - 42) * ↑(U a) r ^ 2 + (21 - 19 * r + c0 * r ^ 2 - uw r) * ∑ a ∈ range 36, ↑(U a) r ^ 2 - uw r * … ≤ r ^ 2 / 2 * ∫ (u_1 : ↑S2), wS * D (↑u_1) u (r • ↑u_1) * (wS * D (↑u_1) u (r • ↑u_1)) ∂σ + 1 / 2 * (aS f) f + (c0 * r ^ 2 - 19 * r) * (bS f) f - uw r * ((bS f) f + ∑ a ∈ range 36, ((↑(U a) r + W r a) ^ 2 - ↑(U a) r ^ 2))
    linarith))
  --> B : ∑ i ∈ range 36, (∑ k ∈ range (cn 0 (lof i)), dpp (ofs 0 (lof i) + k) * o i k * o i k - ∑ k ∈ range (cn 1 (lof i)), (gam (ofs 1 (lof i) + k) * ip t (orb (ofs 1 (lof i) + k) i) * ip t (orb (ofs 1 (lof i) + k) i) + 2 * b i k * ip t (orb (ofs 1 (lof i) + k) i))) ≤ ∫ (x : ℝ), ∫ (u : ↑S2), G x u ∂σ ∂mI 0 2
  simp only [sum_sub_distrib, sum_add_distrib, mul_assoc (2:ℝ), ← mul_sum, o] at A B
  --> A : … + 2 * (ip t u + (∑ x ∈ range 36, ∑ i ∈ range (cn 1 (lof x)), b x i * ip t (orb (ofs 1 (lof x) + i) x) - ∑ x ∈ range 36, ∑ x_1 ∈ range (cn 0 (lof x)), ip u (orb (ofs 0 (lof x) + x_1) x) * ip t (orb (ofs 0 (lof x) + x_1) x))) ≤ N + ip (fun x => ωb x * t x) t
  --> B : ∑ x ∈ range 36, ∑ x_1 ∈ range (cn 0 (lof x)), dpp (ofs 0 (lof x) + x_1) * ip u (orb (ofs 0 (lof x) + x_1) x) * ip u (orb (ofs 0 (lof x) + x_1) x) - (∑ x ∈ range 36, ∑ x_1 ∈ range (cn 1 (lof x)), gam (ofs 1 (lof x) + x_1) * ip t (orb (ofs 1 (lof x) + x_1) x) * ip t (orb (ofs 1 (lof x) + x_1) x) + 2 * ∑ i ∈ range 36, ∑ i_1 ∈ range (cn 1 (lof i)), b i i_1 * ip t (orb (ofs 1 (lof i) + i_1) i)) ≤ …
  simp only [Gb, FS]; linarith
end
section
def LP : ℕ → ℝ → ℝ × ℝ
  | 0, _ => (1, 0)
  | l + 1, c => (c * (LP l c).1 + (c ^ 2 - 1) * (LP l c).2 / (l + 1), c * (LP l c).2 + (l + 1) * (LP l c).1)
def Le (l : ℕ) (c : ℝ) := (LP l c).1
def Lz (l : ℕ) (c : ℝ) := (c ^ 2 - 1) * (LP l c).2
@[simp] theorem Le_0 (c) : Le 0 c = 1 := rfl
@[fun_prop] theorem LP_c (l) : Continuous (LP l) := by
  induction l with
  --> ⊢ Continuous (LP 0)
  | zero => exact continuous_const
  --> ih : Continuous (LP l)  ⊢ Continuous (LP (l + 1))
  | succ l ih => show Continuous (fun c => LP (l + 1) c); simp only [LP]; /-> ⊢ Continuous fun c => (c * (LP l c).1 + (c ^ 2 - 1) * (LP l c).2 / (↑l + 1), c * (LP l c).2 + (↑l + 1) * (LP l c).1) -/ fun_prop
@[fun_prop] theorem Le_c (l) : Continuous (Le l) := (LP_c l).fst
@[fun_prop] theorem Lz_c (l) : Continuous (Lz l) := by unfold Lz; /-> ⊢ Continuous fun c => (c ^ 2 - 1) * (LP l c).2 -/ fun_prop
theorem hdc {f g : ℝ → ℝ} {a b x} (h : HasDerivAt f a x) (e : ∀ x, f x = g x) (k : a = b) : HasDerivAt g b x := funext e ▸ k ▸ h
theorem Le_d (l : ℕ) (c) : HasDerivAt (Le l) (LP l c).2 c ∧ HasDerivAt (Lz l) (l * (l + 1) * Le l c) c := by
  induction l with
  --> ⊢ HasDerivAt (Le 0) (LP 0 c).2 c ∧ HasDerivAt (Lz 0) (↑0 * (↑0 + 1) * Le 0 c) c
  | zero => exact ⟨hasDerivAt_const _ _, hdc (hasDerivAt_const c 0) (by simp [Lz, LP]) (by simp)⟩
  | succ l ih =>
    --> ih : HasDerivAt (Le l) (LP l c).2 c ∧ HasDerivAt (Lz l) (↑l * (↑l + 1) * Le l c) c
    --> ⊢ HasDerivAt (Le (l + 1)) (LP (l + 1) c).2 c ∧ HasDerivAt (Lz (l + 1)) (↑(l + 1) * (↑(l + 1) + 1) * Le (l + 1) c) c
    refine ⟨hdc (((hasDerivAt_id' c).fun_mul ih.1).fun_add (ih.2.div_const (l + 1))) (fun _ => rfl) ?_,
      hdc (((hasDerivAt_id' c).fun_mul ih.2).fun_add ((((hasDerivAt_pow 2 c).sub_const 1).fun_mul ih.1).const_mul (l + 1 : ℝ))) (fun _ => ?_) ?_⟩ <;>
    simp [Le, Lz, LP] <;> field_simp <;> ring
theorem Lz_e (l : ℕ) (c) : Lz l c = l * (c * Le l c - Le (l - 1) c) := by
  cases l <;> simp [Le, Lz, LP]; field_simp; /-> ⊢ (c ^ 2 - 1) * (c * (LP n✝ c).2 + (↑n✝ + 1) * (LP n✝ c).1) = c * (c * (↑n✝ + 1) * (LP n✝ c).1 + (c ^ 2 - 1) * (LP n✝ c).2) - (↑n✝ + 1) * (LP n✝ c).1 -/ ring
theorem bonnet (l : ℕ) (c) : (l + 1) * Le (l + 1) c = (2 * l + 1) * c * Le l c - l * Le (l - 1) c := by
  rw [show Le (l + 1) c = c * Le l c + Lz l c / (l + 1) from rfl, Lz_e]; field_simp; /-> ⊢ (↑l + 1) * c * Le l c + ↑l * (c * Le l c - Le (l - 1) c) = c * Le l c * (↑l * 2 + 1) - ↑l * Le (l - 1) c -/ ring
theorem Le_m (m l : ℕ) : HI (mI (-1) 1) (fun c => c ^ m * Le l c) (2 * ka m l) := by
  induction m using Nat.strong_induction_on generalizing l with | _ m ih =>
  --> ih : ∀ m_1 < m, ∀ (l : ℕ), HI (mI (-1) 1) (fun c => c ^ m_1 * Le l c) (2 * ka m_1 l)
  rcases m with _ | m
  --> ih : ∀ m < 0, ∀ (l : ℕ), HI (mI (-1) 1) (fun c => c ^ m * Le l c) (2 * ka m l)
  --> ⊢ HI (mI (-1) 1) (fun c => c ^ 0 * Le l c) (2 * ka 0 l)
  · rw [ka_0]; split_ifs with h
    --> h : l = 0  ⊢ HI (mI (-1) 1) (fun c => c ^ 0 * Le l c) (2 * 1)
    · exact (HI.pow (by norm_num) 0).cg (by simp [h]) (by norm_num)
    --> h : ¬l = 0  ⊢ HI (mI (-1) 1) (fun c => c ^ 0 * Le l c) (2 * 0)
    · exact ((HI.ftc (by norm_num) (fun c _ => (Le_d l c).2) (by fun_prop)).mul (1 / (l * (l + 1)))).cg (fun c => by field_simp) (by simp [Lz])
  --> ih : ∀ m_1 < m + 1, ∀ (l : ℕ), HI (mI (-1) 1) (fun c => c ^ m_1 * Le l c) (2 * ka m_1 l)
  --> ⊢ HI (mI (-1) 1) (fun c => c ^ (m + 1) * Le l c) (2 * ka (m + 1) l)
  refine (((HI.ftc (by norm_num) (fun c _ => (((hasDerivAt_pow (m + 2) c).fun_sub (hasDerivAt_pow m c)).fun_mul (Le_d l c).1)) (Continuous.continuousOn (by fun_prop))).add
    (((ih (m - 1) (by omega) l).mul m).add ((ih m (by omega) (l - 1)).mul l))).mul (1 / (m + l + 2))).cg (fun c => ?_) ?_
  --> c : ℝ
  --> ⊢ 1 / (↑m + ↑l + 2) * ((↑(m + 2) * c ^ (m + 2 - 1) - ↑m * c ^ (m - 1)) * Le l c + (c ^ (m + 2) - c ^ m) * (LP l c).2 + (↑m * (c ^ (m - 1) * Le l c) + ↑l * (c ^ m * Le (l - 1) c))) = c ^ (m + 1) * Le l c
  · have := Lz_e l c; unfold Lz at this
    --> this : (c ^ 2 - 1) * (LP l c).2 = ↑l * (c * Le l c - Le (l - 1) c)
    field_simp; simp; /-> ⊢ ((↑m + 2) * c ^ (m + 1) - ↑m * c ^ (m - 1)) * Le l c + (c ^ (m + 2) - c ^ m) * (LP l c).2 + (↑m * c ^ (m - 1) * Le l c + ↑l * c ^ m * Le (l - 1) c) = (↑m + ↑l + 2) * Le l c * c ^ (m + 1) -/ linear_combination c ^ m * this
  --> ⊢ 1 / (↑m + ↑l + 2) * ((1 ^ (m + 2) - 1 ^ m) * Le l 1 - ((-1) ^ (m + 2) - (-1) ^ m) * Le l (-1) + (↑m * (2 * ka (m - 1) l) + ↑l * (2 * ka m (l - 1)))) = 2 * ka (m + 1) l
  · simp [pow_add]; field_simp; /-> ⊢ ↑m * ka (m - 1) l + ↑l * ka m (l - 1) = (↑m + ↑l + 2) * ka (m + 1) l -/ linarith [ka_s m l]
theorem dt_m (v u) : dt v u ∈ Set.Icc (-1 : ℝ) 1 := by
  have := sum_mul_sq_le_sq_mul_sq univ (fun k => v.1 k) (fun k => u.1 k)
  simp only [Fin.sum_univ_three, usq, mul_one] at this
  exact abs_le.1 ((sq_le_one_iff_abs_le_one _).1 this)
theorem HI.ab {α} [MeasurableSpace α] {μ : Measure α} {f g a b} (h : HI μ f a) (k : HI μ g b) (e : ∀ᵐ x ∂μ, |f x| ≤ g x) : |a| ≤ b :=
  h.2 ▸ k.2 ▸ norm_integral_le_of_norm_le (f := f) k.1 e
theorem fh [Fact Facts] (v : S2) {a} (ha : a < 121) {F : ℝ → ℝ} (c : ContinuousOn F (Set.Icc (-1) 1)) {k} (h : HI (mI (-1) 1) (fun c => F c * Le (lof a) c) (2 * k)) :
    HI σ (fun u => F (dt v u) * Y a u.1) (k * Y a v.1) := by
  have I := HI.s (fun u => F (dt v u) * Y a u.1) ((c.comp_continuous (dt_c v) (dt_m v)).mul (by fun_prop))
  --> I : HI σ (fun u => F (dt v u) * Y a ↑u) (∫ (u : ↑S2), F (dt v u) * Y a ↑u ∂σ)
  have A := HI.s fun u => |Y a u.1|
  --> A : HI σ (fun u => |Y a ↑u|) (∫ (u : ↑S2), |Y a ↑u| ∂σ)
  have B := HI.con (a := -1) (b := 1) (f := fun c => |Y a v.1 / 2 * Le (lof a) c|) (Continuous.continuousOn (by fun_prop))
  --> B : HI (mI (-1) 1) (fun c => |Y a ↑v / 2 * Le (lof a) c|) (∫ (x : ℝ), |Y a ↑v / 2 * Le (lof a) x| ∂mI (-1) 1)
  refine I.cg (fun _ => rfl) (eq_of_forall_dist_le fun ε he => ?_)
  --> ε : ℝ;  he : ε > 0  ⊢ dist (∫ (u : ↑S2), F (dt v u) * Y a ↑u ∂σ) (k * Y a ↑v) ≤ ε
  obtain ⟨δ, d0, d1⟩ := exists_pos_mul_lt he ((∫ u, |Y a u.1| ∂σ) + ∫ c, |Y a v.1 / 2 * Le (lof a) c| ∂mI (-1) 1)
  --> δ : ℝ;  d0 : 0 < δ
  --> d1 : (∫ (u : ↑S2), |Y a ↑u| ∂σ + ∫ (c : ℝ), |Y a ↑v / 2 * Le (lof a) c| ∂mI (-1) 1) * δ < ε
  obtain ⟨p, hp⟩ := exists_polynomial_near_of_continuousOn _ _ F c δ d0
  --> p : Polynomial ℝ;  hp : ∀ x ∈ Set.Icc (-1) 1, |Polynomial.eval x p - F x| < δ
  have P1 : HI σ (fun u => p.eval (dt v u) * Y a u.1) ((∑ m ∈ range (p.natDegree + 1), p.coeff m * ka m (lof a)) * Y a v.1) :=
    (HI.rs (p.natDegree + 1) fun m _ => (fh0 v m _ _ (YP_h ha) (YP_L ha)).mul (p.coeff m)).cg (fun _ => by rw [p.eval_eq_sum_range, Y]; sr) (by rw [Y]; /-> ⊢ ∑ i ∈ range (p.natDegree + 1), p.coeff i * (ka i (lof a) * ev (YP a) ↑v) = (∑ m ∈ range (p.natDegree + 1), p.coeff m * ka m (lof a)) * ev (YP a) ↑v -/ sr)
  have P2 : HI (mI (-1) 1) (fun c => p.eval c * Le (lof a) c) (2 * ∑ m ∈ range (p.natDegree + 1), p.coeff m * ka m (lof a)) :=
    (HI.rs (p.natDegree + 1) fun m _ => (Le_m m (lof a)).mul (p.coeff m)).cg (fun _ => by rw [p.eval_eq_sum_range]; sr) (by sr)
  have A := (P1.sub I).ab (A.mul δ) (.of_forall fun u => by rw [← sub_mul, abs_mul]; gcongr; /-> u : ↑S2  ⊢ |Polynomial.eval (dt v u) p - F (dt v u)| ≤ δ -/ exact (hp _ (dt_m v u)).le)
  --> A : |(∑ m ∈ range (p.natDegree + 1), p.coeff m * ka m (lof a)) * Y a ↑v - ∫ (u : ↑S2), F (dt v u) * Y a ↑u ∂σ| ≤ δ * ∫ (u : ↑S2), |Y a ↑u| ∂σ
  have B := ((P2.sub h).mul (Y a v.1 / 2)).ab (B.mul δ) (aeI fun c x y => by rw [← sub_mul, mul_left_comm, abs_mul]; gcongr; /-> c : ℝ;  x : -1 < c;  y : c < 1  ⊢ |Polynomial.eval c p - F c| ≤ δ -/ exact (hp _ ⟨x.le, y.le⟩).le)
  --> B : |Y a ↑v / 2 * (2 * ∑ m ∈ range (p.natDegree + 1), p.coeff m * ka m (lof a) - 2 * k)| ≤ δ * ∫ (x : ℝ), |Y a ↑v / 2 * Le (lof a) x| ∂mI (-1) 1
  rw [Real.dist_eq]; rw [abs_le] at A B ⊢; constructor <;> linarith [A.1, A.2, B.1, B.2]
def ds (r s c : ℝ) := √(r ^ 2 + s ^ 2 - 2 * r * s * c)
@[fun_prop] theorem ds_c (r s) : Continuous (ds r s) := by unfold ds; fun_prop
theorem ds_n (r s : ℝ) (u v : S2) : ‖r • u.1 - s • v.1‖ = ds r s (dt v u) := by
  rw [← Real.sqrt_sq (norm_nonneg _), nsq, ds, dt]; congr 1; simp
  --> ⊢ (r * (↑u).ofLp 0 - s * (↑v).ofLp 0) ^ 2 + (r * (↑u).ofLp 1 - s * (↑v).ofLp 1) ^ 2 + (r * (↑u).ofLp 2 - s * (↑v).ofLp 2) ^ 2 = r ^ 2 + s ^ 2 - 2 * r * s * ((↑v).ofLp 0 * (↑u).ofLp 0 + (↑v).ofLp 1 * (↑u).ofLp 1 + (↑v).ofLp 2 * (↑u).ofLp 2)
  linear_combination r ^ 2 * usq u + s ^ 2 * usq v
structure RS (r s : ℝ) : Prop where
  r0 : 0 < r
  r2 : r < 2
  s0 : 0 < s
  s2 : s < 2
  ne : r ≠ s
def kw (W : ℝ → ℝ) (L : ℕ) (r s : ℝ) := (∫ c, W (ds r s c) * Le L c ∂mI (-1) 1) / 2
theorem kw_s (W L r s) : kw W L r s = kw W L s r := by unfold kw ds; /-> ⊢ (∫ (c : ℝ), W √(r ^ 2 + s ^ 2 - 2 * r * s * c) * Le L c ∂mI (-1) 1) / 2 = (∫ (c : ℝ), W √(s ^ 2 + r ^ 2 - 2 * s * r * c) * Le L c ∂mI (-1) 1) / 2 -/ ring_nf
abbrev KC (W : ℝ → ℝ) := ContinuousOn W (Set.Ioc 0 4)
def un (n : ℕ) (u : ℝ) := u ^ n / u ^ 2
theorem un_c (n) : KC (un n) := .div (by fun_prop) (by fun_prop) fun u h => pow_ne_zero _ h.1.ne'
def ph (n : ℕ) (t : ℝ) := if n = 0 then Real.log (1 + t) - Real.log (1 - t) else ((1 + t) ^ n - (1 - t) ^ n) / n
section
variable {r s : ℝ} (h : RS r s) {W : ℝ → ℝ}
include h
theorem RS.sym : RS s r := ⟨h.s0, h.s2, h.r0, h.r2, h.ne.symm⟩
theorem RS.m {c} (k : c ∈ Set.Icc (-1 : ℝ) 1) : ds r s c ∈ Set.Ioc (0:ℝ) 4 := by
  obtain ⟨a, b, c, d, e⟩ := h
  --> k : c✝ ∈ Set.Icc (-1) 1;  a : 0 < r;  b : r < 2;  c : 0 < s;  d : s < 2;  e : r ≠ s
  --> ⊢ ds r s c✝ ∈ Set.Ioc 0 4
  have := mul_pos a c; have := sq_pos_of_ne_zero (sub_ne_zero.2 e)
  --> this✝ : 0 < r * s;  this : 0 < (r - s) ^ 2
  exact ⟨Real.sqrt_pos.2 (by nlinarith [k.2]), Real.sqrt_le_iff.2 ⟨by norm_num, by nlinarith [k.1]⟩⟩
theorem RS.sq {c} (k : c ∈ Set.Icc (-1 : ℝ) 1) : ds r s c ^ 2 = r ^ 2 + s ^ 2 - 2 * r * s * c := Real.sq_sqrt (Real.sqrt_pos.1 (h.m k).1).le
theorem RS.d {c} (k : c ∈ Set.Icc (-1 : ℝ) 1) : HasDerivAt (ds r s) (-(r * s) / ds r s c) c :=
  hdc ((((hasDerivAt_id' c).const_mul (2 * r * s)).const_sub (r ^ 2 + s ^ 2)).sqrt (Real.sqrt_pos.1 (h.m k).1).ne') (fun _ => rfl) (by unfold ds; /-> ⊢ -(2 * r * s * 1) / (2 * √(r ^ 2 + s ^ 2 - 2 * r * s * c)) = -(r * s) / √(r ^ 2 + s ^ 2 - 2 * r * s * c) -/ ring)
theorem RS.co (c : KC W) : ContinuousOn (fun c => W (ds r s c)) (Set.Icc (-1) 1) := ContinuousOn.comp c (ds_c r s).continuousOn fun _ => h.m
theorem RS.k (c : KC W) (L) : HI (mI (-1) 1) (fun c => W (ds r s c) * Le L c) (2 * kw W L r s) :=
  (HI.con ((h.co c).fun_mul (Le_c L).continuousOn)).cg (fun _ => rfl) (by unfold kw; /-> ⊢ ∫ (x : ℝ), W (ds r s x) * Le L x ∂mI (-1) 1 = 2 * ((∫ (c : ℝ), W (ds r s c) * Le L c ∂mI (-1) 1) / 2) -/ ring)
theorem RS.e {f v w L} (k : HI (mI (-1) 1) f v) (e : ∀ c u, 0 < u → u ≤ 4 → u = ds r s c → u ^ 2 = r ^ 2 + s ^ 2 - 2 * r * s * c → f c = W u * Le L c) (z : v = 2 * w) : kw W L r s = w := by
  rw [kw, (k.on (fun c k => have k := Set.Ioo_subset_Icc_self k; e c _ (h.m k).1 (h.m k).2 rfl (h.sq k)) z).2]; /-> ⊢ 2 * w / 2 = w -/ ring
theorem RS.k0 (l : r < s) (n) : kw (un n) 0 r s = s ^ n * ph n (r / s) / (2 * r * s) := by
  have := h.r0; have := h.s0; have := sub_pos.2 l
  --> this✝¹ : 0 < r;  this✝ : 0 < s;  this : 0 < s - r
  have A : ds r s 1 = s - r := by rw [← Real.sqrt_sq this.le, ds]; /-> ⊢ √(r ^ 2 + s ^ 2 - 2 * r * s * 1) = √((s - r) ^ 2) -/ ring_nf
  have B : ds r s (-1) = s + r := by rw [← Real.sqrt_sq (x := s + r) (by positivity), ds]; /-> ⊢ √(r ^ 2 + s ^ 2 - 2 * r * s * -1) = √((s + r) ^ 2) -/ ring_nf
  have K (G : ℝ → ℝ) (d : ∀ u, 0 < u → HasDerivAt G (u * un n u) u) : kw (un n) 0 r s = (G (s + r) - G (s - r)) / (2 * r * s) :=
    h.e (HI.ftc (F := fun c => G (ds r s c) / -(r * s)) (by norm_num) (fun c k => hdc (((d _ (h.m k).1).comp c (h.d k)).div_const _) (fun _ => rfl)
      (by have := (h.m k).1; field_simp)) (h.co (un_c n))) (by intros; simp [*]) (by rw [A, B]; field_simp; /-> G : ℝ → ℝ;  d : ∀ (u : ℝ), 0 < u → HasDerivAt G (u * un n u) u  ⊢ -G (s - r) - -G (s + r) = G (s + r) - G (s - r) -/ ring)
  rw [ph, one_add_div h.s0.ne', one_sub_div h.s0.ne']
  --> ⊢ kw (un n) 0 r s = (s ^ n * if n = 0 then Real.log ((s + r) / s) - Real.log ((s - r) / s) else (((s + r) / s) ^ n - ((s - r) / s) ^ n) / ↑n) / (2 * r * s)
  rcases n with _ | n
  --> K : ∀ (G : ℝ → ℝ), (∀ (u : ℝ), 0 < u → HasDerivAt G (u * un 0 u) u) → kw (un 0) 0 r s = …
  --> ⊢ kw (un 0) 0 r s = (s ^ 0 * if 0 = 0 then … else (((s + r) / s) ^ 0 - ((s - r) / s) ^ 0) / ↑0) / (2 * r * s)
  · rw [K Real.log fun u k => (Real.hasDerivAt_log k.ne').congr_deriv (by unfold un; field_simp), Real.log_div, Real.log_div] <;> first | positivity | simp
  --> K : ∀ (G : ℝ → ℝ), (∀ (u : ℝ), 0 < u → HasDerivAt G (u * un (n + 1) u) u) → kw (un (n + 1)) 0 r s = …
  --> ⊢ kw (un (n + 1)) 0 r s = (s ^ (n + 1) * if n + 1 = 0 then … else (((s + r) / s) ^ (n + 1) - ((s - r) / s) ^ (n + 1)) / ↑(n + 1)) / (2 * r * s)
  · rw [K (fun u => u ^ (n + 1) / (n + 1)) fun u k => ((hasDerivAt_pow _ u).div_const _).congr_deriv (by simp [un]; field_simp; /-> u : ℝ;  k : 0 < u  ⊢ u ^ n * u = u ^ (n + 1) -/ ring)]
    --> ⊢ ((s + r) ^ (n + 1) / (↑n + 1) - (s - r) ^ (n + 1) / (↑n + 1)) / (2 * r * s) = …
    simp [div_pow]; /-> ⊢ … = s ^ (n + 1) * (((s + r) ^ (n + 1) / s ^ (n + 1) - (s - r) ^ (n + 1) / s ^ (n + 1)) / (↑n + 1)) / (2 * r * s) -/ field_simp
theorem RS.kr (n L : ℕ) : kw (un n) (L + 1) r s = 1 / (L + 1) * ((2 * L + 1) / (2 * r * s) * ((r ^ 2 + s ^ 2) * kw (un n) L r s - kw (un (n + 2)) L r s) - L * kw (un n) (L - 1) r s) := by
  have := h.r0; have := h.s0
  --> this✝ : 0 < r;  this : 0 < s
  refine h.e ((((((h.k (un_c n) L).mul (r ^ 2 + s ^ 2)).sub (h.k (un_c (n + 2)) L)).mul ((2 * L + 1) / (2 * r * s))).sub ((h.k (un_c n) (L - 1)).mul L)).mul (1 / (L + 1))) (fun c u _ _ e q => ?_) (by ring)
  --> c u : ℝ;  x✝¹ : 0 < u;  x✝ : u ≤ 4;  e : u = ds r s c;  q : u ^ 2 = r ^ 2 + s ^ 2 - 2 * r * s * c
  --> ⊢ 1 / (↑L + 1) * ((2 * ↑L + 1) / (2 * r * s) * ((r ^ 2 + s ^ 2) * (un n (ds r s c) * Le L c) - un (n + 2) (ds r s c) * Le L c) - ↑L * (un n (ds r s c) * Le (L - 1) c)) = un n u * Le (L + 1) c
  rw [← e, show un (n + 2) u = u ^ 2 * un n u by unfold un; ring, q]
  --> ⊢ 1 / (↑L + 1) * ((2 * ↑L + 1) / (2 * r * s) * ((r ^ 2 + s ^ 2) * (un n u * Le L c) - (r ^ 2 + s ^ 2 - 2 * r * s * c) * un n u * Le L c) - ↑L * (un n u * Le (L - 1) c)) = un n u * Le (L + 1) c
  field_simp; /-> ⊢ un n u * ((↑L * 2 + 1) * Le L c * (r ^ 2 + s ^ 2 - (r ^ 2 + s ^ 2 - 2 * r * s * c)) - ↑L * 2 * r * s * Le (L - 1) c) = (↑L + 1) * 2 * r * s * un n u * Le (L + 1) c -/ linear_combination -2 * r * s * un n u * bonnet L c
theorem RS.kv (l : r < s) (L : ℕ) : kw (un 1) L r s = r ^ L / s ^ (L + 1) / (2 * L + 1) := by
  have := h.r0; have := h.s0
  --> this✝ : 0 < r;  this : 0 < s
  induction L using Nat.twoStepInduction with
  --> ⊢ kw (un 1) 0 r s = r ^ 0 / s ^ (0 + 1) / (2 * ↑0 + 1)
  | zero => rw [h.k0 l]; simp [ph]; field_simp; /-> ⊢ 1 + 1 = 2 -/ ring
  --> ⊢ kw (un 1) 1 r s = r ^ 1 / s ^ (1 + 1) / (2 * ↑1 + 1)
  | one => rw [h.kr 1 0, h.k0 l, h.k0 l]; simp [ph]; field_simp; /-> ⊢ (r * (r ^ 2 + s ^ 2) * (1 + 1) * 3 - ((s + r) ^ 3 - (s - r) ^ 3)) * (2 + 1) = r ^ 3 * 2 ^ 2 * 3 -/ ring
  | more L a b =>
    --> a : kw (un 1) L r s = r ^ L / s ^ (L + 1) / (2 * ↑L + 1)
    --> b : kw (un 1) (L + 1) r s = r ^ (L + 1) / s ^ (L + 1 + 1) / (2 * ↑(L + 1) + 1)
    --> ⊢ kw (un 1) (L + 2) r s = r ^ (L + 2) / s ^ (L + 2 + 1) / (2 * ↑(L + 2) + 1)
    have Z := HI.ftc (a := -1) (b := 1) (by norm_num) (fun c k => (h.d k).fun_mul (Le_d (L + 1) c).2)
      (.fun_add (.fun_mul (.div (by fun_prop) (by fun_prop) fun c k => (h.m k).1.ne') (by fun_prop)) (by fun_prop))
    --> Z : HI (mI (-1) 1) (fun c => -(r * s) / ds r s c * Lz (L + 1) c + ds r s c * (↑(L + 1) * (↑(L + 1) + 1) * Le (L + 1) c)) (ds r s 1 * Lz (L + 1) 1 - ds r s (-1) * Lz (L + 1) (-1))
    refine h.e (((((h.k (un_c 1) (L + 1)).mul ((2 * L + 3) * (r ^ 2 + s ^ 2))).sub ((h.k (un_c 1) L).mul ((2 * L + 1) * r * s))).sub (Z.mul ((2 * L + 3) / (L + 1) / (L + 2)))).mul (1 / (r * s * (2 * L + 5))))
      (fun c u _ _ e q => ?_) (by rw [a, b]; simp [Lz]; field_simp; /-> ⊢ ((2 * ↑L + 3) * (r ^ 2 + s ^ 2) * r ^ (L + 1) * s ^ (L + 1) - s * r * s ^ (L + 1 + 1) * (2 * (↑L + 1) + 1) * r ^ L) * s ^ (L + 2 + 1) * (2 * (↑L + 2) + 1) = (2 * ↑L + 5) * s * r * s ^ (L + 1 + 1) * (2 * (↑L + 1) + 1) * s ^ (L + 1) * r ^ (L + 2) -/ ring)
    --> c u : ℝ;  x✝¹ : 0 < u;  x✝ : u ≤ 4;  e : u = ds r s c;  q : u ^ 2 = r ^ 2 + s ^ 2 - 2 * r * s * c
    --> ⊢ 1 / (r * s * (2 * ↑L + 5)) * ((2 * ↑L + 3) * (r ^ 2 + s ^ 2) * (un 1 (ds r s c) * Le (L + 1) c) - (2 * ↑L + 1) * r * s * (un 1 (ds r s c) * Le L c) - (2 * ↑L + 3) / (↑L + 1) / (↑L + 2) * (-(r * s) / ds r s c * Lz (L + 1) c + ds r s c * (↑(L + 1) * (↑(L + 1) + 1) * Le (L + 1) c))) = un 1 u * Le (L + 2) c
    have B := bonnet (L + 1) c
    --> B : (↑(L + 1) + 1) * Le (L + 1 + 1) c = (2 * ↑(L + 1) + 1) * c * Le (L + 1) c - ↑(L + 1) * Le (L + 1 - 1) c
    rw [mul_comm, ← eq_div_iff (by positivity)] at B
    --> B : Le (L + 1 + 1) c = ((2 * ↑(L + 1) + 1) * c * Le (L + 1) c - ↑(L + 1) * Le (L + 1 - 1) c) / (↑(L + 1) + 1)
    rw [← e, B, Lz_e, show r ^ 2 + s ^ 2 = u ^ 2 + 2 * r * s * c by linarith]; simp [un]; field_simp; /-> ⊢ (↑L + 1 + 1) * (((2 * ↑L + 3) * (u ^ 2 + 2 * s * r * c) * Le (L + 1) c - s * r * (2 * ↑L + 1) * Le L c) * (↑L + 2) - (2 * ↑L + 3) * (-(s * r * (c * Le (L + 1) c - Le L c)) + u ^ 2 * Le (L + 1) c * (↑L + 1 + 1))) = (2 * ↑L + 5) * s * r * (↑L + 2) * (c * Le (L + 1) c * (2 * (↑L + 1) + 1) - Le L c * (↑L + 1)) -/ ring
end
theorem lg_s (a : ℕ) : lg (a + 2) = lg a + 2 / (a + 1) := by
  rw [lg]; rcases a with _ | a <;> simp; (rw [lg]; simp); /-> ⊢ 2 / (↑a + 2) = 2 / (↑a + 1 + 1) -/ ring
theorem lg_h (a : ℕ) : HI (mI 0 1) (fun t => a * t ^ (a - 1) * ph 0 t) (lg a) := by
  have i : IntervalIntegrable (ph 0) volume 0 1 := by
    have A := (intervalIntegral.intervalIntegrable_log' (a := 1) (b := 2)).comp_add_left 1
    --> A : IntervalIntegrable (fun x => Real.log (1 + x)) volume (1 - 1) (2 - 1)
    have B := (intervalIntegral.intervalIntegrable_log' (a := 1) (b := 0)).comp_sub_left 1
    --> B : IntervalIntegrable (fun x => Real.log (1 - x)) volume (1 - 1) (1 - 0)
    norm_num at A B; /-> A : IntervalIntegrable (fun x => Real.log (1 + x)) volume 0 1;  B : IntervalIntegrable (fun x => Real.log (1 - x)) volume 0 1 -/ exact A.sub B
  have K (u v u' v' q w : ℝ → ℝ) (du : ∀ t, HasDerivAt u (u' t) t) (dv : ∀ t, HasDerivAt v (v' t) t) (cq : Continuous q) (cw : Continuous w)
      (e : ∀ t, u' t * ((1 + t) * Real.log (1 + t)) + u t * (Real.log (1 + t) + 1) + v' t * ((1 - t) * Real.log (1 - t)) - v t * (Real.log (1 - t) + 1) = q t * ph 0 t + w t) :
      HI (mI 0 1) (fun t => q t * ph 0 t + w t) (u 1 * (2 * Real.log 2)) := by
    have I := (i.continuousOn_mul cq.continuousOn).add (cw.intervalIntegrable _ _)
    --> I : IntervalIntegrable (fun x => q x * ph 0 x + w x) volume 0 1
    refine (HI.ivl zero_le_one I).cg (fun _ => rfl) ?_
    --> ⊢ ∫ (x : ℝ) in 0..1, q x * ph 0 x + w x = u 1 * (2 * Real.log 2)
    rw [intervalIntegral.integral_eq_sub_of_hasDerivAt_of_le (f := fun t => u t * ((1 + t) * Real.log (1 + t)) + v t * ((1 - t) * Real.log (1 - t))) zero_le_one _ _ I]
    --> ⊢ u 1 * ((1 + 1) * Real.log (1 + 1)) + v 1 * ((1 - 1) * Real.log (1 - 1)) - (u 0 * ((1 + 0) * Real.log (1 + 0)) + v 0 * ((1 - 0) * Real.log (1 - 0))) = u 1 * (2 * Real.log 2)
    · norm_num
    --> ⊢ ContinuousOn (fun t => u t * ((1 + t) * Real.log (1 + t)) + v t * ((1 - t) * Real.log (1 - t))) (Set.Icc 0 1)
    · exact (((continuous_iff_continuousAt.2 fun t => (du t).continuousAt).mul (Real.continuous_mul_log.comp' (by fun_prop))).add ((continuous_iff_continuousAt.2 fun t => (dv t).continuousAt).mul (Real.continuous_mul_log.comp' (by fun_prop)))).continuousOn
    --> ⊢ ∀ x ∈ Set.Ioo 0 1, HasDerivAt (fun t => u t * ((1 + t) * Real.log (1 + t)) + v t * ((1 - t) * Real.log (1 - t))) (q x * ph 0 x + w x) x
    · rintro t ⟨a, b⟩
      --> t : ℝ;  a : 0 < t;  b : t < 1  ⊢ HasDerivAt … (q t * ph 0 t + w t) t
      exact (((du t).fun_mul ((Real.hasDerivAt_mul_log (by linarith)).comp_const_add 1 t)).fun_add ((dv t).fun_mul ((Real.hasDerivAt_mul_log (by linarith)).comp_const_sub 1 t))).congr_deriv (by rw [← e]; /-> ⊢ u' t * ((1 + t) * Real.log (1 + t)) + u t * (Real.log (1 + t) + 1) + (v' t * ((1 - t) * Real.log (1 - t)) + v t * -(Real.log (1 - t) + 1)) = u' t * ((1 + t) * Real.log (1 + t)) + u t * (Real.log (1 + t) + 1) + v' t * ((1 - t) * Real.log (1 - t)) - v t * (Real.log (1 - t) + 1) -/ ring)
  induction a using Nat.twoStepInduction with
  --> ⊢ HI (mI 0 1) (fun t => ↑0 * t ^ (0 - 1) * ph 0 t) (lg 0)
  | zero => rw [lg]; /-> ⊢ HI (mI 0 1) … (if 0 = 0 then 0 else if 0 = 1 then 2 * Real.log 2 else if 0 = 2 then 2 else lg (0 - 2) + 2 / ↑(0 - 1)) -/ simpa using HI.zero
  --> ⊢ HI (mI 0 1) (fun t => ↑1 * t ^ (1 - 1) * ph 0 t) (lg 1)
  | one => rw [lg]; /-> ⊢ HI (mI 0 1) … (if 1 = 0 then 0 else if 1 = 1 then 2 * Real.log 2 else if 1 = 2 then 2 else lg (1 - 2) + 2 / ↑(1 - 1)) -/ simpa using K _ _ _ _ (fun _ => 1) (fun _ => 0) (hasDerivAt_const · 1) (hasDerivAt_const · 1) (by fun_prop) (by fun_prop) (by simp [ph])
  | more a ih _ =>
    --> ih : HI (mI 0 1) (fun t => ↑a * t ^ (a - 1) * ph 0 t) (lg a)
    --> a✝ : HI (mI 0 1) (fun t => ↑(a + 1) * t ^ (a + 1 - 1) * ph 0 t) (lg (a + 1))
    --> ⊢ HI (mI 0 1) (fun t => ↑(a + 2) * t ^ (a + 2 - 1) * ph 0 t) (lg (a + 2))
    have := K _ _ _ _ (fun t => (a + 2) * t ^ (a + 1) - a * t ^ (a - 1)) (fun t => -2 * t ^ a) (fun t => (hasDerivAt_pow (a + 1) t).fun_sub (hasDerivAt_pow a t))
      (fun t => (hasDerivAt_pow (a + 1) t).fun_add (hasDerivAt_pow a t)) (by fun_prop) (by fun_prop) (fun t => by cases a <;> simp [ph] <;> ring)
    --> this : HI (mI 0 1) (fun t => ((↑a + 2) * t ^ (a + 1) - ↑a * t ^ (a - 1)) * ph 0 t + -2 * t ^ a) ((1 ^ (a + 1) - 1 ^ a) * (2 * Real.log 2))
    exact ((this.add ih).add ((HI.p0 zero_le_one a).mul 2)).cg (fun t => by simp; ring) (by simp [lg_s]; /-> ⊢ 2 * (↑a + 1)⁻¹ = 2 / (↑a + 1) -/ ring)
theorem bt_h {n a} (h : n < 140) (k : a + 1 < 90) : HI (mI 0 1) (fun t => t ^ a * ph n t / 2) (bt 0 n (a + 1)) := by
  rw [bt, if_neg (by omega), if_pos rfl]; split_ifs with z
  --> z : n = 0  ⊢ HI (mI 0 1) (fun t => t ^ a * ph n t / 2) (lg (a + 1) / ↑(2 * (a + 1)))
  · exact ((lg_h (a + 1)).mul (1 / (2 * (a + 1)))).cg (fun t => by simp [z]; field_simp) (by simp; /-> ⊢ (↑a + 1)⁻¹ * 2⁻¹ * lg (a + 1) = lg (a + 1) / (2 * (↑a + 1)) -/ field_simp)
  --> z : ¬n = 0
  --> ⊢ HI (mI 0 1) (fun t => t ^ a * ph n t / 2) (∑ j ∈ range (n + 1), pch n j * (1 - (-1) ^ j) / ↑(2 * n) / ↑(a + 1 + j))
  · refine (HI.rs (n + 1) fun j _ => (HI.p0 zero_le_one (a + j)).mul (pch n j * (1 - (-1) ^ j) / (2 * n))).cg (fun t => ?_) (rc fun j _ => by simp; /-> j : ℕ;  x✝ : j < n + 1  ⊢ pch n j * (1 - (-1) ^ j) / (2 * ↑n) * (↑a + ↑j + 1)⁻¹ = pch n j * (1 - (-1) ^ j) / (2 * ↑n) / (↑a + 1 + ↑j) -/ ring)
    --> t : ℝ  ⊢ ∑ i ∈ range (n + 1), pch n i * (1 - (-1) ^ i) / (2 * ↑n) * t ^ (a + i) = t ^ a * ph n t / 2
    rw [ph, if_neg z, add_comm 1 t, sub_eq_neg_add 1 t, binom n (n + 1) (by omega), binom n (n + 1) (by omega)]; simp only [one_pow]; /-> ⊢ … = t ^ a * ((∑ x ∈ range (n + 1), pch n x * t ^ x * 1 - ∑ x ∈ range (n + 1), pch n x * (-t) ^ x * 1) / ↑n) / 2 -/ sr
abbrev m22 := (mI 0 2).prod (mI 0 2)
theorem tria {g : ℝ → ℝ} {v} (m : Measurable g) (h : HI (mI 0 1) g v) (N : ℕ) :
    HI m22 (fun p => if p.2 < p.1 then p.1 ^ N * g (p.2 / p.1) else 0) (2 ^ (N + 2) / (N + 2) * v) := by
  have K {g : ℝ → ℝ} {v} (h : HI (mI 0 1) g v) {s : ℝ} (a : 0 < s) (b : s < 2) : HI (mI 0 2) (fun r => if r < s then s ^ N * g (r / s) else 0) (v * s ^ (N + 1)) := by
    obtain ⟨i, e⟩ := h.ii zero_le_one
    --> i : IntervalIntegrable g volume 0 1;  e : ∫ (x : ℝ) in 0..1, g x = v
    have : IntervalIntegrable (fun r => g (r / s)) volume 0 s := by simpa [div_eq_mul_inv] using i.comp_mul_right (c := s⁻¹)
    rw [← add_zero (v * _)]
    --> ⊢ HI (mI 0 2) (fun r => if r < s then s ^ N * g (r / s) else 0) (v * s ^ (N + 1) + 0)
    refine HI.adj (((HI.ivl a.le this).mul (s ^ N)).on (fun r k => (if_pos k.2).symm) ?_) (HI.zero.on (fun r k => (if_neg k.1.not_gt).symm) rfl) a.le b.le
    --> ⊢ s ^ N * ∫ (x : ℝ) in 0..s, g (x / s) = v * s ^ (N + 1)
    simp [a.ne', e]; /-> ⊢ s ^ N * (s * v) = v * s ^ (N + 1) -/ ring
  have i : Integrable (fun p : ℝ × ℝ => if p.2 < p.1 then p.1 ^ N * g (p.2 / p.1) else 0) m22 := by
    refine (integrable_prod_iff (Measurable.ite (measurableSet_lt measurable_snd measurable_fst) (by fun_prop) measurable_const).aestronglyMeasurable).2 ⟨aeI fun s a b => (K h a b).1, ?_⟩
    --> ⊢ Integrable (fun x => ∫ (y : ℝ), ‖if (x, y).2 < (x, y).1 then (x, y).1 ^ N * g ((x, y).2 / (x, y).1) else 0‖ ∂mI 0 2) (mI 0 2)
    refine ((HI.p0 zero_le_two (N + 1)).mul _).1.congr (aeI fun s a b => (K (.of h.1.norm) a b).2.symm.trans (ic fun r => ?_))
    --> s : ℝ;  a : 0 < s;  b : s < 2;  r : ℝ
    --> ⊢ (if r < s then s ^ N * ‖g (r / s)‖ else 0) = ‖if (s, r).2 < (s, r).1 then (s, r).1 ^ N * g ((s, r).2 / (s, r).1) else 0‖
    dsimp only; /-> ⊢ (if r < s then s ^ N * ‖g (r / s)‖ else 0) = ‖if r < s then s ^ N * g (r / s) else 0‖ -/ split_ifs <;> simp [abs_of_pos a]
  refine ⟨i, (integral_prod _ i).trans (((HI.p0 zero_le_two (N + 1)).mul v).on (fun s k => (K h k.1 k.2).2.symm) (by push_cast; ring)).2⟩
theorem aeRS : ∀ᵐ p ∂m22, RS p.2 p.1 := by
  have A := ae_restrict_mem (μ := volume) (measurableSet_Ioo (a := (0:ℝ)) (b := 2))
  --> A : ∀ᵐ (x : ℝ) ∂volume.restrict (Set.Ioo 0 2), x ∈ Set.Ioo 0 2
  have B : ∀ᵐ p ∂m22, p.2 ≠ p.1 := (Measure.ae_prod_iff_ae_ae (measurableSet_eq_fun measurable_snd measurable_fst).compl).2 (.of_forall fun s => Measure.ae_ne _ s)
  filter_upwards [Measure.quasiMeasurePreserving_fst.ae A, Measure.quasiMeasurePreserving_snd.ae A, B] with p a b c using ⟨b.1, b.2, a.1, a.2, c⟩
theorem mom2 (L n a b : ℕ) (h : n + 2 * L < 140 ∧ a + L < 90 ∧ b + L < 90 ∧ L < a ∧ L < b) :
    HI m22 (fun p => p.2 ^ a * p.1 ^ b * kw (un n) L p.2 p.1) (2 ^ (a + b + n) / (a + b + n) * (bt L n a + bt L n b)) := by
  induction L using Nat.strong_induction_on generalizing n a b with | _ L ih =>
  --> ih : ∀ m < L, ∀ (n a b : ℕ), n + 2 * m < 140 ∧ a + m < 90 ∧ b + m < 90 ∧ m < a ∧ m < b → HI m22 (fun p => p.2 ^ a * p.1 ^ b * kw (un n) m p.2 p.1) (2 ^ (a + b + n) / (↑a + ↑b + ↑n) * (bt m n a + bt m n b))
  obtain _ | a := a; /-> h : n + 2 * L < 140 ∧ 0 + L < 90 ∧ b + L < 90 ∧ L < 0 ∧ L < b  ⊢ HI m22 (fun p => p.2 ^ 0 * p.1 ^ b * kw (un n) L p.2 p.1) (2 ^ (0 + b + n) / (↑0 + ↑b + ↑n) * (bt L n 0 + bt L n b)) -/ omega
  --> h : n + 2 * L < 140 ∧ a + 1 + L < 90 ∧ b + L < 90 ∧ L < a + 1 ∧ L < b
  --> ⊢ HI m22 (fun p => p.2 ^ (a + 1) * p.1 ^ b * kw (un n) L p.2 p.1) (2 ^ (a + 1 + b + n) / (↑(a + 1) + ↑b + ↑n) * (bt L n (a + 1) + bt L n b))
  obtain _ | b := b; /-> h : n + 2 * L < 140 ∧ a + 1 + L < 90 ∧ 0 + L < 90 ∧ L < a + 1 ∧ L < 0  ⊢ HI m22 (fun p => p.2 ^ (a + 1) * p.1 ^ 0 * kw (un n) L p.2 p.1) (2 ^ (a + 1 + 0 + n) / (↑(a + 1) + ↑0 + ↑n) * (bt L n (a + 1) + bt L n 0)) -/ omega
  --> h : n + 2 * L < 140 ∧ a + 1 + L < 90 ∧ b + 1 + L < 90 ∧ L < a + 1 ∧ L < b + 1
  --> ⊢ HI m22 (fun p => p.2 ^ (a + 1) * p.1 ^ (b + 1) * kw (un n) L p.2 p.1) (2 ^ (a + 1 + (b + 1) + n) / (↑(a + 1) + ↑(b + 1) + ↑n) * (bt L n (a + 1) + bt L n (b + 1)))
  rcases L with _ | L
  --> ih : ∀ m < 0, ∀ (n a b : ℕ), n + 2 * m < 140 ∧ a + m < 90 ∧ b + m < 90 ∧ m < a ∧ m < b → HI m22 (fun p => p.2 ^ a * p.1 ^ b * kw (un n) m p.2 p.1) (2 ^ (a + b + n) / (↑a + ↑b + ↑n) * (bt m n a + bt m n b))
  --> h : n + 2 * 0 < 140 ∧ a + 1 + 0 < 90 ∧ b + 1 + 0 < 90 ∧ 0 < a + 1 ∧ 0 < b + 1
  --> ⊢ HI m22 (fun p => p.2 ^ (a + 1) * p.1 ^ (b + 1) * kw (un n) 0 p.2 p.1) (… * (bt 0 n (a + 1) + bt 0 n (b + 1)))
  · have T (c) (k : c + 1 < 90) := tria (by unfold ph; split_ifs <;> fun_prop) (bt_h (n := n) (by omega) k) (a + b + n)
    --> T : ∀ (c : ℕ), c + 1 < 90 → HI m22 (fun p => if p.2 < p.1 then p.1 ^ (a + b + n) * ((p.2 / p.1) ^ c * ph n (p.2 / p.1) / 2) else 0) (2 ^ (a + b + n + 2) / (↑(a + b + n) + 2) * bt 0 n (c + 1))
    have B := T b (by omega)
    --> B : HI m22 (fun p => if p.2 < p.1 then p.1 ^ (a + b + n) * ((p.2 / p.1) ^ b * ph n (p.2 / p.1) / 2) else 0) (2 ^ (a + b + n + 2) / (↑(a + b + n) + 2) * bt 0 n (b + 1))
    refine ((T a (by omega)).add ⟨B.1.swap, (integral_prod_swap _).trans B.2⟩).ae (aeRS.mono fun p => ?_) (by push_cast; /-> ⊢ 2 ^ (a + b + n + 2) / (↑a + ↑b + ↑n + 2) * bt 0 n (a + 1) + 2 ^ (a + b + n + 2) / (↑a + ↑b + ↑n + 2) * bt 0 n (b + 1) = 2 ^ (a + 1 + (b + 1) + n) / (↑a + 1 + (↑b + 1) + ↑n) * (bt 0 n (a + 1) + bt 0 n (b + 1)) -/ ring)
    --> p : ℝ × ℝ
    --> ⊢ RS p.2 p.1 → (if p.2 < p.1 then p.1 ^ (a + b + n) * ((p.2 / p.1) ^ a * ph n (p.2 / p.1) / 2) else 0) + ((fun p => if p.2 < p.1 then p.1 ^ (a + b + n) * ((p.2 / p.1) ^ b * ph n (p.2 / p.1) / 2) else 0) ∘ Prod.swap) p = …
    obtain ⟨s, r⟩ := p; intro (k : RS r s)
    --> s r : ℝ;  k : RS r s
    --> ⊢ (if (s, r).2 < (s, r).1 then (s, r).1 ^ (a + b + n) * (((s, r).2 / (s, r).1) ^ a * ph n ((s, r).2 / (s, r).1) / 2) else 0) + … (s, r) = (s, r).2 ^ (a + 1) * (s, r).1 ^ (b + 1) * kw (un n) 0 (s, r).2 (s, r).1
    have := k.r0; have := k.s0
    --> this✝ : 0 < r;  this : 0 < s
    rcases k.ne.lt_or_gt with l | l
    --> l : r < s
    · simp [l, l.not_gt, k.k0 l, div_pow]; field_simp; /-> ⊢ s ^ (a + b + n) * r ^ a * r * s * ph n (r / s) = s ^ a * ph n (r / s) * r ^ (a + 1) * s ^ (b + 1) * s ^ n -/ ring
    --> l : s < r
    · simp [l, l.not_gt, kw_s _ _ r, k.sym.k0 l, div_pow]; field_simp; /-> ⊢ r ^ (a + b + n) * s ^ b * s * r * ph n (s / r) = r ^ b * ph n (s / r) * r ^ (a + 1) * s ^ (b + 1) * r ^ n -/ ring
  --> ih : ∀ m < L + 1, …
  --> h : n + 2 * (L + 1) < 140 ∧ a + 1 + (L + 1) < 90 ∧ b + 1 + (L + 1) < 90 ∧ L + 1 < a + 1 ∧ L + 1 < b + 1
  --> ⊢ HI m22 (fun p => p.2 ^ (a + 1) * p.1 ^ (b + 1) * kw (un n) (L + 1) p.2 p.1) (… * (bt (L + 1) n (a + 1) + bt (L + 1) n (b + 1)))
  have B (c) (k : c + 1 + (L + 1) < 90 ∧ L < c) : bt (L + 1) n (c + 1) = ((2 * L + 1) / 2 * (bt L n c + bt L n (c + 2) - bt L (n + 2) c) - L * bt (L - 1) n (c + 1)) / (L + 1) := by
    rw [bt, if_neg (by omega)]; cases L <;> simp [mul_add]; ring_nf
  refine ((((((ih L (by omega) n (a + 2) b (by omega)).add (ih L (by omega) n a (b + 2) (by omega))).sub (ih L (by omega) (n + 2) a b (by omega))).mul ((2 * L + 1) / 2)).sub
    ((ih (L - 1) (by omega) n (a + 1) (b + 1) (by omega)).mul L)).mul (1 / (L + 1))).ae (aeRS.mono fun p k => ?_) ?_
  --> p : ℝ × ℝ;  k : RS p.2 p.1
  --> ⊢ 1 / (↑L + 1) * ((2 * ↑L + 1) / 2 * (p.2 ^ (a + 2) * p.1 ^ b * kw (un n) L p.2 p.1 + p.2 ^ a * p.1 ^ (b + 2) * kw (un n) L p.2 p.1 - p.2 ^ a * p.1 ^ b * kw (un (n + 2)) L p.2 p.1) - ↑L * (p.2 ^ (a + 1) * p.1 ^ (b + 1) * kw (un n) (L - 1) p.2 p.1)) = …
  · have := k.r0; have := k.s0; rw [k.kr]; field_simp; ring
  --> ⊢ 1 / (↑L + 1) * ((2 * ↑L + 1) / 2 * (2 ^ (a + 2 + b + n) / (↑(a + 2) + ↑b + ↑n) * (bt L n (a + 2) + bt L n b) + 2 ^ (a + (b + 2) + n) / (↑a + ↑(b + 2) + ↑n) * (bt L n a + bt L n (b + 2)) - 2 ^ (a + b + (n + 2)) / (↑a + ↑b + ↑(n + 2)) * (bt L (n + 2) a + bt L (n + 2) b)) - ↑L * (… * (bt (L - 1) n (a + 1) + bt (L - 1) n (b + 1)))) = 2 ^ (a + 1 + (b + 1) + n) / (↑(a + 1) + ↑(b + 1) + ↑n) * …
  · rw [B a (by omega), B b (by omega)]; push_cast; ring

def AA (u : ℝ) := if |u| ≤ 4 then pl 29 ak (u ^ 2) else 2 * Real.sinc (8.9 * u)
def WK (k : ℕ) (u : ℝ) := if k = 0 then 1 / u else if k = 1 then AA u else 1
@[fun_prop] theorem AA_m : Measurable AA := .ite (measurableSet_le (by fun_prop) measurable_const) (by fun_prop) (by fun_prop)
@[fun_prop] theorem WK_m (k) : Measurable (WK k) := by unfold WK; /-> ⊢ Measurable fun u => if k = 0 then 1 / u else if k = 1 then AA u else 1 -/ split_ifs <;> fun_prop
theorem WK_p (k) {u} (a : 0 < u) (b : u ≤ 4) : WK k u = pl 58 (wk k) u / u := by
  unfold WK wk pl; split_ifs
  --> h✝ : k = 0  ⊢ 1 / u = (∑ x ∈ range 58, (fun n => ↑(if n = 0 then 1 else 0)) x * u ^ x) / u
  · simp
  --> h✝¹ : ¬k = 0;  h✝ : k = 1
  --> ⊢ AA u = (∑ x ∈ range 58, (fun n => if n % 2 = 1 then ak (n / 2) else 0) x * u ^ x) / u
  · rw [AA, if_pos (by rwa [abs_of_pos a]), eq_div_iff a.ne']; simp [pl, sum_range_succ]; ring
  --> h✝¹ : ¬k = 0;  h✝ : ¬k = 1
  --> ⊢ 1 = (∑ x ∈ range 58, (fun n => ↑(if n = 1 then 1 else 0)) x * u ^ x) / u
  · simp [a.ne']
theorem WK_c (k) : KC (WK k) := .congr (.div (pl_c 58 (wk k)).continuousOn continuousOn_id fun _ h => h.1.ne') fun u h => WK_p k h.1 h.2
def Jkf (k L n : ℕ) (s : ℝ) := if n ≤ L then 0 else if k = 0 then JV L n s else if k = 1 then ∑ i ∈ range 256, wq i * (xn i ^ n * ∑ j ∈ range 29, ka j L * WB j (xn i) s) else ka 0 L * (2 ^ (n + 1) / (n + 1))
theorem Jk_e (k L n s) : Jk k L n s = Jkf k L n (xn s) := by simp only [Jk, Jkf, xp, WA, WBT, Nat.cast_add, Nat.cast_one]
theorem WB_P (k r) : IsP 56 (WB k r) := by
  refine (IsP.sum (m := 29) (f := fun n s => ak n * pch n k * ((-2 * r * s) ^ k * (r ^ 2 + s ^ 2) ^ (n - k))) fun n _ => ?_).cg fun s => by unfold WB; /-> s : ℝ  ⊢ ∑ i ∈ range 29, ak i * pch i k * ((-2 * r * s) ^ k * (r ^ 2 + s ^ 2) ^ (i - k)) = (-2 * r * s) ^ k * ∑ n ∈ range 29, ak n * pch n k * (r ^ 2 + s ^ 2) ^ (n - k) -/ sr
  --> n : ℕ;  x✝ : n < 29
  --> ⊢ IsP 56 fun s => ak n * pch n k * ((-2 * r * s) ^ k * (r ^ 2 + s ^ 2) ^ (n - k))
  by_cases h : n < k
  --> h : n < k
  · simpa [pch, Nat.choose_eq_zero_of_lt h] using IsP.c 0
  --> h : ¬n < k
  · exact ((((IsP.id.cm _).pw k).mul (((IsP.c _).add (.pow 2)).pw _)).cm _).le
theorem Jkf_P (k L n N) (h : 56 ≤ N) (l : n ≤ N) : IsP N (Jkf k L n) := by
  unfold Jkf; split_ifs
  --> h✝ : n ≤ L  ⊢ IsP N fun s => 0
  · exact .c _
  --> h✝¹ : ¬n ≤ L;  h✝ : k = 0  ⊢ IsP N fun s => JV L n s
  · exact (((((IsP.pow n).cm (1 / (n + L + 1) - 1 / (n - L : ℕ))).le l).add ((IsP.pow L).cm (2 ^ (n - L) / (n - L : ℕ))).le).cm (1 / (2 * L + 1))).cg fun s => by unfold JV; push_cast; /-> s : ℝ  ⊢ 1 / (2 * ↑L + 1) * ((1 / (↑n + ↑L + 1) - 1 / ↑(n - L)) * s ^ n + 2 ^ (n - L) / ↑(n - L) * s ^ L) = (s ^ n / (↑n + ↑L + 1) + (s ^ L * 2 ^ (n - L) - s ^ n) / ↑(n - L)) / (2 * ↑L + 1) -/ ring
  --> h✝² : ¬n ≤ L;  h✝¹ : ¬k = 0;  h✝ : k = 1
  --> ⊢ IsP N fun s => ∑ i ∈ range 256, wq i * (xn i ^ n * ∑ j ∈ range 29, ka j L * WB j (xn i) s)
  · exact .sum fun i _ => ((IsP.sum fun j _ => ((WB_P _ _).cm _).le).cm _).cm _
  --> h✝² : ¬n ≤ L;  h✝¹ : ¬k = 0;  h✝ : ¬k = 1  ⊢ IsP N fun s => ka 0 L * (2 ^ (n + 1) / (↑n + 1))
  · exact .c _
theorem aeR {s} (h : s ∈ Set.Ioo (0:ℝ) 2) : ∀ᵐ r ∂mI 0 2, RS r s := by
  filter_upwards [ae_restrict_mem measurableSet_Ioo, Measure.ae_ne _ s] with r a b using ⟨a.1, a.2, h.1, h.2, b⟩
theorem Jkf_h [Fact Facts] (k L n) {s} (h : s ∈ Set.Ioo (0:ℝ) 2) (a : L < n) (b : n < 94) : HI (mI 0 2) (fun r => r ^ n * kw (WK k) L r s) (Jkf k L n s) := by
  have s0 := h.1
  --> s0 : 0 < s
  rw [Jkf, if_neg a.not_ge]; split_ifs with k0 k1
  --> k0 : k = 0  ⊢ HI (mI 0 2) (fun r => r ^ n * kw (WK k) L r s) (JV L n s)
  · have : WK k = un 1 := by ext u; /-> u : ℝ  ⊢ WK k u = un 1 u -/ by_cases h : u = 0 <;> simp [WK, un, k0, h, sq]
    obtain ⟨m, rfl⟩ := Nat.exists_eq_add_of_lt a
    --> m : ℕ;  a : L < L + m + 1;  b : L + m + 1 < 94
    --> ⊢ HI (mI 0 2) (fun r => r ^ (L + m + 1) * kw (WK k) L r s) (JV L (L + m + 1) s)
    rw [this]
    --> ⊢ HI (mI 0 2) (fun r => r ^ (L + m + 1) * kw (un 1) L r s) (JV L (L + m + 1) s)
    refine (HI.adj (((HI.p0 s0.le (L + m + 1 + L)).mul (1 / s ^ (L + 1) / (2 * L + 1))).on (fun r k => ?_) rfl) (((HI.pow h.2.le m).mul (s ^ L / (2 * L + 1))).on (fun r k => ?_) rfl) s0.le h.2.le).cg (fun _ => rfl) ?_
    --> k0 : k✝ = 0;  this : WK k✝ = un 1;  r : ℝ;  k : r ∈ Set.Ioo 0 s
    --> ⊢ 1 / s ^ (L + 1) / (2 * ↑L + 1) * r ^ (L + m + 1 + L) = r ^ (L + m + 1) * kw (un 1) L r s
    · rw [RS.kv ⟨k.1, k.2.trans h.2, s0, h.2, k.2.ne⟩ k.2]; /-> ⊢ 1 / s ^ (L + 1) / (2 * ↑L + 1) * r ^ (L + m + 1 + L) = r ^ (L + m + 1) * (r ^ L / s ^ (L + 1) / (2 * ↑L + 1)) -/ ring
    --> k0 : k✝ = 0;  this : WK k✝ = un 1;  r : ℝ;  k : r ∈ Set.Ioo s 2
    --> ⊢ s ^ L / (2 * ↑L + 1) * r ^ m = r ^ (L + m + 1) * kw (un 1) L r s
    · have := s0.trans k.1; rw [kw_s, RS.kv ⟨s0, h.2, this, k.2, k.1.ne⟩ k.1]; field_simp; /-> this : 0 < r  ⊢ r ^ m * r ^ (L + 1) = r ^ (L + m + 1) -/ ring
    --> ⊢ 1 / s ^ (L + 1) / (2 * ↑L + 1) * (s ^ (L + m + 1 + L + 1) / (↑(L + m + 1 + L) + 1)) + s ^ L / (2 * ↑L + 1) * ((2 ^ (m + 1) - s ^ (m + 1)) / (↑m + 1)) = JV L (L + m + 1) s
    · rw [JV, show L + m + 1 - L = m + 1 by omega]; push_cast; field_simp; /-> ⊢ s ^ (L + m + 1 + L + 1) * (↑m + 1) + s ^ (L + 1) * (↑L + ↑m + 1 + ↑L + 1) * s ^ L * (2 ^ (m + 1) - s ^ (m + 1)) = s ^ (L + 1) * ((↑m + 1) * s ^ (L + m + 1) + (↑L + ↑m + 1 + ↑L + 1) * (s ^ L * 2 ^ (m + 1) - s ^ (L + m + 1))) -/ ring
  --> k0 : ¬k = 0;  k1 : k = 1
  --> ⊢ HI (mI 0 2) (fun r => r ^ n * kw (WK k) L r s) (∑ i ∈ range 256, wq i * (xn i ^ n * ∑ j ∈ range 29, ka j L * WB j (xn i) s))
  · have P (j) : IsP 56 fun r => WB j r s := (WB_P j s).cg fun r => by unfold WB; /-> j : ℕ;  r : ℝ  ⊢ (-2 * s * r) ^ j * ∑ n ∈ range 29, ak n * pch n j * (s ^ 2 + r ^ 2) ^ (n - j) = (-2 * r * s) ^ j * ∑ n ∈ range 29, ak n * pch n j * (r ^ 2 + s ^ 2) ^ (n - j) -/ rw [add_comm (s ^ 2), mul_right_comm]
    refine ((IsP.pow n).mul (.sum (m := 29) fun j _ => (P j).cm (ka j L))).quad.ae ((aeR h).mono fun r R => ?_) rfl
    --> r : ℝ;  R : RS r s  ⊢ r ^ n * ∑ i ∈ range 29, ka i L * WB i r s = r ^ n * kw (WK k) L r s
    congr 1; symm
    --> ⊢ kw (WK k) L r s = ∑ i ∈ range 29, ka i L * WB i r s
    refine R.e (HI.rs 29 fun j _ => (Le_m j L).mul (WB j r s)) (fun c u x y _ q => ?_) (by sr)
    --> c u : ℝ;  x : 0 < u;  y : u ≤ 4;  x✝ : u = ds r s c;  q : u ^ 2 = r ^ 2 + s ^ 2 - 2 * r * s * c
    --> ⊢ ∑ i ∈ range 29, WB i r s * (c ^ i * Le L c) = WK k u * Le L c
    rw [WK, if_neg k0, if_pos k1, AA, if_pos (by rwa [abs_of_pos x]), show u ^ 2 = -2 * r * s * c + (r ^ 2 + s ^ 2) by linarith, pl]
    --> ⊢ … = (∑ k ∈ range 29, ak k * (-2 * r * s * c + (r ^ 2 + s ^ 2)) ^ k) * Le L c
    symm; rw [rc fun n h => by rw [binom n 29 h]]
    --> ⊢ (∑ i ∈ range 29, ak i * ∑ k ∈ range 29, pch i k * (-2 * r * s * c) ^ k * (r ^ 2 + s ^ 2) ^ (i - k)) * Le L c = …
    simp only [WB, mul_sum, sum_mul, mul_pow _ c]; rw [sum_comm]; /-> ⊢ ∑ y ∈ range 29, ∑ x ∈ range 29, ak x * (pch x y * ((-2 * r * s) ^ y * c ^ y) * (r ^ 2 + s ^ 2) ^ (x - y)) * Le L c = ∑ x ∈ range 29, ∑ i ∈ range 29, (-2 * r * s) ^ x * (ak i * pch i x * (r ^ 2 + s ^ 2) ^ (i - x)) * (c ^ x * Le L c) -/ sr
  --> k0 : ¬k = 0;  k1 : ¬k = 1
  --> ⊢ HI (mI 0 2) (fun r => r ^ n * kw (WK k) L r s) (ka 0 L * (2 ^ (n + 1) / (↑n + 1)))
  · refine ((HI.p0 zero_le_two n).mul (ka 0 L)).cg (fun r => ?_) rfl
    --> r : ℝ  ⊢ ka 0 L * r ^ n = r ^ n * kw (WK k) L r s
    have := (Le_m 0 L).2
    --> this : ∫ (x : ℝ), (fun c => c ^ 0 * Le L c) x ∂mI (-1) 1 = 2 * ka 0 L
    simp at this; /-> this : ∫ (x : ℝ), Le L x ∂mI (-1) 1 = 2 * ka 0 L -/ simp [kw, WK, k0, k1, this, mul_comm]
end
section
structure Big (ρ a : ℕ) : Prop where
  lt : a < 36
  l : lof a = lr ρ
  l5 : lr ρ ≤ 5
  p : pw ρ = lr ρ + 1
  d : pw ρ + dn ρ ≤ 60
structure Sml (ρ a : ℕ) : Prop where
  lt : a < 25
  l : lof a = lr ρ
  l4 : lr ρ ≤ 4
  p : lr ρ ≤ pw ρ
  d : pw ρ + dn ρ ≤ 35
def P (p : ℕ) := orb (oR p) (oA p)
theorem P_l (p) : L2 (P p) := orb_l _ _
@[fun_prop] theorem P_m (p) : Measurable (P p) := orb_m _ _
theorem oRA : ∀ p < 93, oR p < 25 ∧ oA p < 25 := by decide +kernel
theorem Bd.mul {α} [MeasureSpace α] {f g : α → ℝ} (a : Bd f) (b : Bd g) : Bd fun x => f x * g x := by
  obtain ⟨m, C, a⟩ := a; obtain ⟨n, E, b⟩ := b
  exact ⟨m.mul n, C * E, fun x => by rw [abs_mul]; exact mul_le_mul_of_nonneg (a x) (b x) (abs_nonneg _) ((abs_nonneg _).trans (b x))⟩
theorem Bd.add {α} [MeasureSpace α] {f g : α → ℝ} (a : Bd f) (b : Bd g) : Bd fun x => f x + g x := by
  obtain ⟨m, C, a⟩ := a; obtain ⟨n, E, b⟩ := b
  exact ⟨m.add n, C + E, fun x => (abs_add_le _ _).trans (add_le_add (a x) (b x))⟩
theorem Bd.c {α} [MeasureSpace α] (c : ℝ) : Bd fun _ : α => c := ⟨measurable_const, _, fun _ => le_rfl⟩
theorem Bd.sum {α ι} [MeasureSpace α] (s : Finset ι) {f : ι → α → ℝ} (h : ∀ i, Bd (f i)) : Bd fun x => ∑ i ∈ s, f i x := …  -- left out, as it's much like another proof
theorem Bd.comp {α β} [MeasureSpace α] [MeasureSpace β] {f : α → ℝ} (a : Bd f) (g : β → α) (m : Measurable g := by fun_prop) : Bd fun x => f (g x) :=
  ⟨a.1.comp m, a.2.imp fun _ h _ => h _⟩
theorem Bd.ite {f g : ℝ → ℝ} (c : Continuous f) (b : Bd g) : Bd fun u => if |u| ≤ 4 then f u else g u := by
  obtain ⟨C, h⟩ := (isCompact_Icc (a := -4) (b := 4)).exists_bound_of_continuousOn c.continuousOn
  --> C : ℝ;  h : ∀ x ∈ Set.Icc (-4) 4, ‖f x‖ ≤ C
  obtain ⟨m, E, b⟩ := b
  --> m : Measurable g;  E : ℝ;  b : ∀ (x : ℝ), |g x| ≤ E
  refine ⟨.ite (measurableSet_le (by fun_prop) measurable_const) c.measurable m, max C E, fun u => ?_⟩
  --> u : ℝ  ⊢ |(fun u => if |u| ≤ 4 then f u else g u) u| ≤ max C E
  dsimp only; split_ifs with k
  --> k : |u| ≤ 4  ⊢ |f u| ≤ max C E
  exacts [le_max_of_le_left (h u (abs_le.1 k)), le_max_of_le_right (b u)]
theorem sinc_b : Bd Real.sinc := ⟨by fun_prop, 1, Real.abs_sinc_le_one⟩
theorem AA_b : Bd AA := .ite (by fun_prop) ((Bd.c 2).mul (sinc_b.comp _))
theorem WK_b {k} (h : k ≠ 0) : Bd (WK k) := by
  unfold WK; simp only [if_neg h]; split_ifs; /-> h✝ : k = 1  ⊢ Bd fun u => AA u -/ exacts [AA_b, .c _]
theorem orb_b {ρ} (a) (h : pw ρ = lr ρ + 1) : Bd (orb ρ a) := by
  obtain ⟨C, b⟩ := ((isCompact_Icc (a := (0:ℝ)) (b := 2)).prod isCompact_univ).exists_bound_of_continuousOn (f := fun p : ℝ × S2 => Rf ρ p.1 * Y a p.2.1 / wS) (Continuous.continuousOn (by fun_prop))
  --> C : ℝ;  b : ∀ x ∈ Set.Icc 0 2 ×ˢ Set.univ, ‖Rf ρ x.1 * Y a ↑x.2 / wS‖ ≤ C
  refine ⟨orb_m _ _, max C 0, fun x => ?_⟩
  --> x : Space  ⊢ |orb ρ a x| ≤ max C 0
  by_cases z : x = 0
  --> z : x = 0
  · simp [z, orb, cut]
  --> z : ¬x = 0
  rcases le_or_gt 2 ‖x‖ with k | k
  --> k : 2 ≤ ‖x‖
  · simp [orb_z k]
  --> k : ‖x‖ < 2
  obtain ⟨r, r0, u, rfl⟩ := pol z
  --> r : ℝ;  r0 : 0 < r;  u : ↑S2;  z : ¬r • ↑u = 0;  k : ‖r • ↑u‖ < 2  ⊢ |orb ρ a (r • ↑u)| ≤ max C 0
  rw [nsm r0] at k
  --> k : r < 2
  rw [orb_s ⟨r0, k⟩, Ff_R h, mul_div_cancel_left₀ _ r0.ne']
  --> ⊢ |Rf ρ r * Y a ↑u / wS| ≤ max C 0
  exact le_max_of_le_left (b (r, u) ⟨⟨r0.le, k.le⟩, trivial⟩)
def iv (R : ℝ) (x : Space) : ℝ := if ‖x‖ < R then 1 / ‖x‖ else 0
theorem iv_l (R) : L2 (iv R) := by
  have m : Measurable (iv R) := .ite (measurableSet_lt measurable_norm measurable_const) (by fun_prop) measurable_const
  exact .of m.aestronglyMeasurable (intB R 1 (m.mul m) (fun x a b => by simp [iv, b, ← sq, a]) fun x h => by simp [iv, h.not_gt])
theorem iv_l2 (R) {g : Space → ℝ} (h : L2 g) : L2 fun p : Space × Space => iv R (p.1 - p.2) * g p.2 := by
  have := ((iv_l R).t h).mp (m := fun z : Space × Space => (z.1 - z.2, z.2)) (by rw [Measure.volume_eq_prod]; /-> ⊢ MeasurePreserving (fun z => (z.1 - z.2, z.2)) (volume.prod volume) (volume.prod volume) -/ exact measurePreserving_sub_prod _ _)
  --> this : L2 fun x => iv R (x.1 - x.2, x.2).1 * g (x.1 - x.2, x.2).2
  simpa only using this
def OK (k ρ : ℕ) := k < 3 ∧ (k = 0 → pw ρ = lr ρ + 1)
theorem KS_l {k ρ} (o : OK k ρ) (a) (y : Space) : L2 fun x => WK k ‖x - y‖ * orb ρ a x := by
  by_cases h : k = 0
  --> h : k = 0
  · refine (((iv_l (2 + ‖y‖)).mp (measurePreserving_sub_right volume y)).bd (orb_b a (o.2 h))).cg fun x => ?_
    --> x : Space  ⊢ orb ρ a x * iv (2 + ‖y‖) (x - y) = WK k ‖x - y‖ * orb ρ a x
    rcases le_or_gt 2 ‖x‖ with k | k
    --> o : OK k✝ ρ;  h : k✝ = 0;  k : 2 ≤ ‖x‖
    --> ⊢ orb ρ a x * iv (2 + ‖y‖) (x - y) = WK k✝ ‖x - y‖ * orb ρ a x
    · simp [orb_z k]
    --> o : OK k✝ ρ;  h : k✝ = 0;  k : ‖x‖ < 2
    --> ⊢ orb ρ a x * iv (2 + ‖y‖) (x - y) = WK k✝ ‖x - y‖ * orb ρ a x
    rw [iv, if_pos (by linarith [norm_sub_le x y]), WK, if_pos h, mul_comm]
  --> h : ¬k = 0
  · exact (orb_l ρ a).bd ((WK_b h).comp _)
def SS (k ρ a q : ℕ) (z : Space × Space) := WK k ‖z.1 - z.2‖ * (orb ρ a z.1 * P q z.2)
theorem SS_l {k ρ} (o : OK k ρ) (a q) : L2 (SS k ρ a q) := by
  by_cases h : k = 0
  --> h : k = 0
  · refine ((iv_l2 4 (P_l q)).bd ((orb_b a (o.2 h)).comp Prod.fst)).cg fun ⟨x, y⟩ => ?_
    --> x✝ : Space × Space;  x y : Space
    --> ⊢ orb ρ a (x, y).1 * (iv 4 ((x, y).1 - (x, y).2) * P q (x, y).2) = SS k ρ a q (x, y)
    rcases le_or_gt 2 ‖x‖ with k | k
    --> o : OK k✝ ρ;  h : k✝ = 0;  k : 2 ≤ ‖x‖
    --> ⊢ orb ρ a (x, y).1 * (iv 4 ((x, y).1 - (x, y).2) * P q (x, y).2) = SS k✝ ρ a q (x, y)
    · simp [SS, orb_z k]
    --> o : OK k✝ ρ;  h : k✝ = 0;  k : ‖x‖ < 2
    --> ⊢ orb ρ a (x, y).1 * (iv 4 ((x, y).1 - (x, y).2) * P q (x, y).2) = SS k✝ ρ a q (x, y)
    rcases le_or_gt 2 ‖y‖ with l | l
    --> l : 2 ≤ ‖y‖
    · simp [SS, P, orb_z l]
    --> l : ‖y‖ < 2
    rw [iv, if_pos (by dsimp; linarith [norm_sub_le x y]), SS, WK, if_pos h]; /-> ⊢ orb ρ a (x, y).1 * (1 / ‖(x, y).1 - (x, y).2‖ * P q (x, y).2) = 1 / ‖(x, y).1 - (x, y).2‖ * (orb ρ a (x, y).1 * P q (x, y).2) -/ ring
  --> h : ¬k = 0
  · exact ((orb_l ρ a).t (P_l q)).bd ((WK_b h).comp _)
def GY (a b L : ℕ) (u : S2) := ∑ m ∈ range (2 * L + 1), Ga a b (L * L + m) * Y (L * L + m) u.1
theorem A1_h (L a b c d) : HI σ (fun u => GY a b L u * (Y c u.1 * Y d u.1)) (A1 L a b c d) :=
  (HI.rs (2 * L + 1) fun m _ => (Ga_h c d (L * L + m)).mul (Ga a b (L * L + m))).cg (fun _ => by unfold GY; sr) (by rw [A1, rn_eq])
theorem tri_e (a b L) : tri a b L = 1 ↔ a ≤ b + L ∧ b ≤ a + L ∧ L ≤ a + b ∧ (a + b + L) % 2 = 0 := by unfold tri; /-> ⊢ (if … then 1 else 0) = 1 ↔ a ≤ b + L ∧ b ≤ a + L ∧ L ≤ a + b ∧ (a + b + L) % 2 = 0 -/ split_ifs with h <;> simp only [h] <;> simp
theorem den_e (ρ τ N x) (h : pw ρ + dn ρ + (pw τ + dn τ) ≤ N + 1) : Ff ρ x * Ff τ x = pl N (den ρ τ) x := by
  refine Eq.trans ?_ (pl_mul (dn ρ) (dn τ) N (pw ρ + pw τ) (dd ρ) (dd τ) x (by omega)).symm
  --> ⊢ Ff ρ x * Ff τ x = x ^ (pw ρ + pw τ) * (pl (dn ρ) (dd ρ) x * pl (dn τ) (dd τ) x)
  simp only [Ff_e]; /-> ⊢ x ^ pw ρ * pl (dn ρ) (dd ρ) x * (x ^ pw τ * pl (dn τ) (dd τ) x) = … -/ ring
theorem den_z {ρ τ n} (h : den ρ τ n ≠ 0) : pw ρ + pw τ ≤ n ∧ n + 2 ≤ pw ρ + dn ρ + (pw τ + dn τ) := by
  contrapose! h; /-> h : pw ρ + pw τ ≤ n → pw ρ + dn ρ + (pw τ + dn τ) < n + 2  ⊢ den ρ τ n = 0 -/ exact rz fun i _ => if_neg (by omega)
theorem HI.m0 {α} [MeasurableSpace α] {μ : Measure α} {f a} (c : ℝ) (h : c ≠ 0 → HI μ f a) : HI μ (fun x => c * f x) (c * a) := by
  by_cases k : c = 0
  --> k : c = 0
  · simpa [k] using HI.zero
  --> k : ¬c = 0
  · exact (h k).mul c
def Jf (k ρ τ L : ℕ) (s : ℝ) := ∑ n ∈ range 94, den ρ τ n * Jkf k L n s
theorem Jv_e (k ρ τ L s) : Jv k ρ τ L s = Jf k ρ τ L (xn s) := by simp only [Jv_eq, JvF, Jk_e, Jf]
theorem Jf_P (k ρ τ L N) (h : 56 ≤ N ∧ pw ρ + dn ρ + (pw τ + dn τ) ≤ N + 2) : IsP N (Jf k ρ τ L) := .sum fun n _ => by
  --> ⊢ IsP N fun x => den ρ τ n * Jkf k L n x
  by_cases z : den ρ τ n = 0
  --> z : den ρ τ n = 0
  · simpa [z] using IsP.c 0
  --> z : ¬den ρ τ n = 0
  · exact (Jkf_P _ _ _ _ h.1 (by have := den_z z; omega)).cm _
theorem Sml.P {ρ a} (h : Sml ρ a) : IsP 34 (Ff ρ) := IsP.ppl _ _ _ h.d
theorem out {f : Space → ℝ} {ρ a τ b} (i : Integrable fun y => f y * (orb ρ a y * orb τ b y)) {g : ℝ → ℝ} {v}
    (h : HI (mI 0 2) (fun s => g s * (Ff ρ s * Ff τ s)) v) (k : ∀ᵐ s ∂mI 0 2, s ∈ Set.Ioo (0:ℝ) 2 → HI σ (fun u => f (s • u.1) * (Y a u.1 * Y b u.1)) (g s)) :
    ∫ y, f y * (orb ρ a y * orb τ b y) = v := by
  rw [polar i fun x h => by simp [orb_z h], ← integral_const_mul, ← h.2]
  --> ⊢ ∫ (a_1 : ℝ), cS * (a_1 ^ 2 * ∫ (u : ↑S2), f (a_1 • ↑u) * (orb ρ a (a_1 • ↑u) * orb τ b (a_1 • ↑u)) ∂σ) ∂mI 0 2 = ∫ (x : ℝ), (fun s => g s * (Ff ρ s * Ff τ s)) x ∂mI 0 2
  refine integral_congr_ae ?_
  --> ⊢ (fun a_1 => …) =ᵐ[mI 0 2] fun s => g s * (Ff ρ s * Ff τ s)
  filter_upwards [k, ae_restrict_mem measurableSet_Ioo] with s k m
  --> s : ℝ;  k : s ∈ Set.Ioo 0 2 → HI σ (fun u => f (s • ↑u) * (Y a ↑u * Y b ↑u)) (g s)
  --> m : s ∈ Set.Ioo 0 2
  --> ⊢ cS * (s ^ 2 * ∫ (u : ↑S2), f (s • ↑u) * (orb ρ a (s • ↑u) * orb τ b (s • ↑u)) ∂σ) = g s * (Ff ρ s * Ff τ s)
  have := m.1; have := wS_p
  --> this✝ : 0 < s;  this : 0 < wS
  simp only [← (k m).2, ← integral_const_mul, ← integral_mul_const, orb_s m, cS_e]
  --> ⊢ ∫ (a_1 : ↑S2), wS ^ 2 * (s ^ 2 * (f (s • ↑a_1) * (Ff ρ s / s * Y a ↑a_1 / wS * (Ff τ s / s * Y b ↑a_1 / wS)))) ∂σ = ∫ (a_1 : ↑S2), f (s • ↑a_1) * (Y a ↑a_1 * Y b ↑a_1) * (Ff ρ s * Ff τ s) ∂σ
  exact ic fun u => by field_simp
def J (k ρ a τ b : ℕ) (y : Space) := ∫ x, WK k ‖x - y‖ * (orb ρ a x * orb τ b x)
theorem sw_p : MeasurePreserving (MeasurableEquiv.prodComm : Space × Space ≃ᵐ _) := Measure.measurePreserving_swap
theorem L2.sw {F : Space × Space → ℝ} (h : L2 F) : L2 fun z : Space × Space => F z.swap := h.mp sw_p
theorem ip_sw (F G : Space × Space → ℝ) : ip (fun z : Space × Space => F z.swap) (fun z => G z.swap) = ip F G := ip_mp sw_p F G
theorem con_sw {F : Space × Space → ℝ} {a b} (h : L2 F) (x : L2 a) (y : L2 b) : ip (con F b) a = ip (con (fun z : Space × Space => F z.swap) a) b := by
  rw [ip_con h x y, ip_con h.sw y x, ← ip_sw]; /-> ⊢ (ip (fun z => F z.swap) fun z => a z.swap.1 * b z.swap.2) = ip (fun z => F z.swap) fun p => b p.1 * a p.2 -/ simp [mul_comm]
theorem con1 (k τ b q ρ a) : con (fun z : Space × Space => SS k τ b q z.swap) (orb ρ a) = fun y => J k ρ a τ b y * P q y := by
  ext y; rw [J, ← integral_mul_const]; /-> y : Space  ⊢ con (fun z => SS k τ b q z.swap) (orb ρ a) y = ∫ (a_1 : Space), WK k ‖a_1 - y‖ * (orb ρ a a_1 * orb τ b a_1) * P q y -/ exact ic fun x => by simp [SS]; /-> x : Space  ⊢ WK k ‖x - y‖ * (orb τ b x * P q y) * orb ρ a x = WK k ‖x - y‖ * (orb ρ a x * orb τ b x) * P q y -/ ring
theorem con2 (k τ b q ρ a) : con (SS k τ b q) (orb ρ a) = fun y => J k ρ a (oR q) (oA q) y * orb τ b y := by
  ext y; rw [J, ← integral_mul_const]; /-> y : Space  ⊢ con (SS k τ b q) (orb ρ a) y = ∫ (a_1 : Space), WK k ‖a_1 - y‖ * (orb ρ a a_1 * orb (oR q) (oA q) a_1) * orb τ b y -/ exact ic fun x => by simp [SS, P, norm_sub_rev x]; /-> x : Space  ⊢ WK k ‖y - x‖ * (orb τ b y * orb (oR q) (oA q) x) * orb ρ a x = WK k ‖y - x‖ * (orb ρ a x * orb (oR q) (oA q) x) * orb τ b y -/ ring
theorem Lc_le {k a b i} (h : i < Lc k a b) : i < min a b + 1 := by unfold Lc at h; /-> h : i < if k = 2 then if a = b then 1 else 0 else min a b + 1 -/ split_ifs at h <;> omega
theorem Lv_le {a b i} (h : i < min a b + 1) : Lv a b i ≤ a + b := by unfold Lv; /-> ⊢ a - b + (b - a) + 2 * i ≤ a + b -/ omega
variable [Fact Facts]
theorem sml (f k) {p} (h : p < 93) : Sml (Numerics.sr f k (oR p)) (oA p) ∧ lr (Numerics.sr f k (oR p)) = lr (oR p) := by
  obtain ⟨a, b⟩ := oRA p h
  --> a : oR p < 25;  b : oA p < 25
  obtain ⟨A, B, C⟩ := F_small
  --> A : ∀ r < 50, lr r ≤ 4 ∧ pw r + dn r ≤ 35;  B : ∀ r < 25, lr (r + 25) = lr r ∧ dn (r + 25) = dn r
  --> C : ∀ p < 93, lof (oA p) = lr (oR p)
  have e : lr (Numerics.sr f k (oR p)) = lr (oR p) := by unfold Numerics.sr; split_ifs; /-> h✝ : f = 1 ∧ k = 2  ⊢ lr (oR p + 25) = lr (oR p) -/ exacts [(B _ a).1, rfl]
  have := A (Numerics.sr f k (oR p)) (by unfold Numerics.sr; /-> ⊢ (if f = 1 ∧ k = 2 then oR p + 25 else oR p) < 50 -/ split_ifs <;> omega)
  --> this : lr (sr f k (oR p)) ≤ 4 ∧ pw (sr f k (oR p)) + dn (sr f k (oR p)) ≤ 35
  exact ⟨⟨b, e ▸ C p h, this.1, by unfold pw; split_ifs <;> omega, this.2⟩, e⟩
theorem smlP {p} (h : p < 93) : Sml (oR p) (oA p) := (sml 0 0 h).1
theorem bigP {p} (h : p < 93) : Big (oR p) (oA p) := by
  obtain ⟨a, b, c, d, e⟩ := smlP h
  --> a : oA p < 25;  b : lof (oA p) = lr (oR p);  c : lr (oR p) ≤ 4;  d : lr (oR p) ≤ pw (oR p)
  --> e : pw (oR p) + dn (oR p) ≤ 35
  exact ⟨by omega, b, by omega, if_neg (by have := oRA p h; omega), by omega⟩
theorem okP (f) {k p} (hk : k < 3) (h : p < 93) : OK k (Numerics.sr f k (oR p)) := ⟨hk, fun e => by simpa [Numerics.sr, e] using (bigP h).p⟩
theorem bigF {f l k m} (hk : k < cn f l) (hm : m < 2 * l + 1) (hl : l < 6 := by omega) (hf : f < 2 := by omega) : Big (ofs f l + k) (l * l + m) := by
  obtain ⟨a, b, c⟩ := fam hk
  --> a : lr (ofs f l + k) = l;  b : pw (ofs f l + k) = lr (ofs f l + k) + 1
  --> c : pw (ofs f l + k) + dn (ofs f l + k) ≤ 60
  exact ⟨sh_lt hl hm, by rw [a, F_lof l (by omega) m hm], by omega, b, c⟩
theorem Ga_z {a b L m} (ha : a < 36) (hb : b < 25) (hL : L < 11) (hm : m < 2 * L + 1) (t : ¬tri (lof a) (lof b) L = 1) : Ga a b (L * L + m) = 0 :=
  (F_tri a ha b hb _ (sh_lt hL hm)).resolve_left (by rwa [F_lof L hL m hm])
theorem A1_z {L a b c d ρ τ} (x : Sml ρ c) (y : Sml τ d) (hL : L < 11) (t : ¬tri (lr ρ) (lr τ) L = 1) : A1 L a b c d = 0 := by
  rw [A1, rn_eq]; /-> ⊢ ∑ m ∈ range (2 * L + 1), Ga a b (L * L + m) * Ga c d (L * L + m) = 0 -/ exact rz fun m h => by rw [Ga_z (a := c) (by have := x.lt; omega) y.lt hL h (by rwa [x.l, y.l]), mul_zero]
theorem YY_G {a b} (ha : a < 36) (hb : b < 25) (u : S2) : Y a u.1 * Y b u.1 = ∑ i ∈ range (min (lof a) (lof b) + 1), GY a b (Lv (lof a) (lof b) i) u := by
  have := lof_lt 6 ha; have := lof_lt 5 hb
  --> this✝ : lof a < 6;  this : lof b < 5
  rw [YY_sp 11 (by omega) (by omega) (by omega) le_rfl, Sy, shells]; symm
  --> ⊢ … = ∑ l ∈ range 11, ∑ m ∈ range (2 * l + 1), Ga a b (l * l + m) * Y (l * l + m) ↑u
  refine sum_of_injOn (Lv (lof a) (lof b)) (fun i _ j _ h => by unfold Lv at h; omega) (fun i h => by simp [Lv] at h ⊢; omega) (fun L h k => rz fun m hm => ?_) fun _ _ => rfl
  --> L : ℕ;  h : L ∈ range 11;  k : L ∉ Lv (lof a) (lof b) '' ↑(range (min (lof a) (lof b) + 1));  m : ℕ
  --> hm : m < 2 * L + 1  ⊢ Ga a b (L * L + m) * Y (L * L + m) ↑u = 0
  rw [Ga_z ha hb (mem_range.1 h) hm fun t => k ⟨(L - Lv (lof a) (lof b) 0) / 2, by rw [tri_e] at t; simp [Lv]; omega⟩, zero_mul]
theorem inn {W w : ℝ → ℝ} (c : KC W) {ρ a τ b} (ha : a < 36) (hb : b < 25) {s} (hs : s ∈ Set.Ioo (0:ℝ) 2) (v : S2)
    (I : Integrable fun x => w ‖x‖ * W ‖x - s • v.1‖ * (orb ρ a x * orb τ b x)) (j : ℕ → ℝ)
    (h : ∀ i < min (lof a) (lof b) + 1, HI (mI 0 2) (fun r => w r * (Ff ρ r * Ff τ r) * kw W (Lv (lof a) (lof b) i) r s) (j i)) :
    ∫ x, w ‖x‖ * W ‖x - s • v.1‖ * (orb ρ a x * orb τ b x) = ∑ i ∈ range (min (lof a) (lof b) + 1), GY a b (Lv (lof a) (lof b) i) v * j i := by
  refine out I (g := fun r => ∑ i ∈ range (min (lof a) (lof b) + 1), w r * (kw W (Lv (lof a) (lof b) i) r s * GY a b (Lv (lof a) (lof b) i) v))
    ((HI.rs _ fun i k => (h i k).mul _).cg (fun r => by sr) rfl) ((aeR hs).mono fun r R _ => ?_)
  --> r : ℝ;  R : RS r s;  x✝ : r ∈ Set.Ioo 0 2
  --> ⊢ HI σ (fun u => w ‖r • ↑u‖ * W ‖r • ↑u - s • ↑v‖ * (Y a ↑u * Y b ↑u)) (∑ i ∈ range (min (lof a) (lof b) + 1), w r * (kw W (Lv (lof a) (lof b) i) r s * GY a b (Lv (lof a) (lof b) i) v))
  simp only [YY_G ha hb, mul_sum, ds_n, nsm R.r0]
  --> ⊢ HI σ (fun u => ∑ i ∈ range (min (lof a) (lof b) + 1), w r * W (ds r s (dt v u)) * GY a b (Lv (lof a) (lof b) i) u) …
  refine HI.rs _ fun i hi => ?_
  --> i : ℕ;  hi : i < min (lof a) (lof b) + 1  ⊢ HI σ (fun u => …) (w r * …)
  have hL : Lv (lof a) (lof b) i < 11 := by have := lof_lt 6 ha; have := lof_lt 5 hb; have := Lv_le hi; /-> this✝¹ : lof a < 6;  this✝ : lof b < 5;  this : Lv (lof a) (lof b) i ≤ lof a + lof b -/ omega
  generalize Lv (lof a) (lof b) i = L at *
  --> L : ℕ;  hL : L < 11
  --> ⊢ HI σ (fun u => w r * W (ds r s (dt v u)) * GY a b L u) (w r * (kw W L r s * GY a b L v))
  exact (HI.rs (2 * L + 1) fun m hm => (fh v (sh_lt hL hm) (R.co c) (k := kw W L r s) (by rw [F_lof L hL m hm]; exact R.k c L)).mul (w r * Ga a b (L * L + m))).cg (fun u => by unfold GY; sr) (by unfold GY; /-> ⊢ ∑ i ∈ range (2 * L + 1), w r * Ga a b (L * L + i) * (kw W L r s * Y (L * L + i) ↑v) = w r * (kw W L r s * ∑ m ∈ range (2 * L + 1), Ga a b (L * L + m) * Y (L * L + m) ↑v) -/ sr)
theorem J_e {k ρ a τ b} (x : Big ρ a) (y : Sml τ b) (o : OK k τ) {s} (hs : s ∈ Set.Ioo (0:ℝ) 2) (v : S2) :
    J k ρ a τ b (s • v.1) = ∑ i ∈ range (Lc k (lr ρ) (lr τ)), GY a b (Lv (lr ρ) (lr τ) i) v * Jf k ρ τ (Lv (lr ρ) (lr τ) i) s := by
  have := inn (w := fun _ => 1) (ρ := ρ) (τ := τ) (WK_c k) x.lt y.lt hs v (((KS_l o b (s • v.1)).h (orb_l ρ a)).cg (fun _ => by ring) rfl).1 (fun i => Jf k ρ τ (Lv (lr ρ) (lr τ) i) s) (by
    --> ⊢ ∀ i < min (lof a) (lof b) + 1, HI (mI 0 2) (fun r => 1 * (Ff ρ r * Ff τ r) * kw (WK k) (Lv (lof a) (lof b) i) r s) (Jf k ρ τ (Lv (lr ρ) (lr τ) i) s)
    rw [x.l, y.l]; intro i hi
    --> i : ℕ;  hi : i < min (lr ρ) (lr τ) + 1
    --> ⊢ HI (mI 0 2) (fun r => 1 * (Ff ρ r * Ff τ r) * kw (WK k) (Lv (lr ρ) (lr τ) i) r s) (Jf k ρ τ (Lv (lr ρ) (lr τ) i) s)
    have := Lv_le hi; have := x.p; have := y.p; have := x.d; have := y.d
    --> this✝³ : Lv (lr ρ) (lr τ) i ≤ lr ρ + lr τ;  this✝² : pw ρ = lr ρ + 1;  this✝¹ : lr τ ≤ pw τ
    --> this✝ : pw ρ + dn ρ ≤ 60;  this : pw τ + dn τ ≤ 35
    exact (HI.rs 94 fun n hn => HI.m0 _ fun z => Jkf_h k _ n hs (by have := den_z z; omega) hn).cg (fun r => by rw [den_e ρ τ 94 r (by omega), pl]; sr) rfl)
  --> this : ∫ (x : Space), 1 * WK k ‖x - s • ↑v‖ * (orb ρ a x * orb τ b x) = ∑ i ∈ range (min (lof a) (lof b) + 1), GY a b (Lv (lof a) (lof b) i) v * Jf k ρ τ (Lv (lr ρ) (lr τ) i) s
  simp only [one_mul, x.l, y.l] at this
  --> this : ∫ (x : Space), WK k ‖x - s • ↑v‖ * (orb ρ a x * orb τ b x) = ∑ x ∈ range (min (lr ρ) (lr τ) + 1), GY a b (Lv (lr ρ) (lr τ) x) v * Jf k ρ τ (Lv (lr ρ) (lr τ) x) s
  rw [J, this]
  --> ⊢ ∑ x ∈ range (min (lr ρ) (lr τ) + 1), GY a b (Lv (lr ρ) (lr τ) x) v * Jf k ρ τ (Lv (lr ρ) (lr τ) x) s = …
  refine rext (by unfold Lc; split_ifs <;> omega) fun i h l => ?_
  --> i : ℕ;  h : Lc k (lr ρ) (lr τ) ≤ i;  l : i < min (lr ρ) (lr τ) + 1
  --> ⊢ GY a b (Lv (lr ρ) (lr τ) i) v * Jf k ρ τ (Lv (lr ρ) (lr τ) i) s = 0
  have : k = 2 ∧ Lv (lr ρ) (lr τ) i ≠ 0 := by unfold Lc at h; unfold Lv; /-> h : (if k = 2 then if lr ρ = lr τ then 1 else 0 else min (lr ρ) (lr τ) + 1) ≤ i  ⊢ k = 2 ∧ lr ρ - lr τ + (lr τ - lr ρ) + 2 * i ≠ 0 -/ split_ifs at h <;> omega
  simp [Jf, Jkf, ka_0, this]
theorem II_e {k ρ a τ b π c q} (x : Big ρ a) (y : Sml τ b) (o : OK k τ) (z : Sml π c) (hq : q < 93) :
    ip (con (SS k τ b q) (orb π c)) (orb ρ a) = ∑ i ∈ range (Lc k (lr ρ) (lr τ)), A1 (Lv (lr ρ) (lr τ) i) a b c (oA q) * RI k ρ τ (Lv (lr ρ) (lr τ) i) π (oR q) := by
  have L := SS_l o b q
  --> L : L2 (SS k τ b q)
  have I := ((L.sw.con (orb_l ρ a)).h (orb_l π c)).cg (g := fun y => J k ρ a τ b y * (orb π c y * orb (oR q) (oA q) y)) (fun _ => by rw [con1, P]; ring) rfl
  --> I : HI volume (fun y => J k ρ a τ b y * (orb π c y * orb (oR q) (oA q) y)) (ip (con (fun z => SS k τ b q z.swap) (orb ρ a)) (orb π c))
  rw [con_sw L (orb_l _ _) (orb_l _ _), ← I.2]
  --> ⊢ ∫ (x : Space), (fun y => J k ρ a τ b y * (orb π c y * orb (oR q) (oA q) y)) x = …
  refine out I.1 (g := fun s => ∑ i ∈ range (Lc k (lr ρ) (lr τ)), Jf k ρ τ (Lv (lr ρ) (lr τ) i) s * A1 (Lv (lr ρ) (lr τ) i) a b c (oA q)) ?_ (.of_forall fun s hs => ?_)
  --> ⊢ HI (mI 0 2) (fun s => (∑ i ∈ range (Lc k (lr ρ) (lr τ)), Jf k ρ τ (Lv (lr ρ) (lr τ) i) s * …) * (Ff π s * Ff (oR q) s)) (∑ i ∈ range (Lc k (lr ρ) (lr τ)), A1 (Lv (lr ρ) (lr τ) i) a b c (oA q) * …)
  · simp only [sum_mul]
    --> ⊢ HI (mI 0 2) (fun s => ∑ i ∈ range (Lc k (lr ρ) (lr τ)), … * (Ff π s * Ff (oR q) s)) …
    exact HI.rs _ fun i _ => (((Jf_P k ρ τ (Lv (lr ρ) (lr τ) i) 93 (by have := x.d; have := y.d; omega)).mul (z.P.mul (smlP hq).P)).quad.mul (A1 (Lv (lr ρ) (lr τ) i) a b c (oA q))).cg
      (fun _ => by ring) (by simp only [RI_eq, RIF, Jv_e, bd, rn_eq, Fv, one_ne_zero, if_false]; /-> i : ℕ;  x✝ : i < Lc k (lr ρ) (lr τ)  ⊢ … * ∑ s ∈ range 256, wq s * (Jf k ρ τ (Lv (lr ρ) (lr τ) i) (xn s) * (Ff π (xn s) * Ff (oR q) (xn s))) = … * ∑ x ∈ range 256, Jf k ρ τ (Lv (lr ρ) (lr τ) i) (xn x) * (wq x * (1 * Ff π (xn x) * Ff (oR q) (xn x))) -/ sr)
  --> s : ℝ;  hs : s ∈ Set.Ioo 0 2
  --> ⊢ HI σ (fun u => J k ρ a τ b (s • ↑u) * (Y c ↑u * Y (oA q) ↑u)) (∑ i ∈ range (Lc k (lr ρ) (lr τ)), Jf k ρ τ (Lv (lr ρ) (lr τ) i) s * …)
  · exact (HI.rs _ fun i _ => (A1_h ..).mul _).cg (fun u => by rw [J_e x y o hs]; sr) rfl
theorem T1_e {k W ρ a τ b q s} (x : Sml ρ a) (y : Sml τ b) (hq : q < 93) (hs : s < 93) (c : KC W) (e : ∀ u, 0 < u → u ≤ 4 → W u = pl 116 (kc k) u / u ^ 2)
    (w : ℝ → ℝ) (hw : ∀ r, w r = if k < 9 then omg r else 1) (hp : ¬k < 9 → pw ρ = lr ρ + 1)
    (I : ∀ y, Integrable fun x => w ‖x‖ * W ‖x - y‖ * (orb ρ a x * orb τ b x)) {v}
    (H : HI volume (fun z : Space × Space => w ‖z.1‖ * W ‖z.1 - z.2‖ * (orb ρ a z.1 * orb τ b z.1) * (P q z.2 * P s z.2)) v) : v = T1 k ρ τ a b q s := by
  have M (L a b : ℕ) (h : L ≤ 8 ∧ L < a ∧ L < b ∧ a < 72 ∧ b < 70) : HI m22 (fun p => p.2 ^ a * p.1 ^ b * kw W L p.2 p.1) (MM k L a b) := by
    refine (HI.rs 116 fun n _ => (mom2 L n a b (by omega)).mul (kc k n)).ae (aeRS.mono fun p R => ?_) ?_
    --> p : ℝ × ℝ;  R : RS p.2 p.1
    --> ⊢ ∑ i ∈ range 116, kc k i * (p.2 ^ a * p.1 ^ b * kw (un i) L p.2 p.1) = p.2 ^ a * p.1 ^ b * kw W L p.2 p.1
    · rw [R.e (W := W) (L := L) (w := ∑ n ∈ range 116, kc k n * kw (un n) L p.2 p.1) (HI.rs 116 fun n _ => (R.k (un_c n) L).mul (kc k n)) (fun c u x y z _ => by rw [e u x y, ← z, pl]; unfold un; sr) (by sr)]; /-> ⊢ … = p.2 ^ a * p.1 ^ b * ∑ n ∈ range 116, kc k n * kw (un n) L p.2 p.1 -/ sr
    --> ⊢ ∑ i ∈ range 116, kc k i * (2 ^ (a + b + i) / (↑a + ↑b + ↑i) * (bt L i a + bt L i b)) = MM k L a b
    · rw [MM, if_pos (by omega)]; /-> ⊢ … = ∑ n ∈ range 116, if kc k n = 0 then 0 else kc k n * (2 ^ (a + b + n) / ↑(a + b + n) * (bt L n a + bt L n b)) -/ exact rc fun n _ => by split_ifs with z <;> simp [z]
  have xd := x.d; have yd := y.d; have x4 := x.l4; have y4 := y.l4; have xp := x.p; have yp := y.p
  --> xd : pw ρ + dn ρ ≤ 35;  yd : pw τ + dn τ ≤ 35;  x4 : lr ρ ≤ 4;  y4 : lr τ ≤ 4;  xp : lr ρ ≤ pw ρ
  --> yp : lr τ ≤ pw τ
  have M2 (L) (h : L ≤ lr ρ + lr τ) (n) (a : L < n) (b : n < 70) : HI m22 (fun p => w p.2 * (Ff ρ p.2 * Ff τ p.2) * kw W L p.2 p.1 * p.1 ^ n) (MH k ρ τ L n) := by
    refine (HI.rs 70 fun m _ => HI.m0 (f := fun p : ℝ × ℝ => w p.2 * p.2 ^ m * p.1 ^ n * kw W L p.2 p.1) (den ρ τ m) fun z => ?_).cg (fun p => by rw [den_e ρ τ 70 _ (by omega), pl]; sr) rfl
    --> m : ℕ;  x✝ : m < 70;  z : den ρ τ m ≠ 0
    --> ⊢ HI m22 (fun p => w p.2 * p.2 ^ m * p.1 ^ n * kw W L p.2 p.1) (MW k L m n)
    have := den_z z
    --> this : pw ρ + pw τ ≤ m ∧ m + 2 ≤ pw ρ + dn ρ + (pw τ + dn τ)
    simp only [hw, MW]; split_ifs
    --> h✝ : k < 9
    --> ⊢ HI m22 (fun p => omg p.2 * p.2 ^ m * p.1 ^ n * kw W L p.2 p.1) (al * MM k L (m + 1) n + be * MM k L (m + 2) n)
    · exact (((M L (m + 1) n (by omega)).mul al).add ((M L (m + 2) n (by omega)).mul be)).cg (fun _ => by unfold omg; ring) rfl
    --> h✝ : ¬k < 9  ⊢ HI m22 (fun p => 1 * p.2 ^ m * p.1 ^ n * kw W L p.2 p.1) (MM k L m n)
    · simpa using M L m n (by omega)
  have i2 := H.1.integral_prod_right
  --> i2 : Integrable (fun y => ∫ (x : Space), w ‖(x, y).1‖ * W ‖(x, y).1 - (x, y).2‖ * (orb ρ a (x, y).1 * orb τ b (x, y).1) * (P q (x, y).2 * P s (x, y).2)) volume
  rw [← H.2, Measure.volume_eq_prod, integral_prod_symm _ H.1]
  --> ⊢ ∫ (y : Space) (x : Space), w ‖(x, y).1‖ * W ‖(x, y).1 - (x, y).2‖ * (orb ρ a (x, y).1 * orb τ b (x, y).1) * (P q (x, y).2 * P s (x, y).2) = T1 k ρ τ a b q s
  simp only [integral_mul_const] at i2 ⊢
  --> i2 : Integrable (fun y => (∫ (a_1 : Space), w ‖a_1‖ * W ‖a_1 - y‖ * (orb ρ a a_1 * orb τ b a_1)) * (P q y * P s y)) volume
  --> ⊢ ∫ (y : Space), (∫ (a_1 : Space), w ‖a_1‖ * W ‖a_1 - y‖ * (orb ρ a a_1 * orb τ b a_1)) * (P q y * P s y) = T1 k ρ τ a b q s
  let j := fun i t => ∫ r, w r * (Ff ρ r * Ff τ r) * kw W (Lv (lr ρ) (lr τ) i) r t ∂mI 0 2
  refine out i2 (g := fun t => ∑ i ∈ range (min (lr ρ) (lr τ) + 1), j i t * A1 (Lv (lr ρ) (lr τ) i) a b (oA q) (oA s)) ?_ ?_
  --> ⊢ HI (mI 0 2) (fun s_1 => (∑ i ∈ range (min (lr ρ) (lr τ) + 1), j i s_1 * A1 (Lv (lr ρ) (lr τ) i) a b (oA q) (oA s)) * (Ff (oR q) s_1 * Ff (oR s) s_1)) (T1 k ρ τ a b q s)
  · simp only [sum_mul]
    --> ⊢ HI (mI 0 2) (fun s_1 => ∑ i ∈ range (min (lr ρ) (lr τ) + 1), … * (Ff (oR q) s_1 * Ff (oR s) s_1)) (T1 k ρ τ a b q s)
    refine HI.rs _ fun i hi => ?_
    --> i : ℕ;  hi : i < min (lr ρ) (lr τ) + 1
    --> ⊢ HI (mI 0 2) (fun s_1 => …) (if tri (lr (oR q)) (lr (oR s)) (Lv (lr ρ) (lr τ) i) = 1 then A1 (Lv (lr ρ) (lr τ) i) a b (oA q) (oA s) * R1 k ρ τ (Lv (lr ρ) (lr τ) i) (oR q) (oR s) else 0)
    have l := Lv_le hi
    --> l : Lv (lr ρ) (lr τ) i ≤ lr ρ + lr τ
    simp only [j]; generalize Lv (lr ρ) (lr τ) i = L at *
    --> L : ℕ;  l : L ≤ lr ρ + lr τ
    --> ⊢ HI (mI 0 2) (fun s_1 => (∫ (r : ℝ), w r * (Ff ρ r * Ff τ r) * kw W L r s_1 ∂mI 0 2) * A1 L a b (oA q) (oA s) * (Ff (oR q) s_1 * Ff (oR s) s_1)) (if tri (lr (oR q)) (lr (oR s)) L = 1 then A1 L a b (oA q) (oA s) * R1 k ρ τ L (oR q) (oR s) else 0)
    split_ifs with t
    --> t : tri (lr (oR q)) (lr (oR s)) L = 1
    --> ⊢ HI (mI 0 2) … (A1 L a b (oA q) (oA s) * R1 k ρ τ L (oR q) (oR s))
    · rw [tri_e] at t
      --> t : lr (oR q) ≤ lr (oR s) + L ∧ lr (oR s) ≤ lr (oR q) + L ∧ L ≤ lr (oR q) + lr (oR s) ∧ (lr (oR q) + lr (oR s) + L) % 2 = 0
      have := (bigP hq).p; have := (bigP hs).p; have := (smlP hq).d; have := (smlP hs).d
      --> this✝² : pw (oR q) = lr (oR q) + 1;  this✝¹ : pw (oR s) = lr (oR s) + 1
      --> this✝ : pw (oR q) + dn (oR q) ≤ 35;  this : pw (oR s) + dn (oR s) ≤ 35
      have K := (HI.rs 70 fun n hn => HI.m0 (den (oR q) (oR s) n) fun z => M2 L l n (by have := den_z z; omega) hn).cg
        (g := fun p => w p.2 * (Ff ρ p.2 * Ff τ p.2) * kw W L p.2 p.1 * (Ff (oR q) p.1 * Ff (oR s) p.1)) (fun p => by rw [den_e (oR q) _ 70 _ (by omega), pl]; sr) rfl
      --> K : HI m22 (fun p => w p.2 * (Ff ρ p.2 * Ff τ p.2) * kw W L p.2 p.1 * (Ff (oR q) p.1 * Ff (oR s) p.1)) (∑ i ∈ range 70, den (oR q) (oR s) i * MH k ρ τ L i)
      rw [R1_eq]
      --> ⊢ HI (mI 0 2) … (A1 L a b (oA q) (oA s) * R1F k ρ τ L (oR q) (oR s))
      exact (HI.mul ⟨K.1.integral_prod_left, (integral_prod _ K.1).symm.trans K.2⟩ _).cg (fun t => by simp only [integral_mul_const]; ring) rfl
    --> t : ¬tri (lr (oR q)) (lr (oR s)) L = 1  ⊢ HI (mI 0 2) … 0
    · simpa [A1_z (smlP hq) (smlP hs) (by omega) t] using HI.zero
  --> ⊢ ∀ᵐ (s_1 : ℝ) ∂mI 0 2, s_1 ∈ Set.Ioo 0 2 → HI σ (fun u => (∫ (a_2 : Space), w ‖a_2‖ * W ‖a_2 - s_1 • ↑u‖ * (orb ρ a a_2 * orb τ b a_2)) * (Y (oA q) ↑u * Y (oA s) ↑u)) (∑ i ∈ range (min (lr ρ) (lr τ) + 1), j i s_1 * A1 (Lv (lr ρ) (lr τ) i) a b (oA q) (oA s))
  · filter_upwards [ae_all_iff.2 fun i => eventually_imp_distrib_left.2 fun hi : i < min (lr ρ) (lr τ) + 1 => (M2 _ (Lv_le hi) 9 (by have := Lv_le hi; omega) (by omega)).1.prod_right_ae] with t h ht
    --> t : ℝ
    --> h : ∀ i < min (lr ρ) (lr τ) + 1, Integrable (fun y => w y * (Ff ρ y * Ff τ y) * kw W (Lv (lr ρ) (lr τ) i) y t * t ^ 9) (mI 0 2)
    --> ht : t ∈ Set.Ioo 0 2
    --> ⊢ HI σ (fun u => (∫ (a_1 : Space), w ‖a_1‖ * W ‖a_1 - t • ↑u‖ * (orb ρ a a_1 * orb τ b a_1)) * (Y (oA q) ↑u * Y (oA s) ↑u)) (∑ i ∈ range (min (lr ρ) (lr τ) + 1), j i t * …)
    refine (HI.rs _ fun i _ => (A1_h ..).mul _).cg (fun u => ?_) rfl
    --> u : ↑S2
    --> ⊢ ∑ i ∈ range (min (lr ρ) (lr τ) + 1), j i t * (GY a b (Lv (lr ρ) (lr τ) i) u * (Y (oA q) ↑u * Y (oA s) ↑u)) = …
    rw [inn c (by have := x.lt; omega) y.lt ht u (I _) (j · t), x.l, y.l]
    --> ⊢ … = (∑ i ∈ range (min (lr ρ) (lr τ) + 1), GY a b (Lv (lr ρ) (lr τ) i) u * j i t) * (Y (oA q) ↑u * Y (oA s) ↑u)
    · sr
    --> ⊢ ∀ i < min (lof a) (lof b) + 1, HI (mI 0 2) (fun r => w r * (Ff ρ r * Ff τ r) * kw W (Lv (lof a) (lof b) i) r t) (j i t)
    · rw [x.l, y.l]; /-> ⊢ ∀ i < min (lr ρ) (lr τ) + 1, HI (mI 0 2) (fun r => w r * (Ff ρ r * Ff τ r) * kw W (Lv (lr ρ) (lr τ) i) r t) (j i t) -/ exact fun i hi => .of ((integrable_mul_const_iff (pow_pos ht.1 9).ne'.isUnit _).1 (h i hi))
def A2m (m a L c K b d : ℕ) := ∑ e ∈ range 81, Ga b d e * ∑ i ∈ range (2 * L + 1), ∑ j ∈ range (2 * K + 1), Ga m a (L * L + i) * Ga m c (K * K + j) * Ga (L * L + i) (K * K + j) e
theorem A2m_h (m a L c K) {b d} (x : b < 25) (y : d < 25) : HI σ (fun u => GY m a L u * GY m c K u * (Y b u.1 * Y d u.1)) (A2m m a L c K b d) := by
  have := lof_lt 5 x; have := lof_lt 5 y
  --> this✝ : lof b < 5;  this : lof d < 5
  simp only [YY_sp (a := b) (b := d) 9 (by omega) (by omega) (by omega) (by omega)]
  --> ⊢ HI σ (fun u => GY m a L u * GY m c K u * Sy (9 * 9) (Ga b d) ↑u) (A2m m a L c K b d)
  exact Sy_h _ fun e _ => (HI.rs _ fun i _ => HI.rs _ fun j _ => (Ga_h ..).mul _).cg (fun u => by rw [GY, GY, sum_mul_sum]; sr) rfl
theorem if0 (a b : ℝ) : (if a = 0 then 0 else a * b) = a * b := by split_ifs with h <;> simp [h]
theorem A2_e (l a L c K b d) : A2 l a L c K b d = ∑ m ∈ range (2 * l + 1), A2m (l * l + m) a L c K b d := by
  simp only [A2_eq, A2F, A3, A2m, if0]; conv_rhs => rw [sum_comm]
  --> ⊢ ∑ x ∈ range 81, (∑ x_1 ∈ range (2 * l + 1), ∑ x_2 ∈ range (2 * L + 1), Ga (l * l + x_1) a (L * L + x_2) * ∑ j ∈ range (2 * K + 1), Ga (l * l + x_1) c (K * K + j) * Ga (L * L + x_2) (K * K + j) x) * Ga b d x = ∑ y ∈ range 81, ∑ x ∈ range (2 * l + 1), Ga b d y * ∑ i ∈ range (2 * L + 1), ∑ j ∈ range (2 * K + 1), Ga (l * l + x) a (L * L + i) * Ga (l * l + x) c (K * K + j) * Ga (L * L + i) (K * K + j) y
  sr
def wf (f : ℕ) (r : ℝ) := if f = 0 then omg r else 1
theorem JJ_e {f k j ρ m τ a τ' c π b π' d} (x : Big ρ m) (y : Sml τ a) (y' : Sml τ' c) (o : OK k τ) (o' : OK j τ') (z : Sml π b) (z' : Sml π' d) (hf : f = 0 → pw ρ + dn ρ ≤ 35) {v}
    (H : HI volume (fun y => wf f ‖y‖ * (J k ρ m τ a y * J j ρ m τ' c y) * (orb π b y * orb π' d y)) v) :
    v = ∑ i ∈ range (Lc k (lr ρ) (lr τ)), ∑ n ∈ range (Lc j (lr ρ) (lr τ')), A2m m a (Lv (lr ρ) (lr τ) i) c (Lv (lr ρ) (lr τ') n) b d *
      ∑ s ∈ range 256, Jv k ρ τ (Lv (lr ρ) (lr τ) i) s * Jv j ρ τ' (Lv (lr ρ) (lr τ') n) s * bd f π π' s := by
  rw [← H.2]
  --> ⊢ ∫ (x : Space), (fun y => wf f ‖y‖ * (J k ρ m τ a y * J j ρ m τ' c y) * (orb π b y * orb π' d y)) x = …
  refine out H.1 (g := fun s => ∑ i ∈ range (Lc k (lr ρ) (lr τ)), ∑ n ∈ range (Lc j (lr ρ) (lr τ')), wf f s * (Jf k ρ τ (Lv (lr ρ) (lr τ) i) s * Jf j ρ τ' (Lv (lr ρ) (lr τ') n) s) * A2m m a (Lv (lr ρ) (lr τ) i) c (Lv (lr ρ) (lr τ') n) b d) ?_ (.of_forall fun s hs => ?_)
  --> ⊢ HI (mI 0 2) (fun s => (∑ i ∈ range (Lc k (lr ρ) (lr τ)), ∑ n ∈ range (Lc j (lr ρ) (lr τ')), wf f s * (Jf k ρ τ (Lv (lr ρ) (lr τ) i) s * Jf j ρ τ' (Lv (lr ρ) (lr τ') n) s) * …) * (Ff π s * Ff π' s)) (∑ i ∈ range (Lc k (lr ρ) (lr τ)), ∑ n ∈ range (Lc j (lr ρ) (lr τ')), A2m m a (Lv (lr ρ) (lr τ) i) c (Lv (lr ρ) (lr τ') n) b d * …)
  · simp only [sum_mul]
    --> ⊢ HI (mI 0 2) (fun s => ∑ x ∈ range (Lc k (lr ρ) (lr τ)), ∑ i ∈ range (Lc j (lr ρ) (lr τ')), wf f s * (Jf k ρ τ (Lv (lr ρ) (lr τ) x) s * Jf j ρ τ' (Lv (lr ρ) (lr τ') i) s) * A2m m a (Lv (lr ρ) (lr τ) x) c (Lv (lr ρ) (lr τ') i) b d * (Ff π s * Ff π' s)) …
    refine HI.rs _ fun i _ => HI.rs _ fun n _ => ?_
    --> i : ℕ;  x✝¹ : i < Lc k (lr ρ) (lr τ);  n : ℕ;  x✝ : n < Lc j (lr ρ) (lr τ')
    --> ⊢ HI (mI 0 2) (fun s => wf f s * (Jf k ρ τ (Lv (lr ρ) (lr τ) i) s * Jf j ρ τ' (Lv (lr ρ) (lr τ') n) s) * … * (Ff π s * Ff π' s)) (A2m m a (Lv (lr ρ) (lr τ) i) c (Lv (lr ρ) (lr τ') n) b d * …)
    generalize Lv (lr ρ) (lr τ) i = L, Lv (lr ρ) (lr τ') n = K
    --> L K : ℕ
    --> ⊢ HI (mI 0 2) (fun s => wf f s * (Jf k ρ τ L s * Jf j ρ τ' K s) * A2m m a L c K b d * (Ff π s * Ff π' s)) (A2m m a L c K b d * ∑ s ∈ range 256, Jv k ρ τ L s * Jv j ρ τ' K s * bd f π π' s)
    have Q : IsP 186 fun s => wf f s * (Jf k ρ τ L s * Jf j ρ τ' K s) := by
      have := x.d; have := y.d; have := y'.d
      --> this✝¹ : pw ρ + dn ρ ≤ 60;  this✝ : pw τ + dn τ ≤ 35;  this : pw τ' + dn τ' ≤ 35
      unfold wf; split_ifs
      --> h✝ : f = 0  ⊢ IsP 186 fun s => omg s * (Jf k ρ τ L s * Jf j ρ τ' K s)
      · exact ((((IsP.id.cm al).le).add ((IsP.pow 2).cm be)).mul ((Jf_P k ρ τ L 70 (by omega)).mul (Jf_P j ρ τ' K 70 (by omega)))).le
      --> h✝ : ¬f = 0  ⊢ IsP 186 fun s => 1 * (Jf k ρ τ L s * Jf j ρ τ' K s)
      · exact ((Jf_P k ρ τ L 93 (by omega)).mul (Jf_P j ρ τ' K 93 (by omega))).cm 1
    exact ((Q.mul (z.P.mul z'.P)).quad.mul (A2m m a L c K b d)).cg (fun _ => by ring) (by simp only [Jv_e, bd, rn_eq, Fv, wf]; /-> ⊢ A2m m a L c K b d * ∑ s ∈ range 256, wq s * ((if f = 0 then omg (xn s) else 1) * (Jf k ρ τ L (xn s) * Jf j ρ τ' K (xn s)) * (Ff π (xn s) * Ff π' (xn s))) = A2m m a L c K b d * ∑ x ∈ range 256, Jf k ρ τ L (xn x) * Jf j ρ τ' K (xn x) * (wq x * ((if f = 0 then omg (xn x) else 1) * Ff π (xn x) * Ff π' (xn x))) -/ sr)
  --> s : ℝ;  hs : s ∈ Set.Ioo 0 2
  --> ⊢ HI σ (fun u => wf f ‖s • ↑u‖ * (J k ρ m τ a (s • ↑u) * J j ρ m τ' c (s • ↑u)) * (Y b ↑u * Y d ↑u)) (∑ i ∈ range (Lc k (lr ρ) (lr τ)), ∑ n ∈ range (Lc j (lr ρ) (lr τ')), wf f s * (Jf k ρ τ (Lv (lr ρ) (lr τ) i) s * Jf j ρ τ' (Lv (lr ρ) (lr τ') n) s) * …)
  · exact (HI.rs _ fun i _ => HI.rs _ fun n _ => (A2m_h _ _ _ _ _ z.lt z'.lt).mul _).cg (fun u => by rw [J_e x y o hs, J_e x y' o' hs, nsm hs.1, sum_mul_sum]; sr) rfl
theorem FS_e (f F) (h : f < 2) : FS f F = ∑ l ∈ range (5 + f), ∑ m ∈ range (2 * l + 1), ∑ k ∈ range (cn f l), F (ofs f l + k) (l * l + m) := by
  rw [FS, shells 6, rc fun l _ => rc fun m h => by rw [F_lof l (by omega) m h]]
  --> ⊢ ∑ i ∈ range 6, ∑ i_1 ∈ range (2 * i + 1), ∑ k ∈ range (cn f i), F (ofs f i + k) (i * i + i_1) = …
  interval_cases f
  --> h : 0 < 2
  --> ⊢ ∑ i ∈ range 6, ∑ i_1 ∈ range (2 * i + 1), ∑ k ∈ range (cn 0 i), F (ofs 0 i + k) (i * i + i_1) = ∑ l ∈ range (5 + 0), ∑ m ∈ range (2 * l + 1), ∑ k ∈ range (cn 0 l), F (ofs 0 l + k) (l * l + m)
  · rw [sum_range_succ]; /-> ⊢ ∑ x ∈ range 5, ∑ i ∈ range (2 * x + 1), ∑ k ∈ range (cn 0 x), F (ofs 0 x + k) (x * x + i) + ∑ i ∈ range (2 * 5 + 1), ∑ k ∈ range (cn 0 5), F (ofs 0 5 + k) (5 * 5 + i) = … -/ simp [show cn 0 5 = 0 from rfl]
  --> h : 1 < 2
  --> ⊢ ∑ i ∈ range 6, ∑ i_1 ∈ range (2 * i + 1), ∑ k ∈ range (cn 1 i), F (ofs 1 i + k) (i * i + i_1) = ∑ l ∈ range (5 + 1), ∑ m ∈ range (2 * l + 1), ∑ k ∈ range (cn 1 l), F (ofs 1 l + k) (l * l + m)
  · rfl
theorem FS_0 (F : ℕ → ℕ → ℝ) : FS 0 F = ∑ p ∈ range 93, F (oR p) (oA p) := by
  rw [FS_e 0 F (by omega)]; simp [sum_range_succ, cn, ofs, oR, oA]; ring
theorem smlF {l k m} (hk : k < cn 0 l) (hm : m < 2 * l + 1) (hl : l < 5) : Sml (ofs 0 l + k) (l * l + m) := by
  have b := bigF hk hm
  --> b : Big (ofs 0 l + k) (l * l + m)
  have := F_small.1 _ ((by decide : ∀ l < 5, ∀ k < cn 0 l, ofs 0 l + k < 50) l hl k hk)
  --> this : lr (ofs 0 l + k) ≤ 4 ∧ pw (ofs 0 l + k) + dn (ofs 0 l + k) ≤ 35
  exact ⟨sh_lt hl hm, b.l, this.1, by rw [b.p]; omega, this.2⟩
theorem T2_e {f k j p q r s} (hf : f < 2) (hk : k < 3) (hj : j < 3) (hp : p < 93) (hq : q < 93) (hr : r < 93) (hs : s < 93) {v : ℕ → ℕ → ℝ}
    (H : ∀ ρ m, HI volume (fun y => wf f ‖y‖ * (J k ρ m (Numerics.sr f k (oR p)) (oA p) y * J j ρ m (Numerics.sr f j (oR r)) (oA r) y) *
      (orb (Numerics.sr (1 - f) k (oR q)) (oA q) y * orb (Numerics.sr (1 - f) j (oR s)) (oA s) y)) (v ρ m)) : FS f (fun ρ m => wt f ρ * v ρ m) = T2 f k j p q r s := by
  rw [FS_e _ _ hf]; refine rc fun l hl => ?_
  --> l : ℕ;  hl : l < 5 + f
  --> ⊢ ∑ m ∈ range (2 * l + 1), ∑ k ∈ range (cn f l), wt f (ofs f l + k) * v (ofs f l + k) (l * l + m) = ∑ i ∈ range (Lc k l (lr (oR p))), ∑ n ∈ range (Lc j l (lr (oR r))), A2 l (oA p) (Lv l (lr (oR p)) i) (oA r) (Lv l (lr (oR r)) n) (oA q) (oA s) * R2 f l k (oR p) (Lv l (lr (oR p)) i) j (oR r) (Lv l (lr (oR r)) n) (oR q) (oR s)
  rw [rc fun m hm => rc fun n hn => by
    --> m : ℕ;  hm : m < 2 * l + 1;  n : ℕ;  hn : n < cn f l
    --> ⊢ wt f (ofs f l + n) * v (ofs f l + n) (l * l + m) = ?m.121 m n
    rw [JJ_e (bigF hn hm) (sml f k hp).1 (sml f j hr).1 (okP f hk hp) (okP f hj hr) (sml _ k hq).1 (sml _ j hs).1 (by rintro rfl; exact (smlF hn hm hl).d) (H _ _), (fam hn).1, (sml f k hp).2, (sml f j hr).2]]
  conv_lhs => simp only [mul_sum]; rw [sc4]
  --> ⊢ ∑ c ∈ range (Lc k l (lr (oR p))), ∑ d ∈ range (Lc j l (lr (oR r))), ∑ a ∈ range (2 * l + 1), ∑ b ∈ range (cn f l), ∑ i ∈ range 256, wt f (ofs f l + b) * (A2m (l * l + a) (oA p) (Lv l (lr (oR p)) c) (oA r) (Lv l (lr (oR r)) d) (oA q) (oA s) * (Jv k (ofs f l + b) (sr f k (oR p)) (Lv l (lr (oR p)) c) i * Jv j (ofs f l + b) (sr f j (oR r)) (Lv l (lr (oR r)) d) i * bd f (sr (1 - f) k (oR q)) (sr (1 - f) j (oR s)) i)) = …
  refine rc fun i _ => rc fun n _ => ?_
  --> i : ℕ;  x✝¹ : i < Lc k l (lr (oR p));  n : ℕ;  x✝ : n < Lc j l (lr (oR r))
  --> ⊢ ∑ a ∈ range (2 * l + 1), ∑ b ∈ range (cn f l), ∑ i_1 ∈ range 256, wt f (ofs f l + b) * (A2m (l * l + a) (oA p) (Lv l (lr (oR p)) i) (oA r) (Lv l (lr (oR r)) n) (oA q) (oA s) * (Jv k (ofs f l + b) (sr f k (oR p)) (Lv l (lr (oR p)) i) i_1 * Jv j (ofs f l + b) (sr f j (oR r)) (Lv l (lr (oR r)) n) i_1 * bd f (sr (1 - f) k (oR q)) (sr (1 - f) j (oR s)) i_1)) = …
  rw [A2_e, sum_mul, R2_eq, R2F]; refine rc fun m _ => ?_
  --> m : ℕ;  x✝ : m < 2 * l + 1
  --> ⊢ ∑ b ∈ range (cn f l), ∑ i_1 ∈ range 256, wt f (ofs f l + b) * (A2m (l * l + m) (oA p) (Lv l (lr (oR p)) i) (oA r) (Lv l (lr (oR r)) n) (oA q) (oA s) * …) = A2m (l * l + m) (oA p) (Lv l (lr (oR p)) i) (oA r) (Lv l (lr (oR r)) n) (oA q) (oA s) * ∑ s_1 ∈ range 256, JJ f l k (oR p) (Lv l (lr (oR p)) i) j (oR r) (Lv l (lr (oR r)) n) s_1 * bd f (sr (1 - f) k (oR q)) (sr (1 - f) j (oR s)) s_1
  rw [sum_comm]; unfold JJ; sr
def Sc (k p q : ℕ) := SS k (Numerics.sr 1 k (oR p)) (oA p) q
theorem Sc_l {k p} (hk : k < 3) (hp : p < 93) (q) : L2 (Sc k p q) := SS_l (okP 1 hk hp) _ _
theorem T4_e {k j p q r s} (hk : k < 3) (hj : j < 3) (hp : p < 93) (hq : q < 93) (hr : r < 93) (hs : s < 93) :
    FS 0 (fun π c => wt 0 π * FS 1 fun ρ a => gam ρ * ip (con (Sc k p q) (orb π c)) (orb ρ a) * ip (con (Sc j r s) (orb π c)) (orb ρ a)) = T4 k j p q r s := by
  simp only [FS_e 1 _ one_lt_two, mul_sum]
  --> ⊢ (FS 0 fun π c => ∑ x ∈ range (5 + 1), ∑ x_1 ∈ range (2 * x + 1), ∑ i ∈ range (cn 1 x), wt 0 π * (gam (ofs 1 x + i) * ip (con (Sc k p q) (orb π c)) (orb (ofs 1 x + i) (x * x + x_1)) * ip (con (Sc j r s) (orb π c)) (orb (ofs 1 x + i) (x * x + x_1)))) = T4 k j p q r s
  rw [FS]; simp only [sum_comm (t := range (5 + 1))]
  --> ⊢ ∑ y ∈ range (5 + 1), ∑ x ∈ range 36, ∑ x_1 ∈ range (cn 0 (lof x)), ∑ x_2 ∈ range (2 * y + 1), ∑ i ∈ range (cn 1 y), wt 0 (ofs 0 (lof x) + x_1) * (gam (ofs 1 y + i) * ip (con (Sc k p q) (orb (ofs 0 (lof x) + x_1) x)) (orb (ofs 1 y + i) (y * y + x_2)) * ip (con (Sc j r s) (orb (ofs 0 (lof x) + x_1) x)) (orb (ofs 1 y + i) (y * y + x_2))) = T4 k j p q r s
  refine rc fun l hl => ?_
  --> l : ℕ;  hl : l < 5 + 1
  --> ⊢ ∑ x ∈ range 36, ∑ x_1 ∈ range (cn 0 (lof x)), ∑ x_2 ∈ range (2 * l + 1), ∑ i ∈ range (cn 1 l), wt 0 (ofs 0 (lof x) + x_1) * (gam (ofs 1 l + i) * ip … (orb (ofs 1 l + i) (l * l + x_2)) * ip … (orb (ofs 1 l + i) (l * l + x_2))) = ∑ i ∈ range (Lc k l (lr (oR p))), ∑ n ∈ range (Lc j l (lr (oR r))), T4L l (Lv l (lr (oR p)) i) (Lv l (lr (oR r)) n) k j p q r s
  unfold T4L; conv_rhs => rw [← sc3]
  --> ⊢ … = ∑ a ∈ range 5, ∑ b ∈ range (Lc k l (lr (oR p))), ∑ c ∈ range (Lc j l (lr (oR r))), if tri a (lr (oR q)) (Lv l (lr (oR p)) b) = 1 ∧ tri a (lr (oR s)) (Lv l (lr (oR r)) c) = 1 then A4 l a (oA p) (oA q) (Lv l (lr (oR p)) b) (oA r) (oA s) (Lv l (lr (oR r)) c) * R4 l a k (oR p) (oR q) (Lv l (lr (oR p)) b) j (oR r) (oR s) (Lv l (lr (oR r)) c) else 0
  refine (FS_e 0 (fun π c => ∑ m ∈ range (2 * l + 1), ∑ x ∈ range (cn 1 l), wt 0 π * (gam (ofs 1 l + x) * ip (con (Sc k p q) (orb π c)) (orb (ofs 1 l + x) (l * l + m)) * ip (con (Sc j r s) (orb π c)) (orb (ofs 1 l + x) (l * l + m)))) two_pos).trans (rc fun m hm => ?_)
  --> m : ℕ;  hm : m < 5 + 0  ⊢ (long)
  rw [rc fun c hc => rc fun y hy => rc fun a ha => rc fun x hx => by
    --> c : ℕ;  hc : c < 2 * m + 1;  y : ℕ;  hy : y < cn 0 m;  a : ℕ;  ha : a < 2 * l + 1;  x : ℕ
    --> hx : x < cn 1 l
    --> ⊢ wt 0 (ofs 0 m + y) * (gam (ofs 1 l + x) * ip (con (Sc k p q) (orb (ofs 0 m + y) (m * m + c))) (orb (ofs 1 l + x) (l * l + a)) * ip (con (Sc j r s) (orb (ofs 0 m + y) (m * m + c))) (orb (ofs 1 l + x) (l * l + a))) = ?m.257 c y a x
    rw [Sc, Sc, II_e (bigF hx ha) (sml 1 k hp).1 (okP 1 hk hp) (smlF hy hc hm) hq, II_e (bigF hx ha) (sml 1 j hr).1 (okP 1 hj hr) (smlF hy hc hm) hs,
      (fam hx).1, (sml 1 k hp).2, (sml 1 j hr).2, mul_assoc, sum_mul_sum]]
  simp only [mul_sum]
  rw [rc fun c _ => rc fun y _ => sc4 .., sc4]
  refine rc fun i hi => rc fun n hn => ?_
  --> i : ℕ;  hi : i < Lc k l (lr (oR p));  n : ℕ;  hn : n < Lc j l (lr (oR r))  ⊢ (long)
  have := Lv_le (Lc_le hi); have := Lv_le (Lc_le hn); have := (smlP hp).l4; have := (smlP hr).l4
  --> this✝² : Lv l (lr (oR p)) i ≤ l + lr (oR p);  this✝¹ : Lv l (lr (oR r)) n ≤ l + lr (oR r)
  --> this✝ : lr (oR p) ≤ 4;  this : lr (oR r) ≤ 4  ⊢ (long)
  generalize Lv l (lr (oR p)) i = L at *; generalize Lv l (lr (oR r)) n = K at *
  --> L : ℕ;  this✝ : L ≤ l + lr (oR p);  K : ℕ;  this : K ≤ l + lr (oR r)  ⊢ (long)
  split_ifs with t
  --> t : tri m (lr (oR q)) L = 1 ∧ tri m (lr (oR s)) K = 1  ⊢ (long)
  · have E : R4 l m k (oR p) (oR q) L j (oR r) (oR s) K = R4F l m k (oR p) (oR q) L j (oR r) (oR s) K := by
      unfold R4; dsimp only; refine ite_eq_right_iff.2 fun h => ?_
      --> ⊢ R4T (pZ l m k (oR p) (oR q) L) (pZ l m j (oR r) (oR s) K - zb (pZ l m k (oR p) (oR q) L)) = …
      simp only [R4T, R4G, RW, RV, rn_eq, h, and_self, if_true]
      --> ⊢ (∑ x ∈ range (cn 1 l), ∑ x_1 ∈ range (cn 0 m), (wt 1 (ofs 1 l + x) * wt 0 (ofs 0 m + x_1) * if x < cn 1 l ∧ x_1 < cn 0 m then RI k (ofs 1 l + x) (sr 1 k (oR p)) L (ofs 0 m + x_1) (oR q) else 0) * if x < cn 1 l ∧ x_1 < cn 0 m then RI j (ofs 1 l + x) (sr 1 j (oR r)) K (ofs 0 m + x_1) (oR s) else 0) = …
      exact rc fun x a => rc fun y b => by simp only [a, b, and_self, if_true]
    rw [E, A4_eq, A4F, R4F, sum_mul_sum, sc4]
    refine rc fun a _ => rc fun x _ => ?_
    --> a : ℕ;  x✝¹ : a < 2 * l + 1;  x : ℕ;  x✝ : x < cn 1 l  ⊢ (long)
    rw [sum_mul_sum, show wt 1 (ofs 1 l + x) = gam (ofs 1 l + x) from rn_eq _]; sr
  --> t : ¬(tri m (lr (oR q)) L = 1 ∧ tri m (lr (oR s)) K = 1)
  --> ⊢ ∑ a ∈ range (2 * m + 1), ∑ b ∈ range (cn 0 m), ∑ a_1 ∈ range (2 * l + 1), ∑ b_1 ∈ range (cn 1 l), wt 0 (ofs 0 m + b) * (gam (ofs 1 l + b_1) * (A1 L (l * l + a_1) (oA p) (m * m + a) (oA q) * RI k (ofs 1 l + b_1) (sr 1 k (oR p)) L (ofs 0 m + b) (oR q) * (A1 K (l * l + a_1) (oA r) (m * m + a) (oA s) * RI j (ofs 1 l + b_1) (sr 1 j (oR r)) K (ofs 0 m + b) (oR s)))) = 0
  · refine rz fun c hc => rz fun y hy => rz fun a _ => rz fun x _ => ?_
    --> c : ℕ;  hc : c < 2 * m + 1;  y : ℕ;  hy : y < cn 0 m;  a : ℕ;  x✝¹ : a < 2 * l + 1;  x : ℕ
    --> x✝ : x < cn 1 l
    --> ⊢ wt 0 (ofs 0 m + y) * (gam (ofs 1 l + x) * (A1 L (l * l + a) (oA p) (m * m + c) (oA q) * RI k (ofs 1 l + x) (sr 1 k (oR p)) L (ofs 0 m + y) (oR q) * (A1 K (l * l + a) (oA r) (m * m + c) (oA s) * RI j (ofs 1 l + x) (sr 1 j (oR r)) K (ofs 0 m + y) (oR s)))) = 0
    rcases not_and_or.1 t with t | t
    --> t : ¬tri m (lr (oR q)) L = 1
    · simp [A1_z (L := L) (smlF hy hc hm) (smlP hq) (by omega) (by rwa [(fam hy).1])]
    --> t : ¬tri m (lr (oR s)) K = 1
    · simp [A1_z (L := K) (smlF hy hc hm) (smlP hs) (by omega) (by rwa [(fam hy).1])]
theorem P_o (p) (hp : p < 93) (q) (hq : q < 93) : ip (P p) (P q) = if p = q then 1 else 0 := by
  obtain ⟨a, b⟩ := oRA p hp; obtain ⟨c, d⟩ := oRA q hq
  --> a : oR p < 25;  b : oA p < 25;  c : oR q < 25;  d : oA q < 25
  have B : 0 < BG2 := by unfold BG2; /-> ⊢ 0 < ↑(Nat.factorial 71) -/ positivity
  have H : HI (mI 0 2) (fun r => Ff (oR p) r * Ff (oR q) r) (√(BG2 / ov (oR p) (oR p)) * √(BG2 / ov (oR q) (oR q)) / BG2 * ov (oR p) (oR q)) := by
    refine (HI.mul (HI.rs _ fun i _ => HI.rs _ fun j _ => (((HI.p0 zero_le_two (pw (oR p) + pw (oR q) + i + j)).mul BG2).cg (fun _ => rfl) (by push_cast; ring)).mul _) _).cg (fun r => ?_) rfl
    --> r : ℝ
    --> ⊢ … * ∑ i ∈ range (dn (oR p)), ∑ i_1 ∈ range (dn (oR q)), raw (oR p) i * raw (oR q) i_1 * (BG2 * r ^ (pw (oR p) + pw (oR q) + i + i_1)) = Ff (oR p) r * Ff (oR q) r
    rw [Ff, Ff, mul_mul_mul_comm, sum_mul_sum]; simp only [mul_sum, dd, a, c, if_true, d0]
    --> ⊢ ∑ x ∈ range (dn (oR p)), ∑ i ∈ range (dn (oR q)), … * (raw (oR p) x * raw (oR q) i * (BG2 * r ^ (pw (oR p) + pw (oR q) + x + i))) = ∑ x ∈ range (dn (oR p)), ∑ i ∈ range (dn (oR q)), r ^ pw (oR p) * r ^ pw (oR q) * (√(BG2 / ov (oR p) (oR p)) * raw (oR p) x * r ^ x * (√(BG2 / ov (oR q) (oR q)) * raw (oR q) i * r ^ i))
    exact rc fun _ _ => rc fun _ _ => by field_simp; /-> x✝² : x✝³ < dn (oR p);  x✝ : x✝¹ < dn (oR q)  ⊢ … * raw (oR p) x✝³ * raw (oR q) x✝¹ * r ^ (pw (oR p) + pw (oR q) + x✝³ + x✝¹) = √(BG2 / ov (oR p) (oR p)) * √(BG2 / ov (oR q) (oR q)) * raw (oR p) x✝³ * raw (oR q) x✝¹ * r ^ pw (oR p) * r ^ pw (oR q) * r ^ x✝³ * r ^ x✝¹ -/ ring
  refine (orb_h ..).2.trans ?_
  --> ⊢ (∫ (r : ℝ), Ff (oR p) r * Ff (oR q) r ∂mI 0 2) * ∫ (u : ↑S2), Y (oA p) ↑u * Y (oA q) ↑u ∂σ = if p = q then 1 else 0
  rw [H.2, (Y_o (by omega) (by omega)).2]
  --> ⊢ (√(BG2 / ov (oR p) (oR p)) * √(BG2 / ov (oR q) (oR q)) / BG2 * ov (oR p) (oR q) * if oA p = oA q then 1 else 0) = if p = q then 1 else 0
  obtain ⟨o, z⟩ := F_ov _ a
  --> o : 0 < ov (oR p) (oR p);  z : ∀ s < 25, oR p = s ∨ lr (oR p) ≠ lr s ∨ ov (oR p) s = 0
  by_cases e : p = q
  --> e : p = q
  · subst e; rw [Real.mul_self_sqrt (by positivity)]; simp; /-> hq : p < 93;  c : oR p < 25;  d : oA p < 25;  H : HI (mI 0 2) (fun r => Ff (oR p) r * Ff (oR p) r) (√(BG2 / ov (oR p) (oR p)) * √(BG2 / ov (oR p) (oR p)) / BG2 * ov (oR p) (oR p))  ⊢ BG2 / ov (oR p) (oR p) / BG2 * ov (oR p) (oR p) = 1 -/ field_simp
  --> e : ¬p = q
  rw [if_neg e]; split_ifs with k
  --> k : oA p = oA q
  --> ⊢ √(BG2 / ov (oR p) (oR p)) * √(BG2 / ov (oR q) (oR q)) / BG2 * ov (oR p) (oR q) * 1 = 0
  · rcases z _ c with z | z | z
    --> z : oR p = oR q
    · exact absurd ((by decide +kernel : ∀ p < 93, ∀ q < 93, oA p = oA q → oR p = oR q → p = q) p hp q hq k z) e
    --> z : lr (oR p) ≠ lr (oR q)
    · exact absurd (by rw [← (smlP hp).l, ← (smlP hq).l, k]) z
    --> z : ov (oR p) (oR q) = 0
    · simp [z]
  --> k : ¬oA p = oA q
  --> ⊢ √(BG2 / ov (oR p) (oR p)) * √(BG2 / ov (oR q) (oR q)) / BG2 * ov (oR p) (oR q) * 0 = 0
  · simp
def eb : ℕ → Space → ℝ := (fr1 93 P (fun p _ => P_l p) P_o).choose
theorem eF : Fr eb := (fr1 93 P (fun p _ => P_l p) P_o).choose_spec.1
theorem eP' {p} (h : p < 93) : eb p = P p := (fr1 93 P (fun p _ => P_l p) P_o).choose_spec.2.1 p h
theorem eO {p} (h : p < 93) (q) : ip (P p) (eb q) = if p = q then 1 else 0 := (fr1 93 P (fun p _ => P_l p) P_o).choose_spec.2.2 p h q
def nu (n : ℕ) : ℝ := if n < 93 then 1 / ww (oR n) else 1 / 4
theorem ωb_o (ρ a x) : ωb x * orb ρ a x = omg ‖x‖ * orb ρ a x := by unfold ωb orb cut; /-> ⊢ ((if ‖x‖ < 2 then (fun x => omg ‖x‖) x else 0) * if ‖x‖ < 2 then (fun x => Ff ρ ‖x‖ / ‖x‖ * Y a (dir x) / wS) x else 0) = omg ‖x‖ * if ‖x‖ < 2 then (fun x => Ff ρ ‖x‖ / ‖x‖ * Y a (dir x) / wS) x else 0 -/ split_ifs <;> simp
theorem DD_h {k j p q r s} (hk : k < 3) (hj : j < 3) (hp : p < 93) (hq : q < 93) (hr : r < 93) (hs : s < 93) :
    HasSum (fun n => nu n * Gb (con (Sc k p q) (eb n)) (con (Sc j r s) (eb n))) (DD k j p q r s) := by
  have A := Sc_l hk hp q; have B := Sc_l hj hr s
  --> A : L2 (Sc k p q);  B : L2 (Sc j r s)
  have Aw := A.bd (ωb_b.comp Prod.fst)
  --> Aw : L2 fun x => ωb x.1 * Sc k p q x
  have w := ωb_o (Numerics.sr 1 k (oR p)) (oA p)
  --> w : ∀ (x : Space), ωb x * orb (sr 1 k (oR p)) (oA p) x = omg ‖x‖ * orb (sr 1 k (oR p)) (oA p) x
  have H1 := eF.c Aw B
  --> H1 : HasSum (fun i => ip (con (fun x => ωb x.1 * Sc k p q x) (eb i)) (con (Sc j r s) (eb i))) (ip (fun x => ωb x.1 * Sc k p q x) (Sc j r s))
  simp only [con_m ωb] at H1
  --> H1 : HasSum (fun i => ip (fun y => ωb y * con (Sc k p q) (eb i) y) (con (Sc j r s) (eb i))) …
  rw [T1_e (v := ip (fun z : Space × Space => ωb z.1 * Sc k p q z) (Sc j r s)) (k := 3 * k + j) (W := fun u => WK k u * WK j u) (sml 1 k hp).1 (sml 1 j hr).1 hq hs (ContinuousOn.mul (WK_c k) (WK_c j)) (fun u a b => by
      --> u : ℝ;  a : 0 < u;  b : u ≤ 4  ⊢ WK k u * WK j u = pl 116 (kc (3 * k + j)) u / u ^ 2
      have := pl_mul 58 58 116 0 (wk k) (wk j) u (by omega)
      --> this : pl 116 (fun k_1 => ∑ i ∈ range 58, if 0 + i ≤ k_1 ∧ k_1 - (0 + i) < 58 then wk k i * wk j (k_1 - (0 + i)) else 0) u = u ^ 0 * (pl 58 (wk k) u * pl 58 (wk j) u)
      simp only [zero_add] at this
      --> this : pl 116 (fun k_1 => ∑ x ∈ range 58, if x ≤ k_1 ∧ k_1 - x < 58 then wk k x * wk j (k_1 - x) else 0) u = …
      unfold kc; simp only [show 3 * k + j < 9 by omega, if_true, show (3 * k + j) / 3 = k by omega, show (3 * k + j) % 3 = j by omega]
      --> ⊢ WK k u * WK j u = pl 116 (fun n => ∑ x ∈ range 58, if x ≤ n ∧ n - x < 58 then wk k x * wk j (n - x) else 0) u / u ^ 2
      rw [this, WK_p k a b, WK_p j a b]; ring) omg (fun _ => (if_pos (by omega)).symm) (by omega)
    (fun y => ((((KS_l (okP 1 hk hp) (oA p) y).bd ωb_b).h (KS_l (okP 1 hj hr) (oA r) y)).cg (fun x => by have := w x; grind) rfl).1)
    ((Aw.h B).cg (fun z => by have := w z.1; unfold Sc SS; grind) rfl)] at H1
  --> H1 : HasSum … (T1 (3 * k + j) (sr 1 k (oR p)) (sr 1 j (oR r)) (oA p) (oA r) q s)
  have H2 := T2_e (f := 1) one_lt_two hk hj hp hq hr hs fun ρ m => ((A.sw.con (orb_l ρ m)).h (B.sw.con (orb_l ρ m))).cg
    (fun y => by simp only [Sc, con1]; simp [wf, P, Numerics.sr]; ring) rfl
  --> H2 : (FS 1 fun ρ m => wt 1 ρ * ip (con (fun z => Sc k p q z.swap) (orb ρ m)) (con (fun z => Sc j r s z.swap) (orb ρ m))) = T2 1 k j p q r s
  have H3 := T2_e (f := 0) two_pos hk hj hq hp hs hr fun ρ m => (((A.con (orb_l ρ m)).bd ωb_b).h (B.con (orb_l ρ m))).cg
    (fun y => by have := w y; simp only [Sc, con2, wf, if_true, Nat.sub_zero, show ∀ k a, Numerics.sr 0 k a = a from fun _ _ => rfl]; grind) rfl
  --> H3 : (FS 0 fun ρ m => wt 0 ρ * ip (fun x => ωb x * con (Sc k p q) (orb ρ m) x) (con (Sc j r s) (orb ρ m))) = T2 0 k j q p s r
  have F : HasSum (fun n => FS 1 fun ρ a => gam ρ * ip (con (Sc k p q) (eb n)) (orb ρ a) * ip (con (Sc j r s) (eb n)) (orb ρ a)) (T2 1 k j p q r s) := by
    rw [← H2]
    --> ⊢ HasSum … (FS 1 fun ρ m => wt 1 ρ * ip (con (fun z => Sc k p q z.swap) (orb ρ m)) (con (fun z => Sc j r s z.swap) (orb ρ m)))
    refine hasSum_sum fun a _ => hasSum_sum fun x _ => HScg ((eF.p (A.sw.con (orb_l _ _)) (B.sw.con (orb_l _ _))).mul_left _) (fun n => ?_) rfl
    --> a : ℕ;  x✝¹ : a ∈ range 36;  x : ℕ;  x✝ : x ∈ range (cn 1 (lof a));  n : ℕ
    --> ⊢ wt 1 (ofs 1 (lof a) + x) * (ip (con (fun z => Sc k p q z.swap) (orb (ofs 1 (lof a) + x) a)) (eb n) * ip (con (fun z => Sc j r s z.swap) (orb (ofs 1 (lof a) + x) a)) (eb n)) = (fun ρ a => …) (ofs 1 (lof a) + x) a
    simp [con_sw A (orb_l _ _) (eF.l n), con_sw B (orb_l _ _) (eF.l n), wt, rn_eq, mul_assoc]
  refine HScg (((H1.add F).div_const 4).add (HSr 93 fun n => wt 0 (oR n) * Gb (con (Sc k p q) (P n)) (con (Sc j r s) (P n)))) (fun n => ?_) ?_
  --> n : ℕ
  --> ⊢ ((ip (fun y => ωb y * con (Sc k p q) (eb n) y) (con (Sc j r s) (eb n)) + FS 1 fun ρ a => gam ρ * ip (con (Sc k p q) (eb n)) (orb ρ a) * ip (con (Sc j r s) (eb n)) (orb ρ a)) / 4 + if n < 93 then wt 0 (oR n) * Gb (con (Sc k p q) (P n)) (con (Sc j r s) (P n)) else 0) = …
  · unfold nu; split_ifs with h
    --> h : n < 93  ⊢ … + … = 1 / ww (oR n) * …
    · simp only [eP' h, Gb, wt, rn_eq, if_true]; ring
    --> h : ¬n < 93  ⊢ … + 0 = 1 / 4 * …
    · unfold Gb; /-> ⊢ … = 1 / 4 * (ip (fun x => ωb x * con (Sc k p q) (eb n) x) (con (Sc j r s) (eb n)) + FS 1 fun ρ a => gam ρ * ip (con (Sc k p q) (eb n)) (orb ρ a) * ip (con (Sc j r s) (eb n)) (orb ρ a)) -/ ring
  --> ⊢ (T1 (3 * k + j) (sr 1 k (oR p)) (sr 1 j (oR r)) (oA p) (oA r) q s + T2 1 k j p q r s) / 4 + ∑ m ∈ range 93, wt 0 (oR m) * Gb (con (Sc k p q) (P m)) (con (Sc j r s) (P m)) = DD k j p q r s
  · rw [DD_eq, DDF, ← H3, ← T4_e hk hj hp hq hr hs, FS_0, FS_0]; /-> ⊢ … = (T1 (3 * k + j) (sr 1 k (oR p)) (sr 1 j (oR r)) (oA p) (oA r) q s + T2 1 k j p q r s) / 4 + ∑ p_1 ∈ range 93, wt 0 (oR p_1) * ip (fun x => ωb x * con (Sc k p q) (orb (oR p_1) (oA p_1)) x) (con (Sc j r s) (orb (oR p_1) (oA p_1))) + ∑ p_1 ∈ range 93, wt 0 (oR p_1) * FS 1 fun ρ a => gam ρ * ip (con (Sc k p q) (orb (oR p_1) (oA p_1))) (orb ρ a) * ip (con (Sc j r s) (orb (oR p_1) (oA p_1))) (orb ρ a) -/ simp only [Gb, P, mul_add, sum_add_distrib, add_assoc]
theorem Gb_s (t s) : Gb t s = Gb s t := by unfold Gb; congr 1; /-> ⊢ ip (fun x => ωb x * t x) s = ip (fun x => ωb x * s x) t -/ exact ic fun _ => by ring
                                           --> ⊢ (FS 1 fun ρ a => gam ρ * ip t (orb ρ a) * ip s (orb ρ a)) = FS 1 fun ρ a => gam ρ * ip s (orb ρ a) * ip t (orb ρ a)
                                           simp only [mul_right_comm _ (ip t _)]
theorem DS_h {k j p q r s} (hk : k < 3) (hj : j < 3) (hp : p < 93) (hq : q < 93) (hr : r < 93) (hs : s < 93) :
    HasSum (fun n => nu n * Gb (con (Sc k p q) (eb n)) (con (Sc j r s) (eb n))) (DS k j p q r s) := by
  unfold DS; split_ifs
  --> h✝ : p * 93 + q ≤ r * 93 + s
  --> ⊢ HasSum (fun n => nu n * Gb (con (Sc k p q) (eb n)) (con (Sc j r s) (eb n))) (DD k j p q r s)
  · exact DD_h hk hj hp hq hr hs
  --> h✝ : ¬p * 93 + q ≤ r * 93 + s
  --> ⊢ HasSum (fun n => nu n * Gb (con (Sc k p q) (eb n)) (con (Sc j r s) (eb n))) (DD j k r s p q)
  · exact HScg (DD_h hj hk hr hs hp hq) (fun _ => by rw [Gb_s]) rfl
def hP (p : ℕ) := orb (oR p + 25) (oA p)
def hc (m p : ℕ) := ip (hP p) (eb m)
def Wm (k m n p q : ℕ) := ip (con (Sc k p q) (eb n)) (eb m)
theorem Wm_2 (m n p) {q} (h : q < 93) : Wm 2 m n p q = hc m p * if q = n then 1 else 0 := by
  rw [← eO h, Wm, mul_comm, hc, ← ip_cm]; congr 1; ext y
  --> y : Space  ⊢ con (Sc 2 p q) (eb n) y = ip (P q) (eb n) * hP p y
  rw [mul_comm, ← ip_cm]; /-> ⊢ con (Sc 2 p q) (eb n) y = ip (fun x => hP p y * P q x) (eb n) -/ exact ic fun z => by simp [Sc, SS, WK, Numerics.sr, hP]
theorem hc_e {m p} (a : m < 93) (b : p < 93) : hc m p = hm m p := by
  rw [hc, eP' a, ips]; refine (orb_h ..).2.trans ?_
  --> ⊢ (∫ (r : ℝ), Ff (oR m) r * Ff (oR p + 25) r ∂mI 0 2) * ∫ (u : ↑S2), Y (oA m) ↑u * Y (oA p) ↑u ∂σ = hm m p
  have := oRA m a; have := oRA p b
  --> this✝ : oR m < 25 ∧ oA m < 25;  this : oR p < 25 ∧ oA p < 25
  rw [((smlP a).P.mul (show IsP 34 (Ff (oR p + 25)) from (sml 1 2 b).1.P)).quad.2, (Y_o (by omega) (by omega)).2]; /-> ⊢ ((∑ s ∈ range 256, wq s * (Ff (oR m) (xn s) * Ff (oR p + 25) (xn s))) * if oA m = oA p then 1 else 0) = hm m p -/ simp [hm, rn_eq, Fv]
theorem Sc_e {k} (h : k < 2) (p q) : Sc k p q = fun z => WK k ‖z.1 - z.2‖ * (P p z.1 * P q z.2) := by rw [Sc, Numerics.sr, if_neg (by omega)]; /-> ⊢ SS k (oR p) (oA p) q = fun z => WK k ‖z.1 - z.2‖ * (P p z.1 * P q z.2) -/ rfl
theorem Wm_s {k p q} (h : k < 2) (m n) (a : p < 93) (b : q < 93) : Wm k m n p q = Wm k n m q p := by
  rw [Wm, con_sw (Sc_l (by omega) a q) (eF.l _) (eF.l _), Wm]; congr 2; ext z
  --> z : Space × Space  ⊢ Sc k p q z.swap = Sc k q p z
  simp [Sc_e h, norm_sub_rev z.1, mul_comm]
theorem Wm_e {k m n p q} (h : k < 2) (a : m < 93) (b : n < 93) (c : p < 93) (d : q < 93) : Wm k m n p q = II k (oR m) (oA m) (oR p) (oA p) (oR n) (oA n) q := by
  rw [Wm, Sc, Numerics.sr, if_neg (by omega), eP' a, eP' b]
  --> ⊢ ip (con (SS k (oR p) (oA p) q) (P n)) (P m) = II k (oR m) (oA m) (oR p) (oA p) (oR n) (oA n) q
  refine (II_e (bigP a) (smlP c) (okP 0 (by omega) c) (smlP b) d).trans (rc fun i hi => ?_)
  --> i : ℕ;  hi : i < Lc k (lr (oR m)) (lr (oR p))
  --> ⊢ A1 (Lv (lr (oR m)) (lr (oR p)) i) (oA m) (oA p) (oA n) (oA q) * RI k (oR m) (oR p) (Lv (lr (oR m)) (lr (oR p)) i) (oR n) (oR q) = if tri (lr (oR n)) (lr (oR q)) (Lv (lr (oR m)) (lr (oR p)) i) = 1 then A1 (Lv (lr (oR m)) (lr (oR p)) i) (oA m) (oA p) (oA n) (oA q) * RI k (oR m) (oR p) (Lv (lr (oR m)) (lr (oR p)) i) (oR n) (oR q) else 0
  have := Lv_le (Lc_le hi); have := (smlP a).l4; have := (smlP c).l4
  --> this✝¹ : Lv (lr (oR m)) (lr (oR p)) i ≤ lr (oR m) + lr (oR p);  this✝ : lr (oR m) ≤ 4
  --> this : lr (oR p) ≤ 4
  split_ifs with t
  --> t : tri (lr (oR n)) (lr (oR q)) (Lv (lr (oR m)) (lr (oR p)) i) = 1
  --> ⊢ A1 (Lv (lr (oR m)) (lr (oR p)) i) (oA m) (oA p) (oA n) (oA q) * RI k (oR m) (oR p) (Lv (lr (oR m)) (lr (oR p)) i) (oR n) (oR q) = A1 (Lv (lr (oR m)) (lr (oR p)) i) (oA m) (oA p) (oA n) (oA q) * RI k (oR m) (oR p) (Lv (lr (oR m)) (lr (oR p)) i) (oR n) (oR q)
  · rfl
  --> t : ¬tri (lr (oR n)) (lr (oR q)) (Lv (lr (oR m)) (lr (oR p)) i) = 1
  --> ⊢ A1 (Lv (lr (oR m)) (lr (oR p)) i) (oA m) (oA p) (oA n) (oA q) * RI k (oR m) (oR p) (Lv (lr (oR m)) (lr (oR p)) i) (oR n) (oR q) = 0
  · simp [A1_z (smlP b) (smlP d) (by omega) t]
end
section
abbrev Ix (n : ℕ) := Fin n → ℕ
abbrev Fn := Cf 5 → ℝ
def PB (n : ℕ) : Finset (Ix n) := Fintype.piFinset fun _ => range 93
theorem mPB {n} {I : Ix n} : I ∈ PB n ↔ ∀ i, I i < 93 := by simp [PB]
attribute [irreducible] PB
theorem mins {n} {i : Fin (n + 1)} {p K} : ins i p K ∈ PB (n + 1) ↔ p < 93 ∧ K ∈ PB n := by simp [mPB, Fin.forall_iff_succAbove i]
theorem exins {n} (i : Fin (n + 1)) (I : Ix (n + 1)) : ∃ m K, I = ins i m K := ⟨_, _, (Fin.insertNth_self_removeNth i I).symm⟩
theorem PBs {n} (i : Fin (n + 1)) (F : Ix (n + 1) → ℝ) : ∑ I ∈ PB (n + 1), F I = ∑ p ∈ range 93, ∑ K ∈ PB n, F (ins i p K) := by
  rw [sum_comm, ← sum_product']; /-> ⊢ ∑ I ∈ PB (n + 1), F I = ∑ x ∈ PB n ×ˢ range 93, F (ins i x.2 x.1) -/ exact (sum_equiv (ie i) (by simp [ie_a, mins, and_comm]) fun _ _ => rfl).symm
def An {A : Type} (c : (Fin 5 → A) → ℝ) := ∀ i j : Fin 5, i ≠ j → (i.val < 3 ↔ j.val < 3) → ∀ x, c (x ∘ Equiv.swap i j) = -c x
theorem An.z {c : Ix 5 → ℝ} (h : An c) {I : Ix 5} (i j : Fin 5) (e : I i = I j) (a : i ≠ j := by decide) (b : i.val < 3 ↔ j.val < 3 := by decide) : c I = 0 := by
  have := h i j a b I
  --> this : c (I ∘ ⇑(Equiv.swap i j)) = -c I
  rw [show I ∘ Equiv.swap i j = I from funext (Equiv.apply_swap_eq_self e)] at this; /-> this : c I = -c I -/ linarith
def Sup (c : Ix 5 → ℝ) := ∀ I ∉ PB 5, c I = 0
structure TF (f : Fn) : Prop where
  s : Sm f
  c : HasCompactSupport f
theorem TF.D {f} (h : TF f) (v) : TF (D v f) := ⟨h.s.D v, h.c.fderiv_apply ℝ v⟩
theorem TF.l {f} (h : TF f) : L2 f := h.s.continuous.memLp_of_hasCompactSupport h.c
theorem TF.add {f g} (h : TF f) (k : TF g) : TF fun x => f x + g x := ⟨h.s.add k.s, h.c.add k.c⟩
theorem TF.cm {f} (h : TF f) (c : ℝ) : TF fun x => c * f x := ⟨contDiff_const.mul h.s, h.c.mul_left⟩
theorem L2.pi {n} {f : Fin n → Space → ℝ} (h : ∀ i, L2 (f i)) : L2 fun x : Cf n => ∏ i, f i (x i) :=
  .of (Finset.aestronglyMeasurable_fun_prod _ fun i _ => (h i).1.comp_quasiMeasurePreserving (Measure.quasiMeasurePreserving_eval _ i))
    (by simp only [← prod_mul_distrib]; /-> ⊢ Integrable (fun x => ∏ x_1, f x_1 (x x_1) * f x_1 (x x_1)) volume -/ exact Integrable.fintype_prod fun i => ((h i).h (h i)).1)
def b1 (R : ℝ) (x : Space) : ℝ := if ‖x‖ < R then 1 else 0
theorem b1_l (R) : L2 (b1 R) := (memLp_indicator_const 2 (measurableSet_ball (x := (0 : Space)) (ε := R)) (1:ℝ) (.inr measure_ball_lt_top.ne)).ae_eq (.of_forall fun x => by simp [b1, Set.indicator])
def BS (f : Fn) := Bd f ∧ ∃ R, ∀ x, f x ≠ 0 → ∀ i, ‖x i‖ < R
theorem TF.b {f} (h : TF f) : BS f := by
  obtain ⟨R, _, k⟩ := h.c.exists_pos_le_norm
  --> R : ℝ;  left✝ : 0 < R;  k : ∀ (x : Cf 5), R ≤ ‖x‖ → f x = 0
  exact ⟨⟨h.s.continuous.measurable, h.c.exists_bound_of_continuous h.s.continuous⟩, R, fun x z i => (norm_le_pi_norm x i).trans_lt (not_le.1 (mt (k x) z))⟩
theorem L2.m2 {F : Space × Space → ℝ} {G : Cf 3 → ℝ} (a : L2 F) (b : L2 G) (i : Fin 5) (j : Fin 4) :
    L2 fun x : Cf 5 => F (x i, x (i.succAbove j)) * G fun k => x (i.succAbove (j.succAbove k)) := (a.t b).mp (m2_p i j).symm
theorem BS.n {f} (h : BS f) (i) : L2 fun x => 1 / ‖x i‖ * f x := by
  obtain ⟨b, R, k⟩ := h
  --> b : Bd f;  R : ℝ;  k : ∀ (x : Cf 5), f x ≠ 0 → ∀ (i : Fin 5), ‖x i‖ < R
  refine ((((iv_l R).t (b1_l R)).m2 (L2.pi fun _ => b1_l R) i 0).bd b).cg fun x => ?_
  --> x : Cf 5
  --> ⊢ f x * (iv R (x i, x (i.succAbove 0)).1 * b1 R (x i, x (i.succAbove 0)).2 * ∏ i_1, b1 R ((fun k => x (i.succAbove (Fin.succAbove 0 k))) i_1)) = 1 / ‖x i‖ * f x
  by_cases z : f x = 0
  --> z : f x = 0
  · simp [z]
  --> z : ¬f x = 0
  · simp [iv, b1, k x z, mul_comm]
theorem BS.p {f} (h : BS f) (k) (i : Fin 5) (j) : L2 fun x => WK k ‖x i - x (i.succAbove j)‖ * f x := by
  obtain ⟨b, R, h⟩ := h
  --> b : Bd f;  R : ℝ;  h : ∀ (x : Cf 5), f x ≠ 0 → ∀ (i : Fin 5), ‖x i‖ < R
  by_cases k0 : k = 0
  --> k0 : k = 0
  · refine (((iv_l2 (R + R) (b1_l R)).m2 (L2.pi fun _ => b1_l R) i j).bd b).cg fun x => ?_
    --> x : Cf 5
    --> ⊢ f x * (iv (R + R) ((x i, x (i.succAbove j)).1 - (x i, x (i.succAbove j)).2) * b1 R (x i, x (i.succAbove j)).2 * ∏ i_1, b1 R ((fun k => x (i.succAbove (j.succAbove k))) i_1)) = …
    by_cases z : f x = 0
    --> z : f x = 0
    · simp [z]
    --> z : ¬f x = 0
    · simp [iv, b1, h x z, mul_comm, WK, k0, (norm_sub_le _ _).trans_lt (add_lt_add (h x z _) (h x z _))]
  --> k0 : ¬k = 0
  · refine (((L2.pi fun _ => b1_l R).bd b).cg (g := f) fun x => ?_).bd ((WK_b k0).comp _)
    --> x : Cf 5  ⊢ f x * ∏ i, b1 R (x i) = f x
    by_cases z : f x = 0
    --> z : f x = 0
    · simp [z]
    --> z : ¬f x = 0
    · simp [b1, h x z]
def prs : Finset (Fin 5 × Fin 4) := univ.filter fun p => p.2.val < p.1.val
theorem prs_e (F : Fin 5 × Fin 4 → ℝ) : ∑ p ∈ prs, F p = F (1, 0) + F (2, 0) + F (2, 1) + F (3, 0) + F (3, 1) + F (3, 2) + F (4, 0) + F (4, 1) + F (4, 2) + F (4, 3) := by
  simp [prs, sum_filter, Fintype.sum_prod_type, Fin.sum_univ_five, Fin.sum_univ_four, add_assoc]
theorem prs_s (F : Fin 5 → Fin 5 → ℝ) (h : ∀ i j, i ≠ j → F i j = F j i) : ∑ i, ∑ j : Fin 4, F i (i.succAbove j) = 2 * ∑ p ∈ prs, F p.1 (p.1.succAbove p.2) := by
  simp [prs_e, Fin.sum_univ_five, Fin.sum_univ_four, Fin.succAbove, h 0 1, h 0 2, h 0 3, h 0 4, h 1 2, h 1 3, h 1 4, h 2 3, h 2 4, h 3 4]; /-> ⊢ F 1 0 + F 2 0 + F 3 0 + F 4 0 + (F 1 0 + F 2 1 + F 3 1 + F 4 1) + (F 2 0 + F 2 1 + F 3 2 + F 4 2) + (F 3 0 + F 3 1 + F 3 2 + F 4 3) + (F 4 0 + F 4 1 + F 4 2 + F 4 3) = 2 * (F 1 0 + F 2 0 + F 2 1 + F 3 0 + F 3 1 + F 3 2 + F 4 0 + F 4 1 + F 4 2 + F 4 3) -/ ring
def Vp (k : ℕ) (x : Cf 5) := ∑ p ∈ prs, WK k ‖x p.1 - x (p.1.succAbove p.2)‖
@[fun_prop] theorem Vp_m (k) : Measurable (Vp k) := by unfold Vp; /-> ⊢ Measurable fun x => ∑ p ∈ prs, WK k ‖x p.1 - x (p.1.succAbove p.2)‖ -/ fun_prop
theorem Vp_b : Bd (Vp 1) := .sum _ fun _ => (WK_b one_ne_zero).comp _
def vv (i : Fin 5) (k : Fin 3) : Cf 5 := Pi.single i (e3 k)
def Hop (f : Fn) (x : Cf 5) := ∑ i, (-(1 / 2) * ∑ k, D (vv i k) (D (vv i k) f) x - 19 * (1 / ‖x i‖ * f x)) + Vp 0 x * f x
def Ap (f : Fn) (x : Cf 5) := Vp 1 x * f x
theorem BS.v {f} (h : BS f) (k) : L2 fun x => Vp k x * f x := (L2.sum prs fun p _ => h.p k p.1 p.2).cg fun x => (sum_mul ..).symm
theorem TF.H {f} (h : TF f) : L2 (Hop f) := (L2.sum _ fun i _ => ((L2.sum _ fun _ _ => ((h.D _).D _).l).cm _).sb ((h.b.n i).cm _)).ad (h.b.v 0)
theorem Hop_h {f g} (a : TF f) (b : TF g) : HI volume (fun x => ∑ i, ((∑ k, D (vv i k) f x * D (vv i k) g x) / 2 - 19 / ‖x i‖ * (f x * g x)) + Vp 0 x * (f x * g x)) (ip (Hop f) g) := by
  refine ((a.H.h b.l).add ((HI.sum univ fun i _ => HI.sum univ fun k _ => ibp volume ((a.D (vv i k)).s.c1.mul b.s.c1) b.c.mul_left (vv i k)).mul (1 / 2))).cg (fun x => ?_) (by simp)
  --> x : Cf 5  ⊢ Hop f x * g x + 1 / 2 * ∑ i, ∑ i_1, D (vv i i_1) (fun x => D (vv i i_1) f x * g x) x = …
  simp only [D_mul (a.D _).s.df b.s.df, Hop, Fin.sum_univ_five, Fin.sum_univ_three]; ring
theorem con_d {f} (h : TF f) (i : Fin 5) {b : Cf 4 → ℝ} (l : L2 b) : ContDiff ℝ 1 (con (fun p => f (me i p)) b) ∧
    ∀ k, D (e3 k) (con (fun p => f (me i p)) b) = con (fun p => D (vv i k) f (me i p)) b := by
  let g := fun (p : Space) (z : Cf 4) => f (ins i p (-z))
  have cd : ContDiff ℝ (⊤ : ℕ∞) fun p : Space × Cf 4 => ins i p.1 p.2 := contDiff_pi.2 ((Fin.forall_iff_succAbove i).2 ⟨by simp; fun_prop, fun j => by simp; /-> j : Fin 4  ⊢ ContDiff ℝ ↑⊤ fun x => x.2 j -/ fun_prop⟩)
  obtain ⟨-, R, hR⟩ := h.b
  --> R : ℝ;  hR : ∀ (x : Cf 5), f x ≠ 0 → ∀ (i : Fin 5), ‖x i‖ < R
  have Z (y z) (k : z ∉ Metric.closedBall (0 : Cf 4) R) : f (ins i y z) = 0 := by
    contrapose! k
    --> k : f (ins i y z) ≠ 0  ⊢ z ∈ Metric.closedBall 0 R
    rw [mem_closedBall_zero_iff, pi_norm_le_iff_of_nonempty]; intro j; /-> j : Fin 4  ⊢ ‖z j‖ ≤ R -/ simpa using (hR _ k (i.succAbove j)).le
  have C := contDiffOn_convolution_right_with_param_comp (𝕜 := ℝ) (n := 1) (μ := volume) (ContinuousLinearMap.mul ℝ ℝ) (g := g) (f := b) (v := fun _ => 0) (s := Set.univ) contDiffOn_const isOpen_univ (isCompact_closedBall 0 R)
    (fun p z _ k => Z _ _ (by simpa using k)) (l.locallyIntegrable one_le_two) (Sm.c1 ((h.s.comp cd).comp (contDiff_fst.prodMk contDiff_snd.neg))).contDiffOn
  --> C : ContDiffOn ℝ (↑1) (fun x => MeasureTheory.convolution b (g x) (ContinuousLinearMap.mul ℝ ℝ) volume 0) Set.univ
  replace C : ContDiff ℝ 1 (con (fun p => f (me i p)) b) := by
    convert contDiffOn_univ.1 C using 1; /-> ⊢ 1 = ↑1 -/ rfl
    --> ⊢ con (fun p => f ((me i) p)) b = fun x => MeasureTheory.convolution b (g x) (ContinuousLinearMap.mul ℝ ℝ) volume 0
    ext y; /-> y : Space  ⊢ con (fun p => f ((me i) p)) b y = MeasureTheory.convolution b (g y) (ContinuousLinearMap.mul ℝ ℝ) volume 0 -/ exact ic fun z => by simp [g, me_a, mul_comm]
  refine ⟨C, fun k => funext fun y => D_eq (C.differentiable (by simp)) ?_⟩
  --> k : Fin 3;  y : Space
  --> ⊢ HasDerivAt (fun t => con (fun p => f ((me i) p)) b (y + t • e3 k)) (con (fun p => D (vv i k) f ((me i) p)) b y) 0
  have B {f} (h : TF f) : ∃ w : Cf 4 → ℝ, Integrable w ∧ ∀ y z, ‖f (ins i y z) * b z‖ ≤ w z := by
    obtain ⟨⟨-, C, c⟩, R, r⟩ := h.b
    --> hR : ∀ (x : Cf 5), f✝ x ≠ 0 → ∀ (i : Fin 5), ‖x i‖ < R✝
    --> Z : ∀ (y : Space), ∀ z ∉ Metric.closedBall 0 R✝, f✝ (ins i y z) = 0;  C : ℝ
    --> c : ∀ (x : Cf 5), |f x| ≤ C;  r : ∀ (x : Cf 5), f x ≠ 0 → ∀ (i : Fin 5), ‖x i‖ < R
    refine ⟨_, ((L2.pi fun _ => b1_l R).h l).1.norm.const_mul |C|, fun y z => ?_⟩
    --> z : Fin 4 → Space  ⊢ ‖f (ins i y z) * b z‖ ≤ |C| * ‖(∏ i, b1 R (z i)) * b z‖
    by_cases k : f (ins i y z) = 0
    --> k : f (ins i y z) = 0
    · rw [k, zero_mul, norm_zero]; /-> ⊢ 0 ≤ |C| * ‖(∏ i, b1 R (z i)) * b z‖ -/ positivity
    --> k : ¬f (ins i y z) = 0
    have (j : Fin 4) : ‖z j‖ < R := by simpa using r _ k (i.succAbove j)
    simp [b1, this]; /-> ⊢ |f (ins i y z)| * |b z| ≤ |C| * |b z| -/ exact mul_le_mul_of_nonneg_right ((c _).trans (le_abs_self _)) (abs_nonneg _)
  have M {f} (h : TF f) (y) : AEStronglyMeasurable fun z => f (ins i y z) * b z := ((h.s.comp cd).continuous.comp (.prodMk_right y)).aestronglyMeasurable.mul l.1
  obtain ⟨w, w1, w2⟩ := B h; obtain ⟨v, v1, v2⟩ := B (h.D (vv i k))
  --> w : Cf 4 → ℝ;  w1 : Integrable w volume
  --> w2 : ∀ (y : Space) (z : Fin 4 → Space), ‖f (ins i y z) * b z‖ ≤ w z;  v : Cf 4 → ℝ
  --> v1 : Integrable v volume
  --> v2 : ∀ (y : Space) (z : Fin 4 → Space), ‖D (vv i k) f (ins i y z) * b z‖ ≤ v z
  have E (t : ℝ) (z) : ins i (y + t • e3 k) z = ins i y z + t • vv i k := funext ((Fin.forall_iff_succAbove i).2 (by simp [vv]))
  have := (hasDerivAt_integral_of_dominated_loc_of_deriv_le (x₀ := (0:ℝ)) (F := fun t z => f (ins i (y + t • e3 k) z) * b z) (F' := fun t z => D (vv i k) f (ins i (y + t • e3 k) z) * b z) univ_mem
    (.of_forall fun _ => M h _) (w1.mono' (M h _) (.of_forall (w2 _))) (M (h.D _) _) (.of_forall fun z _ _ => v2 _ z) v1 (.of_forall fun z t _ => by
      --> z : Fin 4 → Space;  t : ℝ;  x✝ : t ∈ Set.univ
      --> ⊢ HasDerivAt (fun x => f (ins i (y + x • e3 k) z) * b z) (D (vv i k) f (ins i (y + t • e3 k) z) * b z) t
      simp only [E]
      --> ⊢ HasDerivAt (fun x => f (ins i y z + x • vv i k) * b z) (D (vv i k) f (ins i y z + t • vv i k) * b z) t
      simpa [D] using ((h.s.df _).hasFDerivAt.comp_hasDerivAt t (((hasDerivAt_id' t).smul_const (vv i k)).const_add (ins i y z))).mul_const (b z))).2
  --> this : HasDerivAt (fun n => ∫ (a : Fin 4 → Space), f (ins i (y + n • e3 k) a) * b a ∂volume) (∫ (a : Fin 4 → Space), D (vv i k) f (ins i (y + 0 • e3 k) a) * b a ∂volume) 0
  rw [zero_smul, add_zero] at this; /-> this : HasDerivAt … (∫ (a : Fin 4 → Space), D (vv i k) f (ins i y a) * b a ∂volume) 0 -/ exact this
theorem Gb_ls {ι : Type} (s : Finset ι) (c : ι → ℝ) {f : ι → Space → ℝ} {h} (a : ∀ i ∈ s, L2 (f i)) (b : L2 h) : Gb (fun x => ∑ i ∈ s, c i * f i x) h = ∑ i ∈ s, c i * Gb (f i) h := by
  simp only [Gb, mul_add, sum_add_distrib]; congr 1
  --> ⊢ ip (fun x => ωb x * ∑ i ∈ s, c i * f i x) h = ∑ x ∈ s, c x * ip (fun x_1 => ωb x_1 * f x x_1) h
  · rw [← ip_ls s c (fun i k => (a i k).bd ωb_b) b]; congr 1; ext; /-> x✝ : Space  ⊢ ωb x✝ * ∑ i ∈ s, c i * f i x✝ = ∑ i ∈ s, c i * (ωb x✝ * f i x✝) -/ sr
  --> ⊢ (FS 1 fun ρ a => gam ρ * ip (fun x => ∑ i ∈ s, c i * f i x) (orb ρ a) * ip h (orb ρ a)) = ∑ x ∈ s, c x * FS 1 fun ρ a => gam ρ * ip (f x) (orb ρ a) * ip h (orb ρ a)
  · simp only [ip_ls s c a (orb_l _ _), FS, mul_sum, sum_mul, sum_comm (t := s)]; /-> ⊢ ∑ y ∈ s, ∑ x ∈ range 36, ∑ x_1 ∈ range (cn 1 (lof x)), gam (ofs 1 (lof x) + x_1) * (c y * ip (f y) (orb (ofs 1 (lof x) + x_1) x)) * ip h (orb (ofs 1 (lof x) + x_1) x) = ∑ x ∈ s, ∑ x_1 ∈ range 36, ∑ i ∈ range (cn 1 (lof x_1)), c x * (gam (ofs 1 (lof x_1) + i) * ip (f x) (orb (ofs 1 (lof x_1) + i) x_1) * ip h (orb (ofs 1 (lof x_1) + i) x_1)) -/ sr
theorem oR_ge {p} (h : 93 ≤ p) : oR p = 25 := by unfold oR; /-> ⊢ (if p < 8 then p else if p < 29 then 8 + (p - 8) / 3 else if p < 54 then 15 + (p - 29) / 5 else if p < 75 then 20 + (p - 54) / 7 else if p < 93 then 23 + (p - 75) / 9 else 25) = 25 -/ split_ifs <;> omega
theorem oR_lt (p) : oR p < 26 := by unfold oR; /-> ⊢ (if p < 8 then p else if p < 29 then 8 + (p - 8) / 3 else if p < 54 then 15 + (p - 29) / 5 else if p < 75 then 20 + (p - 54) / 7 else if p < 93 then 23 + (p - 75) / 9 else 25) < 26 -/ split_ifs <;> omega
theorem fin_oR (F : Ix 5 → ℝ) : (Set.range fun I : Ix 5 => F fun i => oR (I i)).Finite :=
  ((Set.finite_Iic fun _ => 26).image F).subset (by rintro _ ⟨I, rfl⟩; /-> I : Ix 5  ⊢ (fun I => F fun i => oR (I i)) I ∈ F '' Set.Iic fun x => 26 -/ exact ⟨_, fun i => (oR_lt _).le, rfl⟩)
theorem oR_25 (p) : oR p < 25 ↔ p < 93 := ⟨fun h => by by_contra k; have := oR_ge (p := p); omega, fun h => (oRA p h).1⟩
theorem rmul (n m : ℕ) (f : ℕ → ℝ) : ∑ x ∈ range (n * m), f x = ∑ a ∈ range n, ∑ b ∈ range m, f (a * m + b) := by
  induction n with
  | zero => simp
  | succ n ih => rw [add_one_mul, sum_range_add, ih, sum_range_succ]
variable [Fact Facts]
theorem pp_pos {j} (h : j < 8) {x} (a : 0 ≤ x) (b : x ≤ 512 * hh j) : 0 ≤ pl 172 (pp j) x := by
  have h0 : 0 < hh j := by unfold hh; /-> ⊢ 0 < if j < 2 then 16 / 512 else 4 / 512 -/ split_ifs <;> norm_num
  obtain ⟨i, hi, d, d0, d1, rfl⟩ : ∃ i : ℕ, i < 512 ∧ ∃ d, 0 ≤ d ∧ d ≤ hh j ∧ x = d + i * hh j := by
    rcases b.eq_or_lt with b | b
    --> b : x = 512 * hh j
    · exact ⟨511, by omega, _, h0.le, le_rfl, by rw [b]; push_cast; /-> ⊢ 512 * hh j = hh j + 511 * hh j -/ ring⟩
    --> b : x < 512 * hh j
    have A := (le_div_iff₀ h0).1 (Nat.floor_le (div_nonneg a h0.le))
    --> A : ↑⌊x / hh j⌋₊ * hh j ≤ x
    have B := (div_lt_iff₀ h0).1 (Nat.lt_floor_add_one (x / hh j))
    --> B : x < (↑⌊x / hh j⌋₊ + 1) * hh j
    exact ⟨_, (Nat.floor_lt (div_nonneg a h0.le)).2 ((div_lt_iff₀ h0).2 b), _, sub_nonneg.2 A, by linarith, by ring⟩
  --> ⊢ 0 ≤ pl 172 (pp j) (d + ↑i * hh j)
  have : pl 172 (pp j) (d + i * hh j) = pl 172 (ts j i) d := by
    rw [pl, rc fun n h => by rw [binom n 172 h]]; simp only [pl, ts, pcw, mul_sum]; rw [sum_comm]; /-> ⊢ ∑ y ∈ range 172, ∑ x ∈ range 172, pp j x * (pch x y * d ^ y * (↑i * hh j) ^ (x - y)) = ∑ k ∈ range 172, (∑ n ∈ range 172, pp j n * pch n k * (↑i * hh j) ^ (n - k)) * d ^ k -/ sr
  rw [this, pl, sum_range_succ', pow_zero, mul_one, add_comm]
  --> ⊢ 0 ≤ ts j i 0 + ∑ k ∈ range 171, ts j i (k + 1) * d ^ (k + 1)
  refine (F_pos i hi j h).trans (add_le_add le_rfl (rle fun k _ => ?_))
  --> k : ℕ;  x✝ : k < 171  ⊢ min (ts j i (k + 1)) 0 * hh j ^ (k + 1) ≤ ts j i (k + 1) * d ^ (k + 1)
  exact (mul_le_mul_of_nonpos_left (by gcongr) (min_le_right _ _)).trans (mul_le_mul_of_nonneg_right (min_le_left _ _) (by positivity))
theorem U_ok {v} (h : v < 3) {u} (a : 0 < u) (b : u ≤ 4) : 0 ≤ pl 114 (uk v) u ∧ 1 ≤ pl 114 (uk v) u * (WK 0 u + lam v * WK 1 u) := by
  constructor
  --> ⊢ 0 ≤ pl 114 (uk v) u
  · refine (pp_pos (j := v + 2) (by omega) a.le (by rw [hh, if_neg (by omega)]; linarith)).trans_eq ?_
    --> ⊢ pl 172 (pp (v + 2)) u = pl 114 (uk v) u
    have (n : ℕ) : pp (v + 2) n = if n < 114 then uk v n else 0 := by rw [pp, if_neg (by omega), if_pos (by omega)]; /-> ⊢ (if n < 114 then uk (v + 2 - 2) n else 0) = if n < 114 then uk v n else 0 -/ rfl
    rw [pl, rext (n := 114) (by omega) fun i h _ => by simp [this, h.not_gt]]; /-> ⊢ ∑ i ∈ range 114, pp (v + 2) i * u ^ i = pl 114 (uk v) u -/ exact rc fun i h => by simp [this, h]
  --> ⊢ 1 ≤ pl 114 (uk v) u * (WK 0 u + lam v * WK 1 u)
  · have P := pp_pos (j := v + 5) (by omega) a.le (by rw [hh, if_neg (by omega)]; /-> ⊢ u ≤ 512 * (4 / 512) -/ linarith)
    --> P : 0 ≤ pl 172 (pp (v + 5)) u
    have M := pl_mul 114 58 172 0 (uk v) (fun n => wk 0 n + lam v * wk 1 n) u (by omega)
    --> M : pl 172 (fun k => ∑ i ∈ range 114, if 0 + i ≤ k ∧ k - (0 + i) < 58 then uk v i * (wk 0 (k - (0 + i)) + lam v * wk 1 (k - (0 + i))) else 0) u = u ^ 0 * (pl 114 (uk v) u * pl 58 (fun n => wk 0 n + lam v * wk 1 n) u)
    simp only [zero_add] at M
    --> M : pl 172 (fun k => ∑ x ∈ range 114, if x ≤ k ∧ k - x < 58 then uk v x * (wk 0 (k - x) + lam v * wk 1 (k - x)) else 0) u = …
    rw [pl] at P M
    --> P : 0 ≤ ∑ k ∈ range 172, pp (v + 5) k * u ^ k;  M : ∑ k ∈ range 172, (∑ x ∈ range 114, …) * u ^ k = …
    simp only [pp, show ¬v + 5 < 2 by omega, show ¬v + 5 < 5 by omega, if_false, Nat.add_sub_cancel, sub_mul, sum_sub_distrib, M] at P
    --> P : 0 ≤ u ^ 0 * (pl 114 (uk v) u * pl 58 (fun n => wk 0 n + lam v * wk 1 n) u) - ∑ x ∈ range 172, ↑(if x = 1 then 1 else 0) * u ^ x
    rw [WK_p 0 a b, WK_p 1 a b, ← mul_div_assoc, ← add_div, ← mul_div_assoc, le_div_iff₀ a,
      show pl 58 (wk 0) u + lam v * pl 58 (wk 1) u = pl 58 (fun n => wk 0 n + lam v * wk 1 n) u by unfold pl; /-> ⊢ ∑ k ∈ range 58, wk 0 k * u ^ k + lam v * ∑ k ∈ range 58, wk 1 k * u ^ k = ∑ k ∈ range 58, (fun n => wk 0 n + lam v * wk 1 n) k * u ^ k -/ sr]
    --> ⊢ 1 * u ≤ pl 114 (uk v) u * pl 58 (fun n => wk 0 n + lam v * wk 1 n) u
    simpa using P
theorem baz {v t} (hv : v < 3) (ht : t < 10) {F : Space × Space → ℝ} (l : L2 F) {N} (H : HI volume (fun z : Space × Space => (WK 0 ‖z.1 - z.2‖ + lam v * WK 1 ‖z.1 - z.2‖) * F z * F z) N) :
    ∑ q ∈ range 29, ∑ p ∈ range 29, Wc v t (oR p) (oR q) * ip F (fun z => P p z.1 * P q z.2) ^ 2 ≤ N := by
  let B := fun (x : ℕ) (z : Space × Space) => P (x / 29) z.1 * P (x % 29) z.2
  have Bl (x) : L2 (B x) := (P_l _).t (P_l _)
  let U := fun u : ℝ => if |u| ≤ 4 then pl 114 (uk v) u else 0
  have Ub' : Bd U := .ite (pl_c _ _) (.c 0)
  have Ue {u} (a : 0 < u) (b : u ≤ 4) : U u = pl 114 (uk v) u := if_pos (by rwa [abs_of_pos a])
  have K (x y) (a : x < 841) (b : y < 841) : HI volume (fun z : Space × Space => U ‖z.1 - z.2‖ * B x z * B y z) (Ub v x y) := by
    have I := ((Bl x).bd (Ub'.comp fun z : Space × Space => ‖z.1 - z.2‖)).h (Bl y)
    --> I : HI volume (fun x_1 => U ‖x_1.1 - x_1.2‖ * B x x_1 * B y x_1) (ip (fun x_1 => U ‖x_1.1 - x_1.2‖ * B x x_1) (B y))
    refine I.cg (fun _ => rfl) ?_
    --> ⊢ ip (fun x_1 => U ‖x_1.1 - x_1.2‖ * B x x_1) (B y) = Ub v x y
    rw [Ub, rn_eq]
    --> ⊢ … = T1 (9 + v) (oR (x / 29)) (oR (y / 29)) (oA (x / 29)) (oA (y / 29)) (x % 29) (y % 29)
    refine T1_e (W := U) (smlP (by omega)) (smlP (by omega)) (by omega) (by omega) ((pl_c 114 (uk v)).continuousOn.congr fun u h => Ue h.1 h.2) (fun u a b => ?_) (fun _ => 1) (by simp) (fun _ => (bigP (by omega)).p)
      (fun w => ((((P_l (x / 29)).bd (Ub'.comp fun x : Space => ‖x - w‖)).h (P_l (y / 29))).cg (fun _ => by unfold P; ring) rfl).1) (I.cg (fun _ => by simp only [B, P]; ring) rfl)
    --> u : ℝ;  a : 0 < u;  b : u ≤ 4  ⊢ U u = pl 116 (kc (9 + v)) u / u ^ 2
    rw [Ue a b, eq_div_iff (by positivity), pl, pl, sum_range_add _ 2 114, rz (n := 2) fun i h => by simp only [kc, h]; simp, zero_add]
    --> ⊢ (∑ k ∈ range 114, uk v k * u ^ k) * u ^ 2 = ∑ x ∈ range 114, kc (9 + v) (2 + x) * u ^ (2 + x)
    simp only [kc, show ∀ a b : ℕ, ¬a + b < a by omega, if_false, Nat.add_sub_cancel_left]; /-> ⊢ (∑ k ∈ range 114, uk v k * u ^ k) * u ^ 2 = ∑ x ∈ range 114, uk v x * u ^ (2 + x) -/ sr
  let x := fun a => ip F (B a)
  let g := fun z => ∑ a ∈ range 841, x a * Cb v a z
  have PS : 0 ≤ QF 841 x _ := F_baz v hv t ht x
  --> PS : 0 ≤ QF 841 x fun x y => Zb v x y - if x = y then Wc v t (oR (x / 29)) (oR (x % 29)) else 0
  have G := ((HI.rs 841 fun a _ => (l.h (Bl a)).mul (g a)).mul 2).sub (HI.rs 841 fun a ha => HI.rs 841 fun b hb => (K a b ha hb).mul (g a * g b))
  --> G : HI volume (fun x => 2 * ∑ i ∈ range 841, g i * (F x * B i x) - ∑ i ∈ range 841, ∑ i_1 ∈ range 841, g i * g i_1 * (U ‖x.1 - x.2‖ * B i x * B i_1 x)) (2 * ∑ i ∈ range 841, g i * ip F (B i) - ∑ i ∈ range 841, ∑ i_1 ∈ range 841, g i * g i_1 * Ub v i i_1)
  have ne : ∀ᵐ z : Space × Space, z.2 ≠ z.1 := (Measure.ae_prod_iff_ae_ae (measurableSet_eq_fun measurable_snd measurable_fst).compl).2 (.of_forall ae0)
  refine le_trans ?_ (G.lea H (ne.mono fun z n => ?_))
  --> ⊢ … ≤ 2 * ∑ i ∈ range 841, g i * ip F (B i) - ∑ i ∈ range 841, ∑ i_1 ∈ range 841, g i * g i_1 * Ub v i i_1
  · have Z (a b) : Zb v a b = 2 * Cb v a b - ∑ z ∈ range 841, ∑ w ∈ range 841, Ub v z w * Cb v a z * Cb v b w := by unfold Zb UC; congr 1; /-> ⊢ ∑ z ∈ range 841, Cb v a z * ∑ z_1 ∈ range 841, Ub v z z_1 * Cb v b z_1 = … -/ sr
    simp only [Z, QF_sub, QF_sum, QF_mul, sub_nonneg] at PS
    --> PS : (QF 841 x fun a b => if a = b then Wc v t (oR (a / 29)) (oR (a % 29)) else 0) ≤ (QF 841 x fun a b => 2 * Cb v a b) - ∑ x_1 ∈ range 841, ∑ x_2 ∈ range 841, (Ub v x_1 x_2 * ∑ a ∈ range 841, x a * Cb v a x_1) * ∑ a ∈ range 841, x a * Cb v a x_2
    refine le_trans (le_of_eq ?_) (PS.trans_eq (congrArg₂ _ ?_ (rc fun a _ => rc fun b _ => by simp only [g]; /-> a : ℕ;  x✝¹ : a < 841;  b : ℕ;  x✝ : b < 841  ⊢ (Ub v a b * ∑ a_1 ∈ range 841, x a_1 * Cb v a_1 a) * ∑ a ∈ range 841, x a * Cb v a b = ((∑ a_1 ∈ range 841, x a_1 * Cb v a_1 a) * ∑ a ∈ range 841, x a * Cb v a b) * Ub v a b -/ ring)))
    --> ⊢ … = QF 841 x fun a b => if a = b then Wc v t (oR (a / 29)) (oR (a % 29)) else 0
    · rw [sum_comm, QF, rmul 29 29]; refine rc fun p a => rc fun q b => ?_
      --> p : ℕ;  a : p < 29;  q : ℕ;  b : q < 29
      --> ⊢ … = ∑ b ∈ range 841, (x (p * 29 + q) * if p * 29 + q = b then Wc v t (oR ((p * 29 + q) / 29)) (oR ((p * 29 + q) % 29)) else 0) * x b
      rw [r1 (p * 29 + q) (by omega) fun i _ h => by simp [h.symm]]
      --> ⊢ … = (x (p * 29 + q) * if p * 29 + q = p * 29 + q then … else 0) * x (p * 29 + q)
      simp only [if_true, x, B, show (p * 29 + q) / 29 = p by omega, show (p * 29 + q) % 29 = q by omega]; /-> ⊢ … = (ip F fun z => P p z.1 * P q z.2) * Wc v t (oR p) (oR q) * ip F fun z => P p z.1 * P q z.2 -/ ring
    --> ⊢ (QF 841 x fun a b => 2 * Cb v a b) = 2 * ∑ i ∈ range 841, g i * ip F (B i)
    · rw [QF, sum_comm]; simp only [g, x]; /-> ⊢ ∑ x ∈ range 841, ∑ x_1 ∈ range 841, ip F (B x_1) * (2 * Cb v x_1 x) * ip F (B x) = 2 * ∑ x ∈ range 841, (∑ x_1 ∈ range 841, ip F (B x_1) * Cb v x_1 x) * ip F (B x) -/ sr
  --> z : Space × Space;  n : z.2 ≠ z.1
  --> ⊢ 2 * ∑ i ∈ range 841, g i * (F z * B i z) - ∑ i ∈ range 841, ∑ i_1 ∈ range 841, g i * g i_1 * (U ‖z.1 - z.2‖ * B i z * B i_1 z) ≤ (WK 0 ‖z.1 - z.2‖ + lam v * WK 1 ‖z.1 - z.2‖) * F z * F z
  · have u0 : 0 < ‖z.1 - z.2‖ := norm_pos_iff.2 (sub_ne_zero.2 n.symm)
    rcases le_or_gt ‖z.1 - z.2‖ 4 with h | h
    --> h : ‖z.1 - z.2‖ ≤ 4
    · obtain ⟨a, b⟩ := U_ok hv u0 h
      --> a : 0 ≤ pl 114 (uk v) ‖z.1 - z.2‖
      --> b : 1 ≤ pl 114 (uk v) ‖z.1 - z.2‖ * (WK 0 ‖z.1 - z.2‖ + lam v * WK 1 ‖z.1 - z.2‖)
      refine le_trans (le_of_eq (b := 2 * F z * (∑ a ∈ range 841, g a * B a z) - U ‖z.1 - z.2‖ * ((∑ a ∈ range 841, g a * B a z) * ∑ a ∈ range 841, g a * B a z)) (by rw [sum_mul_sum]; congr 1 <;> sr)) ?_
      --> ⊢ 2 * F z * ∑ a ∈ range 841, g a * B a z - U ‖z.1 - z.2‖ * ((∑ a ∈ range 841, g a * B a z) * ∑ a ∈ range 841, g a * B a z) ≤ …
      rw [Ue u0 h]
      --> ⊢ … - pl 114 (uk v) ‖z.1 - z.2‖ * … ≤ …
      generalize pl 114 (uk v) _ = w, WK 0 _ + _ = V, (∑ a ∈ range 841, g a * B a z) = y at a b ⊢
      --> w V y : ℝ;  a : 0 ≤ w;  b : 1 ≤ w * V  ⊢ 2 * F z * y - w * (y * y) ≤ V * F z * F z
      have : 0 < V := by by_contra! k; /-> k : V ≤ 0  ⊢ False -/ nlinarith
      exact le_of_mul_le_mul_left (by nlinarith [sq_nonneg (V * F z - y), mul_le_mul_of_nonneg_right b (sq_nonneg y)]) this
    --> h : 4 < ‖z.1 - z.2‖
    · have Z (a) : B a z = 0 := by
        rcases le_or_gt 2 ‖z.1‖ with k | k
        --> k : 2 ≤ ‖z.1‖
        · simp [B, P, orb_z k]
        --> k : ‖z.1‖ < 2
        · simp [B, P, orb_z (x := z.2) (by linarith [norm_sub_le z.1 z.2])]
      simp only [Z, mul_zero, sum_const_zero, sub_zero, mul_assoc]
      --> ⊢ 0 ≤ (WK 0 ‖z.1 - z.2‖ + lam v * WK 1 ‖z.1 - z.2‖) * (F z * F z)
      refine mul_nonneg ?_ (mul_self_nonneg _)
      --> ⊢ 0 ≤ WK 0 ‖z.1 - z.2‖ + lam v * WK 1 ‖z.1 - z.2‖
      generalize ‖z.1 - z.2‖ = u at *
      --> u : ℝ;  u0 : 0 < u;  h : 4 < u  ⊢ 0 ≤ WK 0 u + lam v * WK 1 u
      have : |lam v * Real.sin (8.9 * u)| ≤ 4.45 * 1 := by rw [abs_mul]; gcongr; /-> ⊢ |lam v| ≤ 4.45 -/ exacts [F_en.2.2.2.1 v hv, Real.abs_sin_le_one _]
      simp only [WK, AA, abs_of_pos u0, h.not_ge, if_true, one_ne_zero, if_false, Real.sinc_of_ne_zero (show 8.9 * u ≠ 0 by positivity)]
      --> ⊢ 0 ≤ 1 / u + lam v * (2 * (Real.sin (8.9 * u) / (8.9 * u)))
      refine (div_nonneg (show 0 ≤ 4.45 + lam v * Real.sin (8.9 * u) by linarith [(abs_le.1 this).1]) (show 0 ≤ 4.45 * u by positivity)).trans_eq ?_
      --> ⊢ (4.45 + lam v * Real.sin (8.9 * u)) / (4.45 * u) = 1 / u + lam v * (2 * (Real.sin (8.9 * u) / (8.9 * u)))
      field_simp; /-> ⊢ 8.9 * (4.45 + lam v * Real.sin (8.9 * u)) = 4.45 * (8.9 + lam v * Real.sin (8.9 * u) * 2) -/ ring
def co (f : Fn) (I : Ix 5) := ip f (pr eb I)
theorem prl {n} (I : Ix n) : L2 (pr eb I) := (eF.pi n).l I
theorem co_h {f g} (a : L2 f) (b : L2 g) : HasSum (fun I => co f I * co g I) (ip f g) := (eF.pi 5).p a b
theorem co_s {f} (a : L2 f) : HasSum (fun I => co f I ^ 2) (ip f f) := (eF.pi 5).s f a
theorem co1 {f} (l : L2 f) (i m K) : ip (con (fun p => f (me i p)) (pr eb K)) (eb m) = co f (ins i m K) := by
  rw [ip_con (l.mp (me_p i)) (eF.l m) (prl K), co, ← ip_mp (me_p i)]; /-> ⊢ (ip (fun x => f ((me i) x)) fun p => eb m p.1 * pr eb K p.2) = ip (fun x => f ((me i) x)) fun x => pr eb (ins i m K) ((me i) x) -/ simp only [me_a, pr_ins]
theorem co2 {f} (l : L2 f) (i j m n K) : ip (con (fun p => f (m2 i j p)) (pr eb K)) (fun z => eb m z.1 * eb n z.2) = co f (ins i m (ins j n K)) := by
  rw [ip_con (l.mp (m2_p i j)) ((eF.l m).t (eF.l n)) (prl K), co, ← ip_mp (m2_p i j)]; /-> ⊢ (ip (fun x => f ((m2 i j) x)) fun p => eb m p.1.1 * eb n p.1.2 * pr eb K p.2) = ip (fun x => f ((m2 i j) x)) fun x => pr eb (ins i m (ins j n K)) ((m2 i j) x) -/ simp only [m2_a, pr_ins, mul_assoc]
theorem An.co {f : Fn} (h : An f) : An (co f) := fun i j a b I => by
  --> ⊢ X.co f (I ∘ ⇑(Equiv.swap i j)) = -X.co f I
  have m := volume_preserving_arrowCongr' (Equiv.swap i j) (MeasurableEquiv.refl Space) (.id _)
  --> m : MeasurePreserving (⇑(MeasurableEquiv.arrowCongr' (Equiv.swap i j) (MeasurableEquiv.refl Space))) volume volume
  rw [X.co, ← ip_mp m, X.co, ip, ip, ← integral_neg]
  --> ⊢ ∫ (x : Fin 5 → Space), f ((MeasurableEquiv.arrowCongr' (Equiv.swap i j) (MeasurableEquiv.refl Space)) x) * pr eb (I ∘ ⇑(Equiv.swap i j)) ((MeasurableEquiv.arrowCongr' (Equiv.swap i j) (MeasurableEquiv.refl Space)) x) = ∫ (a : Cf 5), -(f a * pr eb I a)
  refine ic fun x => ?_
  --> x : Fin 5 → Space  ⊢ … = -(f x * pr eb I x)
  show f (x ∘ Equiv.swap i j) * pr eb _ (x ∘ Equiv.swap i j) = _
  --> ⊢ f (x ∘ ⇑(Equiv.swap i j)) * pr eb (I ∘ ⇑(Equiv.swap i j)) (x ∘ ⇑(Equiv.swap i j)) = -(f x * pr eb I x)
  rw [h i j a b, neg_mul]; congr 2; /-> ⊢ pr eb (I ∘ ⇑(Equiv.swap i j)) (x ∘ ⇑(Equiv.swap i j)) = pr eb I x -/ exact Equiv.prod_comp (Equiv.swap i j) fun k => eb (I k) (x k)
theorem pr_o {n} {I : Ix n} (h : I ∈ PB n) (K) : ip (pr eb I) (pr eb K) = if I = K then 1 else 0 := by
  simp only [ip, pr, ← prod_mul_distrib]
  --> ⊢ ∫ (x : Cf n), ∏ x_1, eb (I x_1) (x x_1) * eb (K x_1) (x x_1) = if I = K then 1 else 0
  rw [integral_fintype_prod_volume_eq_prod fun i x => eb (I i) x * eb (K i) x]
  --> ⊢ ∏ i, ∫ (x : Space), eb (I i) x * eb (K i) x = if I = K then 1 else 0
  refine (prod_congr (g := fun i => if I i = K i then (1:ℝ) else 0) rfl fun i _ => by rw [eP' (mPB.1 h i)]; exact eO (mPB.1 h i) (K i)).trans ?_
  --> ⊢ (∏ i, if I i = K i then 1 else 0) = if I = K then 1 else 0
  simp [prod_ite_zero, funext_iff]
def WI (v : ℕ) (i : Fin 5) (j : Fin 4) (c : Ix 5) := Wc v (ty (c (i.succAbove (j.succAbove 0))) (c (i.succAbove (j.succAbove 1))) (c (i.succAbove (j.succAbove 2)))) (c i) (c (i.succAbove j))
theorem pair5 {v f} (hv : v < 3) (h : TF f) (i j) : ∑' I, WI v i j (fun k => oR (I k)) * co f I ^ 2 ≤
    ip (fun x => (WK 0 ‖x i - x (i.succAbove j)‖ + lam v * WK 1 ‖x i - x (i.succAbove j)‖) * f x) f := by
  have L := ((h.b.p 0 i j).ad ((h.b.p 1 i j).cm (lam v))).cg (g := fun x => (WK 0 ‖x i - x (i.succAbove j)‖ + lam v * WK 1 ‖x i - x (i.succAbove j)‖) * f x) fun _ => by ring
  --> L : L2 fun x => (WK 0 ‖x i - x (i.succAbove j)‖ + lam v * WK 1 ‖x i - x (i.succAbove j)‖) * f x
  have S := (HSbd (co_s h.l).summable (fin_oR (WI v i j))).hasSum
  --> S : HasSum (fun i_1 => (WI v i j fun i => oR (i_1 i)) * co f i_1 ^ 2) (∑' (b : Ix 5), (WI v i j fun i => oR (b i)) * co f b ^ 2)
  have o (p) (k : p ∉ range 29) : ¬oR p < 15 := by rw [mem_range] at k; unfold oR; /-> k : ¬p < 29  ⊢ ¬(if p < 8 then p else if p < 29 then 8 + (p - 8) / 3 else if p < 54 then 15 + (p - 29) / 5 else if p < 75 then 20 + (p - 54) / 7 else if p < 93 then 23 + (p - 75) / 9 else 25) < 15 -/ split_ifs <;> omega
  have S := HSfib i S fun K => hasSum_sum_of_ne_finset_zero (s := range 29) fun m k => by simp [WI, Wc, o m k]
  --> S : HasSum (fun K => ∑ b ∈ range 29, (WI v i j fun i_1 => oR (ins i b K i_1)) * co f (ins i b K) ^ 2) …
  have S := HSfib j S fun K => hasSum_sum_of_ne_finset_zero (s := range 29) fun m k => by simp [WI, Wc, o m k]
  --> S : HasSum (fun K => ∑ b ∈ range 29, ∑ b_1 ∈ range 29, (WI v i j fun i_1 => oR (ins i b_1 (ins j b K) i_1)) * co f (ins i b_1 (ins j b K)) ^ 2) …
  rw [← ip_mp (m2_p i j)]
  --> ⊢ … ≤ ip (fun x => (WK 0 ‖(m2 i j) x i - (m2 i j) x (i.succAbove j)‖ + lam v * WK 1 ‖(m2 i j) x i - (m2 i j) x (i.succAbove j)‖) * f ((m2 i j) x)) fun x => f ((m2 i j) x)
  have A := L.mp (m2_p i j); have B := h.l.mp (m2_p i j)
  --> A : L2 fun x => (WK 0 ‖(m2 i j) x i - (m2 i j) x (i.succAbove j)‖ + lam v * WK 1 ‖(m2 i j) x i - (m2 i j) x (i.succAbove j)‖) * f ((m2 i j) x)
  --> B : L2 fun x => f ((m2 i j) x)
  refine hasSum_le (fun K => ?_) S ((eF.pi 3).c A B)
  --> K : Fin 3 → ℕ
  --> ⊢ ∑ b ∈ range 29, ∑ b_1 ∈ range 29, (WI v i j fun i_1 => oR (ins i b_1 (ins j b K) i_1)) * co f (ins i b_1 (ins j b K)) ^ 2 ≤ ip (con … (pr eb K)) (con (fun x => f ((m2 i j) x)) (pr eb K))
  refine le_trans (le_of_eq (rc fun q _ => rc fun p _ => ?_)) (baz (t := ty (oR (K 0)) (oR (K 1)) (oR (K 2))) hv (Nat.mod_lt _ (by omega)) (B.con (prl K)) (((A.con (prl K)).h (B.con (prl K))).cg (fun z => ?_) rfl))
  --> q : ℕ;  x✝¹ : q < 29;  p : ℕ;  x✝ : p < 29
  --> ⊢ (WI v i j fun i_1 => oR (ins i p (ins j q K) i_1)) * co f (ins i p (ins j q K)) ^ 2 = Wc v (ty (oR (K 0)) (oR (K 1)) (oR (K 2))) (oR p) (oR q) * (ip … fun z => P p z.1 * P q z.2) ^ 2
  · rw [← eP' (p := p) (by omega), ← eP' (p := q) (by omega), co2 h.l]; /-> ⊢ … = … * co f (ins i p (ins j q K)) ^ 2 -/ simp [WI]
  --> z : Space × Space
  --> ⊢ con … (pr eb K) z * con (fun x => f ((m2 i j) x)) (pr eb K) z = (WK 0 ‖z.1 - z.2‖ + lam v * WK 1 ‖z.1 - z.2‖) * con (fun x => f ((m2 i j) x)) (pr eb K) z * con (fun x => f ((m2 i j) x)) (pr eb K) z
  · simp [con, m2_a, ip_cm]
def Wφ (k : ℕ) (c : Ix 5 → ℝ) (i : Fin 5) (j : Fin 4) (x : Cf 5) := ∑ I ∈ PB 5, c I *
  (Sc k (I i) (I (i.succAbove j)) (x i, x (i.succAbove j)) * pr eb (fun l => I (i.succAbove (j.succAbove l))) fun l => x (i.succAbove (j.succAbove l)))
theorem Wφ_l {k} (h : k < 3) (c i j) : L2 (Wφ k c i j) := .ls _ _ fun I m => (Sc_l h (mPB.1 m i) _).m2 (prl _) i j
def Yu (k : ℕ) (c : Ix 5 → ℝ) (i l : Fin 5) (I : Ix 5) := ∑ p ∈ range 93, ∑ q ∈ range 93, c (Function.update (Function.update I i p) l q) * Wm k (I i) (I l) p q
theorem Yu_i (k c i j m n K) : Yu k c i (i.succAbove j) (ins i m (ins j n K)) = ∑ p ∈ range 93, ∑ q ∈ range 93, c (ins i p (ins j q K)) * Wm k m n p q := by
  simp only [Yu, Fin.update_insertNth, ← Fin.insertNth_update, Fin.insertNth_apply_same, Fin.insertNth_apply_succAbove]
theorem Wφ_co {k c} (h : k < 3) (s : Sup c) (i j I) : co (Wφ k c i j) I = Yu k c i (i.succAbove j) I := by
  obtain ⟨m, K, rfl⟩ := exins i I; obtain ⟨n, K, rfl⟩ := exins j K
  --> m n : ℕ;  K : Fin 3 → ℕ
  --> ⊢ co (Wφ k c i j) (ins i m (ins j n K)) = Yu k c i (i.succAbove j) (ins i m (ins j n K))
  have L (I) (m : I ∈ PB 5) := (Sc_l h (mPB.1 m i) (I (i.succAbove j))).m2 (prl fun l => I (i.succAbove (j.succAbove l))) i j
  --> L : ∀ I ∈ PB 5, L2 fun x => Sc k (I i) (I (i.succAbove j)) (x i, x (i.succAbove j)) * pr eb (fun l => I (i.succAbove (j.succAbove l))) fun k => x (i.succAbove (j.succAbove k))
  refine (ip_ls _ _ L (prl _)).trans ?_
  --> ⊢ ∑ i_1 ∈ PB 5, c i_1 * ip (fun x => Sc k (i_1 i) (i_1 (i.succAbove j)) (x i, x (i.succAbove j)) * pr eb (fun l => i_1 (i.succAbove (j.succAbove l))) fun k => x (i.succAbove (j.succAbove k))) (pr eb (ins i m (ins j n K))) = …
  rw [Yu_i, PBs i]; refine rc fun p hp => ?_
  --> p : ℕ;  hp : p < 93
  --> ⊢ ∑ K_1 ∈ PB 4, c (ins i p K_1) * ip (fun x => Sc k (ins i p K_1 i) (ins i p K_1 (i.succAbove j)) (x i, x (i.succAbove j)) * pr eb (fun l => ins i p K_1 (i.succAbove (j.succAbove l))) …) (pr eb (ins i m (ins j n K))) = ∑ q ∈ range 93, c (ins i p (ins j q K)) * Wm k m n p q
  rw [PBs j]; refine rc fun q hq => ?_
  --> q : ℕ;  hq : q < 93
  --> ⊢ ∑ K_1 ∈ PB 3, c (ins i p (ins j q K_1)) * ip (fun x => Sc k (ins i p (ins j q K_1) i) (ins i p (ins j q K_1) (i.succAbove j)) (x i, x (i.succAbove j)) * pr eb (fun l => ins i p (ins j q K_1) (i.succAbove (j.succAbove l))) …) (pr eb (ins i m (ins j n K))) = …
  trans ∑ J ∈ PB 3, if J = K then c (ins i p (ins j q J)) * Wm k m n p q else 0
  --> ⊢ … = ∑ J ∈ PB 3, if J = K then c (ins i p (ins j q J)) * Wm k m n p q else 0
  · refine sum_congr rfl fun J hJ => ?_
    --> J : Ix 3;  hJ : J ∈ PB 3
    --> ⊢ c (ins i p (ins j q J)) * ip (fun x => Sc k (ins i p (ins j q J) i) (ins i p (ins j q J) (i.succAbove j)) (x i, x (i.succAbove j)) * pr eb (fun l => ins i p (ins j q J) (i.succAbove (j.succAbove l))) …) (pr eb (ins i m (ins j n K))) = …
    rw [← co, ← co2 (L _ (by simp [mins, *])), Wm, ip_con (Sc_l h hp q) (eF.l _) (eF.l _)]
    --> ⊢ (c (ins i p (ins j q J)) * ip (con (fun p_1 => Sc k (ins i p (ins j q J) i) … ((m2 i j) p_1 i, (m2 i j) p_1 (i.succAbove j)) * pr eb … fun k => (m2 i j) p_1 (i.succAbove (j.succAbove k))) (pr eb K)) fun z => eb m z.1 * eb n z.2) = if J = K then c (ins i p (ins j q J)) * ip (Sc k p q) fun p => eb m p.1 * eb n p.2 else 0
    unfold con; simp [m2_a, ip_cm, pr_o hJ]; /-> ⊢ (c (ins i p (ins j q J)) * ip (fun y => if J = K then Sc k p q y else 0) fun z => eb m z.1 * eb n z.2) = … -/ split_ifs <;> simp [ip]
  --> ⊢ (∑ J ∈ PB 3, if J = K then c (ins i p (ins j q J)) * Wm k m n p q else 0) = …
  · rw [sum_ite_eq']; split_ifs with z
    --> z : K ∈ PB 3  ⊢ c (ins i p (ins j q K)) * Wm k m n p q = c (ins i p (ins j q K)) * Wm k m n p q
    · rfl
    --> z : K ∉ PB 3  ⊢ 0 = c (ins i p (ins j q K)) * Wm k m n p q
    · rw [s _ (by simp [mins, z]), zero_mul]
def XS : Finset (ℕ × ℕ × ℕ) := range 3 ×ˢ range 93 ×ˢ range 93
theorem mXS {x} (h : x ∈ XS) : x.1 < 3 ∧ x.2.1 < 93 ∧ x.2.2 < 93 := by simpa [XS] using h
theorem XS_e (F : ℕ × ℕ × ℕ → ℝ) : ∑ x ∈ XS, F x = ∑ k ∈ range 3, ∑ p ∈ range 93, ∑ q ∈ range 93, F (k, p, q) := by simp only [XS, sum_product]
attribute [irreducible] XS
def sK (K : Ix 3) := ∑ l, ww (oR (K l)) + wm
def DQ (a : ℕ × ℕ × ℕ → ℝ) := ∑ x ∈ XS, a x * ∑ y ∈ XS, a y * DS x.1 y.1 x.2.1 x.2.2 y.2.1 y.2.2
def cost (c : ℕ → Ix 5 → ℝ) (i : Fin 5) (j : Fin 4) := ∑ K ∈ PB 3, sK K * DQ fun x => c x.1 (ins i x.2.1 (ins j x.2.2 K))
def n0 (a b : ℕ) : ℝ := if a < 25 then 0 else if b < 25 then 1 else 1 / 2
theorem ww_b {p} (h : p < 93) : 0 < ww (oR p) ∧ wl ≤ ww (oR p) ∧ ww (oR p) ≤ wm := by
  obtain ⟨-, -, -, -, a, -, b, -⟩ := F_par
  --> a : 0 < wl;  b : ∀ r < 25, wl ≤ ww r ∧ ww r ≤ wm
  have := b _ (oRA p h).1; /-> this : wl ≤ ww (oR p) ∧ ww (oR p) ≤ wm -/ exact ⟨a.trans_le this.1, this⟩
theorem sK_b {K} (h : K ∈ PB 3) : 1 ≤ sK K := by
  have b (i) := (ww_b (mPB.1 h i)).2.1
  --> b : ∀ (i : Fin 3), wl ≤ ww (oR (K i))
  rw [sK, Fin.sum_univ_three]; /-> ⊢ 1 ≤ ww (oR (K 0)) + ww (oR (K 1)) + ww (oR (K 2)) + wm -/ linarith [b 0, b 1, b 2, F_par.2.2.2.2.2.1]
def θθ (K : Ix 4) (j : Fin 4) : ℝ := if j.removeNth K ∈ PB 3 then (if K j < 93 then ww (oR (K j)) else 1) / sK (j.removeNth K) else 0
theorem θθ_b (K) : ∑ j, θθ K j ≤ 1 := by
  by_cases h : ∀ j, K j < 93
  --> h : ∀ (j : Fin 4), K j < 93
  · have p : 0 < ∑ j, ww (oR (K j)) := sum_pos (fun j _ => (ww_b (h j)).1) univ_nonempty
    rw [← div_self p.ne', sum_div]; refine sum_le_sum fun j _ => ?_
    --> j : Fin 4;  x✝ : j ∈ univ  ⊢ θθ K j ≤ ww (oR (K j)) / ∑ j, ww (oR (K j))
    rw [θθ, if_pos (show j.removeNth K ∈ PB 3 from mPB.2 fun _ => h _), if_pos (h j)]
    --> ⊢ ww (oR (K j)) / sK (j.removeNth K) ≤ ww (oR (K j)) / ∑ j, ww (oR (K j))
    refine div_le_div_of_nonneg_left (ww_b (h j)).1.le p ?_
    --> ⊢ ∑ j, ww (oR (K j)) ≤ sK (j.removeNth K)
    rw [Fin.sum_univ_succAbove _ j, add_comm]; /-> ⊢ ∑ i, ww (oR (K (j.succAbove i))) + ww (oR (K j)) ≤ sK (j.removeNth K) -/ exact add_le_add le_rfl (ww_b (h j)).2.2
  --> h : ¬∀ (j : Fin 4), K j < 93
  · obtain ⟨j, h⟩ := not_forall.1 h
    --> j : Fin 4;  h : ¬K j < 93
    rw [Fintype.sum_eq_single (f := θθ K) j fun k n => if_neg fun m => by obtain ⟨l, rfl⟩ := Fin.exists_succAbove_eq n.symm; exact h (mPB.1 m l), θθ, if_neg h]
    --> ⊢ (if j.removeNth K ∈ PB 3 then 1 / sK (j.removeNth K) else 0) ≤ 1
    split_ifs with m
    --> m : j.removeNth K ∈ PB 3  ⊢ 1 / sK (j.removeNth K) ≤ 1
    · exact div_le_one_of_le₀ (sK_b m) (by linarith [sK_b m])
    --> m : j.removeNth K ∉ PB 3  ⊢ 0 ≤ 1
    · simp
theorem one5 {f} (h : TF f) (i : Fin 5) (c : Fin 4 → ℕ → Ix 5 → ℝ) (s : ∀ j k, Sup (c j k)) : ∃ a N,
    HasSum (fun I => dc (oR (I i)) * co f I ^ 2 + 2 * ∑ j, n0 (oR (I i)) (oR (I (i.succAbove j))) * ∑ k ∈ range 3, Yu k (c j k) i (i.succAbove j) I * co f I) a ∧
    HI volume (fun x : Cf 5 => (∑ k, D (vv i k) f x * D (vv i k) f x) / 2 + (c0 - 19 / ‖x i‖) * f x ^ 2) N ∧ a ≤ N + ∑ j, cost (c j) i j := by
  have S := (HSbd (co_s h.l).summable (fin_oR fun c => dc (c i))).add ((summable_sum (s := univ) fun j _ => HSbd
    (summable_sum (s := range 3) fun k m => (HScg (co_h (Wφ_l (mem_range.1 m) (c j k) i j) h.l) (fun I => by rw [Wφ_co (mem_range.1 m) (s j k)]) rfl).summable) (fin_oR fun c => n0 (c i) (c (i.succAbove j)))).mul_left 2)
  --> S : Summable fun b => dc ((fun i => oR (b i)) i) * co f b ^ 2 + 2 * ∑ i_1, n0 ((fun i => oR (b i)) i) ((fun i => oR (b i)) (i.succAbove i_1)) * ∑ i_2 ∈ range 3, Yu i_2 (c i_1 i_2) i (i.succAbove i_1) b * co f b
  refine ⟨_, _, S.hasSum, ((((HI.sum univ fun k _ => (h.D (vv i k)).l.h (h.D (vv i k)).l).mul (1 / 2)).add ((h.l.h h.l).mul c0)).sub (((h.b.n i).h h.l).mul 19)).cg (fun _ => by ring) rfl, ?_⟩
  --> ⊢ ∑' (b : Ix 5), (dc ((fun i => oR (b i)) i) * co f b ^ 2 + 2 * ∑ i_1, n0 ((fun i => oR (b i)) i) ((fun i => oR (b i)) (i.succAbove i_1)) * ∑ i_2 ∈ range 3, Yu i_2 (c i_1 i_2) i (i.succAbove i_1) b * co f b) ≤ 1 / 2 * ∑ i_1, ip (D (vv i i_1) f) (D (vv i i_1) f) + c0 * ip f f - 19 * ip (fun x => 1 / ‖x i‖ * f x) f + ∑ j, cost (c j) i j
  have A {f g : Fn} (a : L2 f) (b : L2 g) := HScg ((eF.pi 4).c (a.mp (me_p i)) (b.mp (me_p i))) (fun _ => rfl) (ip_mp (me_p i) f g)
  --> A : ∀ {f g : Fn}, L2 f → L2 g → HasSum (fun x => ip (con (fun x => f ((me i) x)) (pr eb x)) (con (fun x => g ((me i) x)) (pr eb x))) (ip f g)
  let T := fun (a : ℕ × ℕ × ℕ → ℝ) n (y : Space) => ∑ x ∈ XS, a x * con (Sc x.1 x.2.1 x.2.2) (eb n) y
  have Tl (n) (x) (m : x ∈ XS) := (Sc_l (mXS m).1 (mXS m).2.1 x.2.2).con (eF.l n)
  --> Tl : ∀ (n : ℕ), ∀ x ∈ XS, L2 (con (Sc x.1 x.2.1 x.2.2) (eb n))
  have TG (a n) : Gb (T a n) (T a n) = ∑ x ∈ XS, a x * ∑ y ∈ XS, a y * Gb (con (Sc x.1 x.2.1 x.2.2) (eb n)) (con (Sc y.1 y.2.1 y.2.2) (eb n)) :=
    (Gb_ls _ _ (Tl n) (.ls _ _ (Tl n))).trans (sum_congr rfl fun x m => by rw [Gb_s, Gb_ls _ _ (Tl n) (Tl n x m)]; congr 1; /-> a : ℕ × ℕ × ℕ → ℝ;  n : ℕ;  x : ℕ × ℕ × ℕ;  m : x ∈ XS  ⊢ ∑ i ∈ XS, a i * Gb (con (Sc i.1 i.2.1 i.2.2) (eb n)) (con (Sc x.1 x.2.1 x.2.2) (eb n)) = ∑ y ∈ XS, a y * Gb (con (Sc x.1 x.2.1 x.2.2) (eb n)) (con (Sc y.1 y.2.1 y.2.2) (eb n)) -/ exact sum_congr rfl fun _ _ => by rw [Gb_s])
  let a := fun j K (x : ℕ × ℕ × ℕ) => c j x.1 (ins i x.2.1 (ins j x.2.2 K))
  have C (j : Fin 4) : HasSum (fun K : Ix 4 => ∑ J ∈ PB 3, if j.removeNth K = J then sK J * (nu (K j) * Gb (T (a j J) (K j)) (T (a j J) (K j))) else 0) (cost (c j) i j) := by
    refine hasSum_sum fun J _ => (Function.Injective.hasSum_iff (g := fun n => ins j n J) (fun x y h => by simpa using congrFun h j) fun K k => if_neg fun e => k ⟨K j, by simp [← e]⟩).1 ?_
    --> J : Ix 3;  x✝ : J ∈ PB 3
    --> ⊢ HasSum ((fun K => …) ∘ fun n => ins j n J) (sK J * DQ fun x => c j x.1 (ins i x.2.1 (ins j x.2.2 J)))
    refine HScg ((hasSum_sum fun x m => (hasSum_sum fun y n => (DS_h (mXS m).1 (mXS n).1 (mXS m).2.1 (mXS m).2.2 (mXS n).2.1 (mXS n).2.2).mul_left (a j J y)).mul_left (a j J x)).mul_left (sK J)) (fun n => ?_) rfl
    --> n : ℕ
    --> ⊢ sK J * ∑ i ∈ XS, a j J i * ∑ i_1 ∈ XS, a j J i_1 * (nu n * Gb (con (Sc i.1 i.2.1 i.2.2) (eb n)) (con (Sc i_1.1 i_1.2.1 i_1.2.2) (eb n))) = … n
    simp only [Function.comp, Fin.removeNth_insertNth, Fin.insertNth_apply_same, if_true, TG]; /-> ⊢ … = sK J * (nu n * ∑ x ∈ XS, a j J x * ∑ y ∈ XS, a j J y * Gb (con (Sc x.1 x.2.1 x.2.2) (eb n)) (con (Sc y.1 y.2.1 y.2.2) (eb n))) -/ sr
  refine hasSum_le (fun K => ?_) (HSfib i S.hasSum fun K => (HSs i S K).hasSum)
    (((((hasSum_sum fun k _ => A (h.D (vv i k)).l (h.D (vv i k)).l).mul_left (1 / 2)).add ((A h.l h.l).mul_left c0)).sub ((A (h.b.n i) h.l).mul_left 19)).add (hasSum_sum fun j _ => C j))
  --> K : Fin 4 → ℕ  ⊢ (long)
  clear S A C
  have L {f : Fn} (a : L2 f) := (a.mp (me_p i)).con (prl K)
  --> L : ∀ {f : Fn}, L2 f → L2 (con (fun x => f ((me i) x)) (pr eb K))  ⊢ (long)
  obtain ⟨cd, dd⟩ := con_d h i (prl K)
  --> cd : ContDiff ℝ 1 (con (fun p => f ((me i) p)) (pr eb K))
  --> dd : ∀ (k : Fin 3), D (e3 k) (con (fun p => f ((me i) p)) (pr eb K)) = con (fun p => D (vv i k) f ((me i) p)) (pr eb K)
  --> ⊢ (long)
  have N := ((((HI.sum univ fun k _ => (L (h.D (vv i k)).l).h (L (h.D (vv i k)).l)).mul (1 / 2)).add (((L h.l).h (L h.l)).mul c0)).sub (((L (h.b.n i)).h (L h.l)).mul 19)).cg
    (g := hd (con (fun p => f (me i p)) (pr eb K))) (fun y => by simp only [hd, dd, sq]; simp only [con, me_a, Fin.insertNth_apply_same, ip_cm]; ring) rfl
  --> N : HI volume (hd (con (fun p => f ((me i) p)) (pr eb K))) (1 / 2 * ∑ i_1, ip (con (fun x => D (vv i i_1) f ((me i) x)) (pr eb K)) (con (fun x => D (vv i i_1) f ((me i) x)) (pr eb K)) + c0 * ip (con (fun x => f ((me i) x)) (pr eb K)) (con (fun x => f ((me i) x)) (pr eb K)) - 19 * ip (con (fun x => 1 / ‖(me i) x i‖ * f ((me i) x)) (pr eb K)) (con (fun x => f ((me i) x)) (pr eb K)))
  --> ⊢ (long)
  generalize (1 / 2 * _ + _ - _ : ℝ) = NN at N ⊢
  --> NN : ℝ;  N : HI volume (hd (con (fun p => f ((me i) p)) (pr eb K))) NN
  --> ⊢ ∑' (b : ℕ), (dc ((fun i_1 => oR (ins i b K i_1)) i) * co f (ins i b K) ^ 2 + 2 * ∑ i_1, n0 ((fun i_2 => oR (ins i b K i_2)) i) ((fun i_2 => oR (ins i b K i_2)) (i.succAbove i_1)) * ∑ i_2 ∈ range 3, Yu i_2 (c i_1 i_2) i (i.succAbove i_1) (ins i b K) * co f (ins i b K)) ≤ NN + ∑ i, ∑ J ∈ PB 3, if i.removeNth K = J then sK J * (nu (K i) * Gb (T (a i J) (K i)) (T (a i J) (K i))) else 0
  have lu := L h.l
  --> lu : L2 (con (fun x => f ((me i) x)) (pr eb K))
  simp only [← co1 h.l, Fin.insertNth_apply_same, Fin.insertNth_apply_succAbove, sum_ite_eq]
  --> ⊢ ∑' (b : ℕ), (dc (oR b) * ip (con (fun p => f ((me i) p)) (pr eb K)) (eb b) ^ 2 + 2 * ∑ x, n0 (oR b) (oR (K x)) * ∑ x_1 ∈ range 3, Yu x_1 (c x x_1) i (i.succAbove x) (ins i b K) * ip (con (fun p => f ((me i) p)) (pr eb K)) (eb b)) ≤ NN + ∑ x, if x.removeNth K ∈ PB 3 then sK (x.removeNth K) * (nu (K x) * Gb (T (a x (x.removeNth K)) (K x)) (T (a x (x.removeNth K)) (K x))) else 0
  generalize con (fun p => f (me i p)) (pr eb K) = u at N lu cd ⊢
  --> u : Space → ℝ;  N : HI volume (hd u) NN;  lu : L2 u;  cd : ContDiff ℝ 1 u
  --> ⊢ ∑' (b : ℕ), (dc (oR b) * ip u (eb b) ^ 2 + 2 * ∑ x, n0 (oR b) (oR (K x)) * ∑ x_1 ∈ range 3, … * ip u (eb b)) ≤ …
  let d := ∑ m ∈ range 93, dpp (oR m) * ip u (P m) * ip u (P m)
  have O (a n) : ∃ z, HasSum (fun m => (if m < 93 then 0 else 1) * (ip (T a n) (eb m) * ip u (eb m))) z ∧ ∀ t : ℝ, 2 * t * z - t ^ 2 * Gb (T a n) (T a n) ≤ NN - d := by
    have l : L2 (T a n) := .ls _ _ (Tl n)
    refine ⟨_, HScg ((eF.p l lu).sub (HSr 93 fun m => ip u (P m) * ip (T a n) (P m))) (fun m => by split_ifs with h <;> simp [eP', h, mul_comm]) rfl, fun t => ?_⟩
    --> t : ℝ
    --> ⊢ 2 * t * (ip (T a n) u - ∑ m ∈ range 93, ip u (P m) * ip (T a n) (P m)) - t ^ 2 * Gb (T a n) (T a n) ≤ NN - d
    have := one cd lu N (l.cm t) fun x h => by simp [T, con, Sc, SS, orb_z h, ip]
    --> this : ((FS 0 fun ρ a => dpp ρ * ip u (orb ρ a) * ip u (orb ρ a)) + 2 * (ip (fun x => t * T a n x) u - FS 0 fun ρ a_1 => ip u (orb ρ a_1) * ip (fun x => t * T a n x) (orb ρ a_1)) - Gb (fun x => t * T a n x) fun x => t * T a n x) ≤ NN
    have G {g} (b : L2 g) : Gb (fun x => t * T a n x) g = t * Gb (T a n) g := by simpa using Gb_ls {()} (fun _ => t) (fun _ _ => l) b
    rw [G (l.cm t), Gb_s, G l] at this
    --> this : … - t * (t * Gb (T a n) (T a n)) ≤ NN
    simp only [FS_0, ip_cm, mul_left_comm _ t, ← mul_sum] at this
    --> this : ∑ p ∈ range 93, dpp (oR p) * ip u (orb (oR p) (oA p)) * ip u (orb (oR p) (oA p)) + 2 * (t * ip (T a n) u - t * ∑ i ∈ range 93, ip u (orb (oR i) (oA i)) * ip (T a n) (orb (oR i) (oA i))) - t * (t * Gb (T a n) (T a n)) ≤ NN
    simp only [d, P]; /-> ⊢ 2 * t * (ip (T a n) u - ∑ m ∈ range 93, ip u (orb (oR m) (oA m)) * ip (T a n) (orb (oR m) (oA m))) - t ^ 2 * Gb (T a n) (T a n) ≤ NN - ∑ m ∈ range 93, dpp (oR m) * ip u (orb (oR m) (oA m)) * ip u (orb (oR m) (oA m)) -/ linarith
  have N0 : 0 ≤ NN - d := by obtain ⟨z, -, h⟩ := O 0 0; /-> z : ℝ;  h : ∀ (t : ℝ), 2 * t * z - t ^ 2 * Gb (T 0 0) (T 0 0) ≤ NN - d -/ simpa using h 0
  have Z (j : Fin 4) : ∃ z, HasSum (fun m => n0 (oR m) (oR (K j)) * ∑ k ∈ range 3, Yu k (c j k) i (i.succAbove j) (ins i m K) * ip u (eb m)) z ∧
      2 * z ≤ θθ K j * (NN - d) + if j.removeNth K ∈ PB 3 then sK (j.removeNth K) * (nu (K j) * Gb (T (a j (j.removeNth K)) (K j)) (T (a j (j.removeNth K)) (K j))) else 0 := by
    obtain ⟨n, J, rfl⟩ := exins j K
    --> n : ℕ;  J : Fin 3 → ℕ;  L : ∀ {f : Fn}, L2 f → L2 (con (fun x => f ((me i) x)) (pr eb (ins j n J)))
    --> dd : ∀ (k : Fin 3), D (e3 k) (con (fun p => f ((me i) p)) (pr eb (ins j n J))) = con (fun p => D (vv i k) f ((me i) p)) (pr eb (ins j n J))
    --> ⊢ ∃ z, HasSum (fun m => n0 (oR m) (oR (ins j n J j)) * ∑ k ∈ range 3, Yu k (c j k) i (i.succAbove j) (ins i m (ins j n J)) * ip u (eb m)) z ∧ 2 * z ≤ θθ (ins j n J) j * (NN - d) + if j.removeNth (ins j n J) ∈ PB 3 then sK (j.removeNth (ins j n J)) * (nu (ins j n J j) * Gb (T (a j (j.removeNth (ins j n J))) (ins j n J j)) (T (a j (j.removeNth (ins j n J))) (ins j n J j))) else 0
    simp only [θθ, Fin.removeNth_insertNth, Fin.insertNth_apply_same, Yu_i]
    --> ⊢ ∃ z, HasSum (fun m => n0 (oR m) (oR n) * ∑ x ∈ range 3, (∑ p ∈ range 93, ∑ q ∈ range 93, c j x (ins i p (ins j q J)) * Wm x m n p q) * ip u (eb m)) z ∧ 2 * z ≤ (if J ∈ PB 3 then (if n < 93 then ww (oR n) else 1) / sK J else 0) * (NN - d) + if J ∈ PB 3 then sK J * (nu n * Gb (T (a j J) n) (T (a j J) n)) else 0
    by_cases m : J ∈ PB 3
    swap
    --> m : J ∉ PB 3
    · have Z (k p q) := s j k (ins i p (ins j q J)) (by simp [mins, m])
      --> Z : ∀ (k p q : ℕ), c j k (ins i p (ins j q J)) = 0
      exact ⟨0, by simp [Z], by simp [m]⟩
    --> m : J ∈ PB 3
    obtain ⟨z, z1, z2⟩ := O (a j J) n
    --> z : ℝ;  z1 : HasSum (fun m => (if m < 93 then 0 else 1) * (ip (T (a j J) n) (eb m) * ip u (eb m))) z
    --> z2 : ∀ (t : ℝ), 2 * t * z - t ^ 2 * Gb (T (a j J) n) (T (a j J) n) ≤ NN - d
    refine ⟨_, HScg (z1.mul_left (if n < 93 then 1 else 1 / 2)) (fun m => ?_) rfl, ?_⟩
    --> m : ℕ
    --> ⊢ (if n < 93 then 1 else 1 / 2) * ((if m < 93 then 0 else 1) * (ip (T (a j J) n) (eb m) * ip u (eb m))) = …
    · rw [ip_ls _ _ (Tl n) (eF.l m), XS_e, ← sum_mul, ← mul_assoc]; congr 1
      --> ⊢ ((if n < 93 then 1 else 1 / 2) * if m < 93 then 0 else 1) = n0 (oR m) (oR n)
      simp only [n0, oR_25]; /-> ⊢ ((if n < 93 then 1 else 1 / 2) * if m < 93 then 0 else 1) = if m < 93 then 0 else if n < 93 then 1 else 1 / 2 -/ split_ifs <;> simp
    --> ⊢ 2 * ((if n < 93 then 1 else 1 / 2) * z) ≤ …
    have : 0 < sK J := by linarith [sK_b m]
    simp only [if_pos m, nu]; rw [← sub_le_iff_le_add]; split_ifs with k
    --> k : n < 93
    --> ⊢ 2 * (1 * z) - sK J * (1 / ww (oR n) * Gb (T (a j J) n) (T (a j J) n)) ≤ ww (oR n) / sK J * (NN - d)
    · have := (ww_b k).1
      --> this : 0 < ww (oR n)
      exact le_trans (le_of_eq (by field_simp)) (mul_le_mul_of_nonneg_left (z2 (sK J / ww (oR n))) (by positivity))
    --> k : ¬n < 93
    --> ⊢ 2 * (1 / 2 * z) - sK J * (1 / 4 * Gb (T (a j J) n) (T (a j J) n)) ≤ 1 / sK J * (NN - d)
    · exact le_trans (le_of_eq (by field_simp; ring)) (mul_le_mul_of_nonneg_left (z2 (sK J / 2)) (by positivity))
  choose z z1 z2 using Z
  --> z : Fin 4 → ℝ
  --> z1 : ∀ (j : Fin 4), HasSum (fun m => n0 (oR m) (oR (K j)) * ∑ k ∈ range 3, Yu k (c j k) i (i.succAbove j) (ins i m K) * ip u (eb m)) (z j)
  --> z2 : ∀ (j : Fin 4), 2 * z j ≤ θθ K j * (NN - d) + if j.removeNth K ∈ PB 3 then sK (j.removeNth K) * (nu (K j) * Gb (T (a j (j.removeNth K)) (K j)) (T (a j (j.removeNth K)) (K j))) else 0
  have D : HasSum (fun m => dc (oR m) * ip u (eb m) ^ 2) d := HScg (HSr 93 _) (fun m => by simp only [dc, oR_25]; split_ifs with h <;> simp [eP', h, sq, mul_assoc]) rfl
  rw [(D.add ((hasSum_sum fun j _ => z1 j).mul_left 2)).tsum_eq]
  --> ⊢ d + 2 * ∑ i, z i ≤ …
  have := sum_le_sum (s := univ) fun j _ => z2 j
  --> this : ∑ i, 2 * z i ≤ ∑ i, (θθ K i * (NN - d) + if i.removeNth K ∈ PB 3 then sK (i.removeNth K) * (nu (K i) * Gb (T (a i (i.removeNth K)) (K i)) (T (a i (i.removeNth K)) (K i))) else 0)
  rw [← mul_sum, sum_add_distrib, ← sum_mul] at this
  --> this : 2 * ∑ i, z i ≤ (∑ i, θθ K i) * (NN - d) + ∑ x, if x.removeNth K ∈ PB 3 then sK (x.removeNth K) * (nu (K x) * Gb (T (a x (x.removeNth K)) (K x)) (T (a x (x.removeNth K)) (K x))) else 0
  linarith [mul_le_mul_of_nonneg_right (θθ_b K) N0]
def Hu (c : Ix 5 → ℝ) (i : Fin 5) (I : Ix 5) := ∑ p ∈ range 93, c (Function.update I i p) * hc (I i) p
theorem Yu_2 (c i l I) (n : l ≠ i) (s : Sup c) : Yu 2 c i l I = Hu c i I := rc fun p _ => by
  --> ⊢ ∑ q ∈ range 93, c (Function.update (Function.update I i p) l q) * Wm 2 (I i) (I l) p q = c (Function.update I i p) * hc (I i) p
  rw [rc fun q h => by rw [Wm_2 _ _ _ h]]
  --> ⊢ ∑ i_1 ∈ range 93, c (Function.update (Function.update I i p) l i_1) * (hc (I i) p * if i_1 = I l then 1 else 0) = …
  simp only [mul_ite, mul_one, mul_zero, sum_ite_eq', mem_range]; split_ifs with h
  --> h : I l < 93
  --> ⊢ c (Function.update (Function.update I i p) l (I l)) * hc (I i) p = c (Function.update I i p) * hc (I i) p
  · rw [Function.update_eq_self_iff.2 (by simp [n])]
  --> h : ¬I l < 93  ⊢ 0 = c (Function.update I i p) * hc (I i) p
  · rw [s _ fun m => h (by simpa [n] using mPB.1 m l), zero_mul]
theorem Yu_s {k} (h : k < 2) (c I i l) (n : i ≠ l) : Yu k c i l I = Yu k c l i I := by
  rw [Yu, sum_comm]; /-> ⊢ ∑ y ∈ range 93, ∑ x ∈ range 93, c (Function.update (Function.update I i x) l y) * Wm k (I i) (I l) x y = Yu k c l i I -/ exact rc fun q b => rc fun p a => by rw [Function.update_comm n, Wm_s h _ _ a b]
def rr (l : ℝ) (u f : Ix 5 → ℝ) (I : Ix 5) := ∑ i, Hu u i I + ∑ p ∈ prs, (Yu 0 u p.1 (p.1.succAbove p.2) I + l * Yu 1 f p.1 (p.1.succAbove p.2) I)
def θh (i : Fin 5) (j : Fin 4) (I : Ix 5) := hw (oR (I (i.succAbove j))) / ∑ j, hw (oR (I (i.succAbove j)))
def tsr (l : ℝ) (u f : Ix 5 → ℝ) (i : Fin 5) (j : Fin 4) (k : ℕ) (I : Ix 5) := if k = 0 then u I else if k = 1 then l * f I else θh i j I * u I
theorem tsr_s {l u f} (a : Sup u) (b : Sup f) (i j k) : Sup (tsr l u f i j k) := fun I h => by simp [tsr, a I h, b I h]
theorem rr_e {l u f} (a : Sup u) (b : Sup f) (I : Ix 5) :
    ∑ i, ∑ j, n0 (oR (I i)) (oR (I (i.succAbove j))) * ∑ k ∈ range 3, Yu k (tsr l u f i j k) i (i.succAbove j) I = if I ∈ PB 5 then 0 else rr l u f I := by
  split_ifs with m
  --> m : I ∈ PB 5
  --> ⊢ ∑ i, ∑ j, n0 (oR (I i)) (oR (I (i.succAbove j))) * ∑ k ∈ range 3, Yu k (tsr l u f i j k) i (i.succAbove j) I = 0
  · simp [n0, oR_25, mPB.1 m]
  --> m : I ∉ PB 5  ⊢ … = rr l u f I
  obtain ⟨z, hz⟩ := not_forall.1 (mt mPB.2 m)
  --> z : Fin 5;  hz : ¬I z < 93
  let F := fun i k => Yu 0 u i k I + l * Yu 1 f i k I
  have HZ (i z) (hz : ¬I z < 93) (n : z ≠ i) : Hu u i I = 0 := rz fun p _ => by rw [a _ fun m => hz (by simpa [n] using mPB.1 m z), zero_mul]
  have E (i j) : n0 (oR (I i)) (oR (I (i.succAbove j))) * ∑ k ∈ range 3, Yu k (tsr l u f i j k) i (i.succAbove j) I = θh i j I * Hu u i I + n0 (oR (I i)) (oR (I (i.succAbove j))) * F i (i.succAbove j) := by
    have A : Yu 2 (tsr l u f i j 2) i (i.succAbove j) I = θh i j I * Hu u i I := by
      rw [Yu_2 _ _ _ _ (by simp) (tsr_s a b _ _ _)]; /-> ⊢ Hu (tsr l u f i j 2) i I = θh i j I * Hu u i I -/ simp [Hu, tsr, θh, mul_sum, mul_assoc]
    have B : Yu 1 (tsr l u f i j 1) i (i.succAbove j) I = l * Yu 1 f i (i.succAbove j) I := by simp [Yu, tsr, mul_sum, mul_assoc]
    rw [sum_range_succ, sum_range_succ, sum_range_one, A, B, mul_add, add_comm]; congr 1
    --> ⊢ n0 (oR (I i)) (oR (I (i.succAbove j))) * (θh i j I * Hu u i I) = θh i j I * Hu u i I
    simp only [n0, oR_25]; split_ifs with x y
    --> x : I i < 93  ⊢ 0 * (θh i j I * Hu u i I) = θh i j I * Hu u i I
    · simp [HZ i z hz (by rintro rfl; /-> A : Yu 2 (tsr l u f z j 2) z (z.succAbove j) I = θh z j I * Hu u z I;  B : Yu 1 (tsr l u f z j 1) z (z.succAbove j) I = l * Yu 1 f z (z.succAbove j) I;  x : I z < 93  ⊢ False -/ exact hz x)]
    --> x : ¬I i < 93;  y : I (i.succAbove j) < 93  ⊢ 1 * (θh i j I * Hu u i I) = θh i j I * Hu u i I
    · simp
    --> x : ¬I i < 93;  y : ¬I (i.succAbove j) < 93  ⊢ 1 / 2 * (θh i j I * Hu u i I) = θh i j I * Hu u i I
    · simp [HZ i _ y]
  simp only [E, sum_add_distrib (s := univ), rr]; congr 1
  --> ⊢ ∑ x, ∑ x_1, θh x x_1 I * Hu u x I = ∑ i, Hu u i I
  · refine sum_congr rfl fun i _ => ?_
    --> i : Fin 5;  x✝ : i ∈ univ  ⊢ ∑ x, θh i x I * Hu u i I = Hu u i I
    simp only [← sum_mul, θh, ← sum_div]
    --> ⊢ ((∑ j, hw (oR (I (i.succAbove j)))) / ∑ j, hw (oR (I (i.succAbove j)))) * Hu u i I = Hu u i I
    rw [div_self (sum_pos (fun j _ => F_par.2.2.2.2.2.2.2 _ (oR_lt _)) univ_nonempty).ne', one_mul]
  --> ⊢ ∑ x, ∑ x_1, n0 (oR (I x)) (oR (I (x.succAbove x_1))) * F x (x.succAbove x_1) = ∑ p ∈ prs, (Yu 0 u p.1 (p.1.succAbove p.2) I + l * Yu 1 f p.1 (p.1.succAbove p.2) I)
  have K (i k) (n : i ≠ k) : n0 (oR (I i)) (oR (I k)) * F i k + n0 (oR (I k)) (oR (I i)) * F k i = F i k := by
    rw [show F k i = F i k by simp only [F, Yu_s two_pos _ _ _ _ n, Yu_s one_lt_two _ _ _ _ n]]
    --> ⊢ n0 (oR (I i)) (oR (I k)) * F i k + n0 (oR (I k)) (oR (I i)) * F i k = F i k
    simp only [n0, oR_25]; split_ifs with x y <;> try ring1
    --> x : I i < 93;  y : I k < 93  ⊢ 0 * F i k + 0 * F i k = F i k
    have Z (p q) : Function.update (Function.update I i p) k q ∉ PB 5 := fun m => hz (by
      --> p q : ℕ;  m : Function.update (Function.update I i p) k q ∈ PB 5  ⊢ I z < 93
      have := mPB.1 m z; /-> this : Function.update (Function.update I i p) k q z < 93 -/ rwa [Function.update_of_ne (by rintro rfl; exact hz y), Function.update_of_ne (by rintro rfl; exact hz x)] at this)
    simp [F, Yu, a _ (Z _ _), b _ (Z _ _)]
  refine Eq.trans ?_ (sum_congr rfl fun p _ => K p.1 (p.1.succAbove p.2) (by simp))
  --> ⊢ … = ∑ p ∈ prs, (n0 (oR (I p.1)) (oR (I (p.1.succAbove p.2))) * F p.1 (p.1.succAbove p.2) + n0 (oR (I (p.1.succAbove p.2))) (oR (I p.1)) * F (p.1.succAbove p.2) p.1)
  simp [prs_e, Fin.sum_univ_five, Fin.sum_univ_four, Fin.succAbove]; ring
def kI (v : ℕ) (I : Ix 5) := kap v (oR (I 0)) (oR (I 1)) (oR (I 2)) (oR (I 3)) (oR (I 4))
theorem oR_0 {p} (h : oR p = 0) : p = 0 := by unfold oR at h; /-> h : (if p < 8 then p else if p < 29 then 8 + (p - 8) / 3 else if p < 54 then 15 + (p - 29) / 5 else if p < 75 then 20 + (p - 54) / 7 else if p < 93 then 23 + (p - 75) / 9 else 25) = 0 -/ split_ifs at h <;> omega
theorem low_e {a b c d e} (h : low (oR a) (oR b) (oR c) (oR d) (oR e) = 1) : a < 11 ∧ b < 11 ∧ c < 11 ∧ d < 11 ∧ e < 11 := by
  have K {p} (h : oR p < 2 ∨ oR p = 8) : p < 11 := by unfold oR at h; /-> h : (if p < 8 then p else if p < 29 then 8 + (p - 8) / 3 else if p < 54 then 15 + (p - 29) / 5 else if p < 75 then 20 + (p - 54) / 7 else if p < 93 then 23 + (p - 75) / 9 else 25) < 2 ∨ (if p < 8 then p else if p < 29 then 8 + (p - 8) / 3 else if p < 54 then 15 + (p - 29) / 5 else if p < 75 then 20 + (p - 54) / 7 else if p < 93 then 23 + (p - 75) / 9 else 25) = 8 -/ split_ifs at h <;> omega
  unfold low at h; split_ifs at h with k
  --> k : (oR a = 0 ∨ oR b = 0 ∨ oR c = 0) ∧ (oR d = 0 ∨ oR e = 0) ∧ (oR a < 2 ∨ oR a = 8) ∧ (oR b < 2 ∨ oR b = 8) ∧ (oR c < 2 ∨ oR c = 8) ∧ (oR d < 2 ∨ oR d = 8) ∧ (oR e < 2 ∨ oR e = 8)
  --> h : 1 = 1
  obtain ⟨-, -, a, b, c, d, e⟩ := k; /-> a : oR a✝ < 2 ∨ oR a✝ = 8;  b : oR b✝ < 2 ∨ oR b✝ = 8;  c : oR c✝ < 2 ∨ oR c✝ = 8;  d : oR d✝ < 2 ∨ oR d✝ = 8;  e : oR e✝ < 2 ∨ oR e✝ = 8  ⊢ a✝ < 11 ∧ b✝ < 11 ∧ c✝ < 11 ∧ d✝ < 11 ∧ e✝ < 11 -/ exact ⟨K a, K b, K c, K d, K e⟩
theorem kap_p {v} (hv : v < 3) (a b c d e) : a = b ∨ a = c ∨ b = c ∨ d = e ∨ low (oR a) (oR b) (oR c) (oR d) (oR e) = 1 ∨ 0 < kap v (oR a) (oR b) (oR c) (oR d) (oR e) := by
  have K {p q} (h : oR p + oR q = 0) : p = q := by rw [oR_0 (p := p) (by omega), oR_0 (p := q) (by omega)]
  exact (F_kap v hv _ (oR_lt a) _ (oR_lt b) _ (oR_lt c) _ (oR_lt d) _ (oR_lt e)).imp K (.imp K (.imp K (.imp_left K)))
def tail (l : ℝ) (u f : Ix 5 → ℝ) := ∑ i, ∑ j, cost (tsr l u f i j) i j
theorem thmA {v η u f r} (hv : v < 3) (h : TF η) (an : An η) (a : Sup u) (b : Sup f) (lr : L2 r) (e : ∀ I ∉ PB 5, co r I = rr (lam v) u f I) :
    2 * ip r η + ∑ I ∈ PB 5, (kI v I * co η I ^ 2 - 2 * co r I * co η I) - tail (lam v) u f ≤ ip (Hop η) η + lam v * ip (Ap η) η - (Ehi v + lam v * av v) * ip η η := by
  choose s N h1 h2 h3 using fun i => one5 h i (tsr (lam v) u f i) (tsr_s a b i)
  --> s N : Fin 5 → ℝ
  --> h1 : ∀ (i : Fin 5), HasSum (fun I => dc (oR (I i)) * co η I ^ 2 + 2 * ∑ j, n0 (oR (I i)) (oR (I (i.succAbove j))) * ∑ k ∈ range 3, Yu k (tsr (lam v) u f i j k) i (i.succAbove j) I * co η I) (s i)
  --> h2 : ∀ (i : Fin 5), HI volume (fun x => (∑ k, D (vv i k) η x * D (vv i k) η x) / 2 + (c0 - 19 / ‖x i‖) * η x ^ 2) (N i)
  --> h3 : ∀ (i : Fin 5), s i ≤ N i + ∑ j, cost (tsr (lam v) u f i j) i j
  have A := sum_le_sum (s := univ) fun i _ => h3 i
  --> A : ∑ i, s i ≤ ∑ i, (N i + ∑ j, cost (tsr (lam v) u f i j) i j)
  have B := sum_le_sum (s := prs) fun p _ => pair5 hv h p.1 p.2
  --> B : ∑ i ∈ prs, ∑' (I : Ix 5), (WI v i.1 i.2 fun k => oR (I k)) * co η I ^ 2 ≤ ∑ i ∈ prs, ip (fun x => (WK 0 ‖x i.1 - x (i.1.succAbove i.2)‖ + lam v * WK 1 ‖x i.1 - x (i.1.succAbove i.2)‖) * η x) η
  have L (i j) := ((h.b.p 0 i j).ad ((h.b.p 1 i j).cm (lam v))).cg (g := fun x => (WK 0 ‖x i - x (i.succAbove j)‖ + lam v * WK 1 ‖x i - x (i.succAbove j)‖) * η x) fun _ => by ring
  --> L : ∀ (i : Fin 5) (j : Fin 4), L2 fun x => (WK 0 ‖x i - x (i.succAbove j)‖ + lam v * WK 1 ‖x i - x (i.succAbove j)‖) * η x
  have C := ((HI.sum univ fun i _ => h2 i).add (HI.sum prs fun p _ => (L p.1 p.2).h h.l)).eq (((Hop_h h h).add (((h.l.bd Vp_b).h h.l).mul (lam v))).add ((h.l.h h.l).mul (5 * c0)))
    fun x => by simp only [Vp, prs_e, Fin.sum_univ_five]; /-> x : Cf 5  ⊢ (long) -/ ring
  --> C : ∑ i, N i + ∑ i ∈ prs, ip (fun x => (WK 0 ‖x i.1 - x (i.1.succAbove i.2)‖ + lam v * WK 1 ‖x i.1 - x (i.1.succAbove i.2)‖) * η x) η = ip (Hop η) η + lam v * ip (fun x => Vp 1 x * η x) η + 5 * c0 * ip η η
  have S := (((hasSum_sum (s := univ) fun i _ => h1 i).add (hasSum_sum (s := prs) fun p _ => (HSbd (co_s h.l).summable (fin_oR (WI v p.1 p.2))).hasSum)).sub ((co_s h.l).mul_left (k0 v))).sub ((co_h lr h.l).mul_left 2)
  --> S : HasSum (fun b => ∑ i, (dc (oR (b i)) * co η b ^ 2 + 2 * ∑ j, n0 (oR (b i)) (oR (b (i.succAbove j))) * ∑ k ∈ range 3, Yu k (tsr (lam v) u f i j k) i (i.succAbove j) b * co η b) + ∑ i ∈ prs, (WI v i.1 i.2 fun i => oR (b i)) * co η b ^ 2 - k0 v * co η b ^ 2 - 2 * (co r b * co η b)) (∑ i, s i + ∑ i ∈ prs, ∑' (b : Ix 5), (WI v i.1 i.2 fun i => oR (b i)) * co η b ^ 2 - k0 v * ip η η - 2 * ip r η)
  have S := HScg (g := fun I => kI v I * co η I ^ 2 - 2 * (if I ∈ PB 5 then co r I else 0) * co η I) S (fun I => by
    --> I : Ix 5
    --> ⊢ ∑ i, (dc (oR (I i)) * co η I ^ 2 + 2 * ∑ j, n0 (oR (I i)) (oR (I (i.succAbove j))) * ∑ k ∈ range 3, Yu k (tsr (lam v) u f i j k) i (i.succAbove j) I * co η I) + ∑ i ∈ prs, (WI v i.1 i.2 fun i => oR (I i)) * co η I ^ 2 - k0 v * co η I ^ 2 - 2 * (co r I * co η I) = kI v I * co η I ^ 2 - (2 * if I ∈ PB 5 then co r I else 0) * co η I
    simp only [sum_add_distrib, ← mul_sum, ← sum_mul, ← mul_assoc (n0 _ _), rr_e a b]
    --> ⊢ (∑ i, dc (oR (I i))) * co η I ^ 2 + 2 * ((if I ∈ PB 5 then 0 else rr (lam v) u f I) * co η I) + (∑ i ∈ prs, WI v i.1 i.2 fun i => oR (I i)) * co η I ^ 2 - k0 v * co η I ^ 2 - 2 * (co r I * co η I) = …
    have : kI v I = ∑ i, dc (oR (I i)) + ∑ p ∈ prs, WI v p.1 p.2 (fun k => oR (I k)) - k0 v := by
      simp [kI, kap, prs_e, Fin.sum_univ_five, WI, Fin.succAbove]; ring
    rw [this]; split_ifs with m
    --> m : I ∈ PB 5
    --> ⊢ (∑ i, dc (oR (I i))) * co η I ^ 2 + 2 * (0 * co η I) + … - k0 v * co η I ^ 2 - 2 * (co r I * co η I) = ((∑ i, dc (oR (I i)) + ∑ i ∈ prs, WI v i.1 i.2 fun i => oR (I i)) - k0 v) * co η I ^ 2 - 2 * co r I * co η I
    · ring
    --> m : I ∉ PB 5
    --> ⊢ (∑ i, dc (oR (I i))) * co η I ^ 2 + 2 * (rr (lam v) u f I * co η I) + … - k0 v * co η I ^ 2 - 2 * (co r I * co η I) = ((∑ i, dc (oR (I i)) + ∑ i ∈ prs, WI v i.1 i.2 fun i => oR (I i)) - k0 v) * co η I ^ 2 - 2 * 0 * co η I
    · rw [e I m]; ring) rfl
  --> S : HasSum (fun I => kI v I * co η I ^ 2 - (2 * if I ∈ PB 5 then co r I else 0) * co η I) …
  have D := sum_le_hasSum (PB 5) (fun I m => by
    --> I : Ix 5;  m : I ∉ PB 5  ⊢ 0 ≤ kI v I * co η I ^ 2 - (2 * if I ∈ PB 5 then co r I else 0) * co η I
    rw [if_neg m]
    --> ⊢ 0 ≤ kI v I * co η I ^ 2 - 2 * 0 * co η I
    rcases kap_p hv (I 0) (I 1) (I 2) (I 3) (I 4) with k | k | k | k | k | k
    --> k : I 0 = I 1
    iterate 4 simp [an.co.z _ _ k]
    --> k : low (oR (I 0)) (oR (I 1)) (oR (I 2)) (oR (I 3)) (oR (I 4)) = 1
    · have := low_e k; /-> this : I 0 < 11 ∧ I 1 < 11 ∧ I 2 < 11 ∧ I 3 < 11 ∧ I 4 < 11 -/ exact absurd (mPB.2 fun i => by fin_cases i <;> simp <;> omega) m
    --> k : 0 < kap v (oR (I 0)) (oR (I 1)) (oR (I 2)) (oR (I 3)) (oR (I 4))
    · simp [kI]; positivity) S
  --> D : ∑ i ∈ PB 5, (kI v i * co η i ^ 2 - (2 * if i ∈ PB 5 then co r i else 0) * co η i) ≤ ∑ i, s i + ∑ i ∈ prs, ∑' (b : Ix 5), (WI v i.1 i.2 fun i => oR (b i)) * co η b ^ 2 - k0 v * ip η η - 2 * ip r η
  rw [sum_congr rfl fun I m => by rw [if_pos m], k0] at D
  --> D : ∑ I ∈ PB 5, (kI v I * co η I ^ 2 - 2 * co r I * co η I) ≤ … - (5 * c0 + Ehi v + lam v * av v) * ip η η - 2 * ip r η
  rw [sum_add_distrib] at A; unfold tail Ap; /-> A : ∑ i, s i ≤ ∑ x, N x + ∑ x, ∑ j, cost (tsr (lam v) u f x j) x j  ⊢ … - ∑ i, ∑ j, cost (tsr (lam v) u f i j) i j ≤ ip (Hop η) η + lam v * ip (fun x => Vp 1 x * η x) η - (Ehi v + lam v * av v) * ip η η -/ linarith
end
section
section
variable {α : Type} [MeasureSpace α] {F G : ℕ → α → ℝ} {f g : α → ℝ}
structure Cv (F : ℕ → α → ℝ) (f : α → ℝ) : Prop where
  m : ∀ n, AEStronglyMeasurable (F n)
  b : ∃ b, L2 b ∧ ∀ᵐ x, (∀ n, |F n x| ≤ b x) ∧ Tendsto (F · x) atTop (𝓝 (f x))
theorem Cv.c (h : L2 f) : Cv (fun _ => f) f := ⟨fun _ => h.1, _, h.norm, .of_forall fun _ => ⟨fun _ => le_rfl, tendsto_const_nhds⟩⟩
theorem Cv.l (h : Cv F f) : L2 f := by
  obtain ⟨m, b, l, k⟩ := h
  --> m : ∀ (n : ℕ), AEStronglyMeasurable (F n) volume;  b : α → ℝ;  l : L2 b
  --> k : ∀ᵐ (x : α), (∀ (n : ℕ), |F n x| ≤ b x) ∧ Tendsto (fun x_1 => F x_1 x) atTop (𝓝 (f x))
  exact MemLp.mono' l (aestronglyMeasurable_of_tendsto_ae _ m (k.mono fun _ h => h.2)) (k.mono fun _ h => le_of_tendsto' h.2.abs h.1)
theorem Cv.add (h : Cv F f) (k : Cv G g) : Cv (fun n x => F n x + G n x) fun x => f x + g x := by
  obtain ⟨m, b, l, h⟩ := h; obtain ⟨m', b', l', k⟩ := k
  --> m : ∀ (n : ℕ), AEStronglyMeasurable (F n) volume;  b : α → ℝ;  l : L2 b
  --> h : ∀ᵐ (x : α), (∀ (n : ℕ), |F n x| ≤ b x) ∧ Tendsto (fun x_1 => F x_1 x) atTop (𝓝 (f x))
  --> m' : ∀ (n : ℕ), AEStronglyMeasurable (G n) volume;  b' : α → ℝ;  l' : L2 b'
  --> k : ∀ᵐ (x : α), (∀ (n : ℕ), |G n x| ≤ b' x) ∧ Tendsto (fun x_1 => G x_1 x) atTop (𝓝 (g x))
  refine ⟨fun n => (m n).add (m' n), _, l.ad l', ?_⟩
  --> ⊢ ∀ᵐ (x : α), (∀ (n : ℕ), |F n x + G n x| ≤ b x + b' x) ∧ Tendsto (fun x_1 => F x_1 x + G x_1 x) atTop (𝓝 (f x + g x))
  filter_upwards [h, k] with x h k using ⟨fun n => (abs_add_le _ _).trans (add_le_add (h.1 n) (k.1 n)), h.2.add k.2⟩
theorem Cv.bd (h : Cv F f) (k : Bd g) : Cv (fun n x => g x * F n x) fun x => g x * f x := by
  obtain ⟨m, b, l, h⟩ := h; obtain ⟨m', C, k⟩ := k
  --> m : ∀ (n : ℕ), AEStronglyMeasurable (F n) volume;  b : α → ℝ;  l : L2 b
  --> h : ∀ᵐ (x : α), (∀ (n : ℕ), |F n x| ≤ b x) ∧ Tendsto (fun x_1 => F x_1 x) atTop (𝓝 (f x))
  --> m' : Measurable g;  C : ℝ;  k : ∀ (x : α), |g x| ≤ C
  exact ⟨fun n => m'.aestronglyMeasurable.mul (m n), _, l.cm C, h.mono fun x h => ⟨fun n => by
    --> x : α;  h : (∀ (n : ℕ), |F n x| ≤ b x) ∧ Tendsto (fun x_1 => F x_1 x) atTop (𝓝 (f x));  n : ℕ
    --> ⊢ |g x * F n x| ≤ C * b x
    rw [abs_mul]; exact mul_le_mul (k x) (h.1 n) (abs_nonneg _) ((abs_nonneg _).trans (k x)), h.2.const_mul _⟩⟩
theorem Cv.cg (h : Cv F f) (a : ∀ n x, F n x = G n x) (b : ∀ x, f x = g x) : Cv G g := funext₂ a ▸ funext b ▸ h
theorem Cv.sum {ι} (s : Finset ι) {F : ι → ℕ → α → ℝ} {f : ι → α → ℝ} (h : ∀ i ∈ s, Cv (F i) (f i)) : Cv (fun n x => ∑ i ∈ s, F i n x) fun x => ∑ i ∈ s, f i x := by
  induction s using Finset.cons_induction with
  --> h : ∀ i ∈ ∅, Cv (F i) (f i)  ⊢ Cv (fun n x => ∑ i ∈ ∅, F i n x) fun x => ∑ i ∈ ∅, f i x
  | empty => exact .c MemLp.zero'
  --> i : ι;  h✝ : i ∉ s
  --> ih : (∀ i ∈ s, Cv (F i) (f i)) → Cv (fun n x => ∑ i ∈ s, F i n x) fun x => ∑ i ∈ s, f i x
  --> h : ∀ i_1 ∈ cons i s h✝, Cv (F i_1) (f i_1)
  --> ⊢ Cv (fun n x => ∑ i ∈ cons i s h✝, F i n x) fun x => ∑ i ∈ cons i s h✝, f i x
  | cons i s _ ih => simp only [sum_cons, forall_mem_cons] at h ⊢; /-> h : Cv (F i) (f i) ∧ ∀ x ∈ s, Cv (F x) (f x)  ⊢ Cv (fun n x => F i n x + ∑ i ∈ s, F i n x) fun x => f i x + ∑ i ∈ s, f i x -/ exact h.1.add (ih h.2)
theorem Cv.ip (h : Cv F f) (k : Cv G g) : Tendsto (fun n => ip (F n) (G n)) atTop (𝓝 (ip f g)) := by
  obtain ⟨m, b, l, h⟩ := h; obtain ⟨m', b', l', k⟩ := k
  --> m : ∀ (n : ℕ), AEStronglyMeasurable (F n) volume;  b : α → ℝ;  l : L2 b
  --> h : ∀ᵐ (x : α), (∀ (n : ℕ), |F n x| ≤ b x) ∧ Tendsto (fun x_1 => F x_1 x) atTop (𝓝 (f x))
  --> m' : ∀ (n : ℕ), AEStronglyMeasurable (G n) volume;  b' : α → ℝ;  l' : L2 b'
  --> k : ∀ᵐ (x : α), (∀ (n : ℕ), |G n x| ≤ b' x) ∧ Tendsto (fun x_1 => G x_1 x) atTop (𝓝 (g x))
  refine tendsto_integral_of_dominated_convergence _ (fun n => (m n).mul (m' n)) (l.h l').1 (fun n => ?_) ?_ <;> filter_upwards [h, k] with x h k
  --> n : ℕ;  x : α;  h : (∀ (n : ℕ), |F n x| ≤ b x) ∧ Tendsto (fun x_1 => F x_1 x) atTop (𝓝 (f x))
  --> k : (∀ (n : ℕ), |G n x| ≤ b' x) ∧ Tendsto (fun x_1 => G x_1 x) atTop (𝓝 (g x))
  --> ⊢ ‖F n x * G n x‖ ≤ b x * b' x
  · exact norm_mul_le_of_le (h.1 n) (k.1 n)
  --> x : α;  h : (∀ (n : ℕ), |F n x| ≤ b x) ∧ Tendsto (fun x_1 => F x_1 x) atTop (𝓝 (f x))
  --> k : (∀ (n : ℕ), |G n x| ≤ b' x) ∧ Tendsto (fun x_1 => G x_1 x) atTop (𝓝 (g x))
  --> ⊢ Tendsto (fun n => F n x * G n x) atTop (𝓝 (f x * g x))
  · exact h.2.mul k.2
end
theorem Cv.pi {F : Fin 5 → ℕ → Space → ℝ} {f : Fin 5 → Space → ℝ} (h : ∀ i, Cv (F i) (f i)) : Cv (fun n (x : Cf 5) => ∏ i, F i n (x i)) fun x => ∏ i, f i (x i) := by
  choose b l k using fun i => (h i).b
  --> b : Fin 5 → Space → ℝ;  l : ∀ (i : Fin 5), L2 (b i)
  --> k : ∀ (i : Fin 5), ∀ᵐ (x : Space), (∀ (n : ℕ), |F i n x| ≤ b i x) ∧ Tendsto (fun x_1 => F i x_1 x) atTop (𝓝 (f i x))
  have q := Measure.quasiMeasurePreserving_eval fun _ : Fin 5 => (volume : Measure Space)
  --> q : ∀ (i : Fin 5), Measure.QuasiMeasurePreserving (Function.eval i) (Measure.pi fun x => volume) volume
  refine ⟨fun n => Finset.aestronglyMeasurable_fun_prod _ fun i _ => ((h i).m n).comp_quasiMeasurePreserving (q i), _, L2.pi l, ?_⟩
  --> ⊢ ∀ᵐ (x : Cf 5), (∀ (n : ℕ), |∏ i, F i n (x i)| ≤ ∏ i, b i (x i)) ∧ Tendsto (fun x_1 => ∏ i, F i x_1 (x i)) atTop (𝓝 (∏ i, f i (x i)))
  filter_upwards [ae_all_iff.2 fun i => (q i).ae (k i)] with x h
  --> x : Cf 5
  --> h : ∀ (i : Fin 5), (∀ (n : ℕ), |F i n (Function.eval i x)| ≤ b i (Function.eval i x)) ∧ Tendsto (fun x_1 => F i x_1 (Function.eval i x)) atTop (𝓝 (f i (Function.eval i x)))
  exact ⟨fun n => by rw [abs_prod]; exact prod_le_prod (fun _ _ => abs_nonneg _) fun i _ => (h i).1 n, tendsto_finset_prod _ fun i _ => (h i).2⟩
def Bo {α : Type} (f : α → ℝ) := ∃ C, ∀ x, |f x| ≤ C
section
variable {α β : Type} {f g : α → ℝ}
theorem Bo.c (c : ℝ) : Bo fun _ : α => c := ⟨_, fun _ => le_rfl⟩
theorem Bo.add (a : Bo f) (b : Bo g) : Bo fun x => f x + g x := let ⟨_, a⟩ := a; let ⟨_, b⟩ := b; ⟨_, fun x => (abs_add_le _ _).trans (add_le_add (a x) (b x))⟩
theorem Bo.mul (a : Bo f) (b : Bo g) : Bo fun x => f x * g x := let ⟨_, a⟩ := a; let ⟨_, b⟩ := b; ⟨_, fun x => norm_mul_le_of_le (a₁ := f x) (a x) (b x)⟩
theorem Bo.comp (a : Bo f) (h : β → α) : Bo fun x => f (h x) := a.imp fun _ k _ => k _
theorem Bo.cg (a : Bo f) (h : ∀ x, f x = g x) : Bo g := funext h ▸ a
theorem Bo.k [TopologicalSpace α] [CompactSpace α] (f : α → ℝ) (c : Continuous f := by fun_prop) : Bo f := (HasCompactSupport.of_compactSpace f).exists_bound_of_continuous c
end
theorem dopen {f : ℝ → ℝ} {s : Set ℝ} {c} (o : IsOpen s) (h : ∀ x ∈ s, f x = c) : ∀ x ∈ s, deriv f x = 0 := fun x m =>
  (EventuallyEq.deriv_eq (f := fun _ => c) (eventually_of_mem (o.mem_nhds m) h)).trans (deriv_const _ _)
theorem cutoff (p : Polynomial ℝ) (h0 : p.eval 2 = 0) (h1 : p.derivative.eval 2 = 0) : ∃ F G H : ℕ → ℝ → ℝ, (∀ n, Sm (F n)) ∧ (∀ n w, HasDerivAt (F n) (G n w) w) ∧ (∀ n w, HasDerivAt (G n) (H n w) w) ∧
    (∀ n w, 2 < w → F n w = 0 ∧ G n w = 0 ∧ H n w = 0) ∧ (∀ (n : ℕ) (w : ℝ), 1 < (n + 1) * (2 - w) → F n w = p.eval w ∧ G n w = p.derivative.eval w ∧ H n w = p.derivative.derivative.eval w) ∧
    (Bo fun z : ℕ × Set.Icc (0:ℝ) 3 => F z.1 z.2) ∧ (Bo fun z : ℕ × Set.Icc (0:ℝ) 3 => G z.1 z.2) ∧ Bo fun z : ℕ × Set.Icc (0:ℝ) 3 => H z.1 z.2 := by
  obtain ⟨S, s0, a0, b0, c0⟩ : ∃ S : ℝ → ℝ, Sm S ∧ (∀ x ∈ Set.Iio 0, S x = 0) ∧ (∀ x ∈ Set.Ioi 1, S x = 1) ∧ Bo S :=
    ⟨_, Real.smoothTransition.contDiff, fun _ h => Real.smoothTransition.zero_of_nonpos (le_of_lt h), fun _ h => Real.smoothTransition.one_of_one_le (le_of_lt h), 1, fun x => by
      --> x : ℝ  ⊢ |x.smoothTransition| ≤ 1
      rw [abs_of_nonneg (Real.smoothTransition.nonneg x)]; /-> ⊢ x.smoothTransition ≤ 1 -/ exact Real.smoothTransition.le_one x⟩
  have s1 : Sm (deriv S) := s0.D 1
  have s2 : Sm (deriv (deriv S)) := s1.D 1
  have a1 := dopen isOpen_Iio a0; have a2 := dopen isOpen_Iio a1; have b1 := dopen isOpen_Ioi b0; have b2 := dopen isOpen_Ioi b1
  --> a1 : ∀ x ∈ Set.Iio 0, deriv S x = 0;  a2 : ∀ x ∈ Set.Iio 0, deriv (deriv S) x = 0
  --> b1 : ∀ x ∈ Set.Ioi 1, deriv S x = 0;  b2 : ∀ x ∈ Set.Ioi 1, deriv (deriv S) x = 0
  let t := fun (n : ℕ) (w : ℝ) => (n + 1) * (2 - w)
  have d {S : ℝ → ℝ} (s : Sm S) (n w) : HasDerivAt (fun w => S (t n w)) (deriv S (t n w) * ((n + 1) * -1)) w := (s.df _).hasDerivAt.comp w (((hasDerivAt_id' w).const_sub 2).const_mul _)
  refine ⟨_, _, _, fun n => ContDiff.mul (by simpa using p.contDiff_aeval (𝕜 := ℝ) _) (s0.comp (f := t n) (by fun_prop)), fun n w => (p.hasDerivAt w).fun_mul (d s0 n w),
    fun n w => ((p.derivative.hasDerivAt w).fun_mul (d s0 n w)).fun_add ((p.hasDerivAt w).fun_mul ((d s1 n w).mul_const _)), fun n w h => ?_, fun n w (h : 1 < t n w) => ?_, ?_⟩
  --> n : ℕ;  w : ℝ;  h : 2 < w
  --> ⊢ Polynomial.eval w p * (S ∘ t n) w = 0 ∧ … * (S ∘ t n) w + Polynomial.eval w p * (deriv S (t n w) * ((↑n + 1) * -1)) = 0 ∧ … * S (t n w) + Polynomial.eval w (Polynomial.derivative p) * (deriv S (t n w) * ((↑n + 1) * -1)) + (Polynomial.eval w (Polynomial.derivative p) * (deriv S (t n w) * ((↑n + 1) * -1)) + Polynomial.eval w p * (deriv (deriv S) (t n w) * ((↑n + 1) * -1) * ((↑n + 1) * -1))) = 0
  · have h : t n w < 0 := mul_neg_of_pos_of_neg (by positivity) (by linarith)
    simp [a0 _ h, a1 _ h, a2 _ h]
  --> n : ℕ;  w : ℝ;  h : 1 < t n w  ⊢ (long)
  · simp [b0 _ h, b1 _ h, b2 _ h]
  have B {S : ℝ → ℝ} (s : Sm S) (a : ∀ x ∈ Set.Iio 0, S x = 0) (b : ∀ x ∈ Set.Ioi 1, S x = 0) (k : ℕ) : Bo fun z : ℕ × Set.Icc (0:ℝ) 3 => t z.1 z.2 ^ k * S (t z.1 z.2) :=
    Bo.comp (f := fun x => x ^ k * S x) ((HasCompactSupport.intro (f := fun x => x ^ k * S x) (isCompact_Icc (a := 0) (b := 1)) fun x h => by
      --> s0 : Sm S✝;  a0 : ∀ x ∈ Set.Iio 0, S✝ x = 0;  b0 : ∀ x ∈ Set.Ioi 1, S✝ x = 1;  c0 : Bo S✝
      --> s1 : Sm (deriv S✝);  s2 : Sm (deriv (deriv S✝));  a1 : ∀ x ∈ Set.Iio 0, deriv S✝ x = 0
      --> a2 : ∀ x ∈ Set.Iio 0, deriv (deriv S✝) x = 0;  b1 : ∀ x ∈ Set.Ioi 1, deriv S✝ x = 0
      --> b2 : ∀ x ∈ Set.Ioi 1, deriv (deriv S✝) x = 0;  s : Sm S;  a : ∀ x ∈ Set.Iio 0, S x = 0
      --> b : ∀ x ∈ Set.Ioi 1, S x = 0;  k : ℕ;  x : ℝ;  h : x ∉ Set.Icc 0 1  ⊢ x ^ k * S x = 0
      rcases lt_or_ge x 0 with l | l; simp [a x l]; simp [b x (by simpa [l] using h)]).exists_bound_of_continuous ((continuous_pow k).mul s.continuous)) _
  have Q (q : Polynomial ℝ) : Bo fun z : ℕ × Set.Icc (0:ℝ) 3 => q.eval z.2.1 := (Bo.k fun w : Set.Icc (0:ℝ) 3 => q.eval w.1).comp Prod.snd
  have B0 := c0.comp fun z : ℕ × Set.Icc (0:ℝ) 3 => t z.1 z.2
  --> B0 : Bo fun x => S (t x.1 ↑x.2)  ⊢ (long)
  obtain ⟨q, hq⟩ := Polynomial.dvd_iff_isRoot.2 h0
  --> q : Polynomial ℝ;  hq : p = (Polynomial.X - Polynomial.C 2) * q  ⊢ (long)
  obtain ⟨r, hr⟩ := Polynomial.dvd_iff_isRoot.2 (show q.eval 2 = 0 by simpa [hq] using h1)
  --> r : Polynomial ℝ;  hr : q = (Polynomial.X - Polynomial.C 2) * r  ⊢ (long)
  obtain ⟨s, hs⟩ := Polynomial.dvd_iff_isRoot.2 h1
  --> s : Polynomial ℝ;  hs : Polynomial.derivative p = (Polynomial.X - Polynomial.C 2) * s  ⊢ (long)
  exact ⟨(Q p).mul B0, (((Q p.derivative).mul B0).add ((Q q).mul (B s1 a1 b1 1))).cg fun z => by simp [hq, t]; /-> z : ℕ × ↑(Set.Icc 0 3)  ⊢ Polynomial.eval (↑z.2) q * ((↑z.1 + 1) * (2 - ↑z.2) * deriv S ((↑z.1 + 1) * (2 - ↑z.2))) = (↑z.2 - 2) * Polynomial.eval (↑z.2) q * (deriv S ((↑z.1 + 1) * (2 - ↑z.2)) * (-1 + -↑z.1)) -/ ring,
    ((((Q p.derivative.derivative).mul B0).add ((Q (2 * s)).mul (B s1 a1 b1 1))).add ((Q r).mul (B s2 a2 b2 2))).cg fun z => by rw [hs]; simp [hq, hr, t]; /-> z : ℕ × ↑(Set.Icc 0 3)  ⊢ (long) -/ ring⟩
def h1 (a : Space → ℝ) (x : Space) := -(1 / 2) * ∑ k, D (e3 k) (D (e3 k) a) x - 19 * (1 / ‖x‖ * a x)
theorem lapl {p : MP} {l} (h : p.IsHomogeneous l) (z : Lap p = 0) {F G H : ℝ → ℝ} (a : ∀ x : Space, HasDerivAt F (G (‖x‖ ^ 2)) (‖x‖ ^ 2)) (b : ∀ x : Space, HasDerivAt G (H (‖x‖ ^ 2)) (‖x‖ ^ 2)) (x) :
    ∑ k, D (e3 k) (D (e3 k) fun x => F (‖x‖ ^ 2) * ev p x) x = (4 * ‖x‖ ^ 2 * H (‖x‖ ^ 2) + (6 + 4 * l) * G (‖x‖ ^ 2)) * ev p x := by
  have da : Differentiable ℝ fun x : Space => F (‖x‖ ^ 2) := fun x => (a x).differentiableAt.comp x (nq_sm.df x)
  have db : Differentiable ℝ fun x : Space => G (‖x‖ ^ 2) := fun x => (b x).differentiableAt.comp x (nq_sm.df x)
  have E (k) : (D (e3 k) fun x => F (‖x‖ ^ 2) * ev p x) = fun x => G (‖x‖ ^ 2) * ev (.C 2 * XX k * p) x + F (‖x‖ ^ 2) * ev (MvPolynomial.pderiv k p) x := by
    rw [D_mul da (ev_d _), D_comp a nq_sm.df, D_nq, D_ev]; /-> ⊢ (fun x => (fun x => G (‖x‖ ^ 2) * (fun x => 2 * x.ofLp k) x) x * ev p x + …) = fun x => G (‖x‖ ^ 2) * ev (MvPolynomial.C 2 * XX k * p) x + F (‖x‖ ^ 2) * ev ((MvPolynomial.pderiv k) p) x -/ simp [mul_assoc]
  simp only [E, D_add (db.fun_mul (ev_d _)) (da.fun_mul (ev_d _)), D_mul da (ev_d _), D_mul db (ev_d _), D_comp a nq_sm.df, D_comp b nq_sm.df, D_nq, D_ev]
  --> ⊢ ∑ x_1, (H (‖x‖ ^ 2) * (2 * x.ofLp x_1) * ev (MvPolynomial.C 2 * XX x_1 * p) x + G (‖x‖ ^ 2) * ev ((MvPolynomial.pderiv x_1) (MvPolynomial.C 2 * XX x_1 * p)) x + (G (‖x‖ ^ 2) * (2 * x.ofLp x_1) * ev ((MvPolynomial.pderiv x_1) p) x + F (‖x‖ ^ 2) * ev ((MvPolynomial.pderiv x_1) ((MvPolynomial.pderiv x_1) p)) x)) = …
  have z := congrArg (ev · x) z
  --> z : ev (Lap p) x = ev 0 x
  simp [Lap, Fin.sum_univ_three] at z ⊢
  --> z : ev ((MvPolynomial.pderiv 0) ((MvPolynomial.pderiv 0) p)) x + ev ((MvPolynomial.pderiv 1) ((MvPolynomial.pderiv 1) p)) x + ev ((MvPolynomial.pderiv 2) ((MvPolynomial.pderiv 2) p)) x = 0
  --> ⊢ (long)
  linear_combination F (‖x‖ ^ 2) * z + 4 * G (‖x‖ ^ 2) * euler h x - 4 * H (‖x‖ ^ 2) * ev p x * nsq x
theorem Hop_add {f g} (a : TF f) (b : TF g) : Hop (fun x => f x + g x) = fun x => Hop f x + Hop g x := by
  ext x; simp only [Hop, D_add a.s.df b.s.df, D_add (a.D _).s.df (b.D _).s.df, Fin.sum_univ_five, Fin.sum_univ_three]; ring
theorem Hop_cm {f} (a : TF f) (c : ℝ) : Hop (fun x => c * f x) = fun x => c * Hop f x := by
  ext x; simp only [Hop, D_cm a.s.df, D_cm (a.D _).s.df, Fin.sum_univ_five, Fin.sum_univ_three]; ring
theorem TF.z : TF fun _ => 0 := ⟨contDiff_const, .zero⟩
theorem Hop_z : Hop (fun _ => 0) = fun _ => 0 := by simpa using Hop_cm .z 0
theorem Hop_ls {ι} (s : Finset ι) (c : ι → ℝ) {f : ι → Fn} (h : ∀ i ∈ s, TF (f i)) : TF (fun x => ∑ i ∈ s, c i * f i x) ∧ Hop (fun x => ∑ i ∈ s, c i * f i x) = fun x => ∑ i ∈ s, c i * Hop (f i) x := by
  induction s using Finset.cons_induction with
  --> h : ∀ i ∈ ∅, TF (f i)
  --> ⊢ (TF fun x => ∑ i ∈ ∅, c i * f i x) ∧ (Hop fun x => ∑ i ∈ ∅, c i * f i x) = fun x => ∑ i ∈ ∅, c i * Hop (f i) x
  | empty => exact ⟨.z, Hop_z⟩
  | cons i s _ ih =>
    --> i : ι;  h✝ : i ∉ s
    --> ih : (∀ i ∈ s, TF (f i)) → (TF fun x => ∑ i ∈ s, c i * f i x) ∧ (Hop fun x => ∑ i ∈ s, c i * f i x) = fun x => ∑ i ∈ s, c i * Hop (f i) x
    --> h : ∀ i_1 ∈ cons i s h✝, TF (f i_1)
    --> ⊢ (TF fun x => ∑ i ∈ cons i s h✝, c i * f i x) ∧ (Hop fun x => ∑ i ∈ cons i s h✝, c i * f i x) = fun x => ∑ i ∈ cons i s h✝, c i * Hop (f i) x
    simp only [sum_cons, forall_mem_cons] at h ⊢; obtain ⟨a, b⟩ := ih h.2
    --> h : TF (f i) ∧ ∀ x ∈ s, TF (f x);  a : TF fun x => ∑ i ∈ s, c i * f i x
    --> b : (Hop fun x => ∑ i ∈ s, c i * f i x) = fun x => ∑ i ∈ s, c i * Hop (f i) x
    --> ⊢ (TF fun x => c i * f i x + ∑ i ∈ s, c i * f i x) ∧ (Hop fun x => c i * f i x + ∑ i ∈ s, c i * f i x) = fun x => c i * Hop (f i) x + ∑ i ∈ s, c i * Hop (f i) x
    exact ⟨(h.1.cm _).add a, by rw [Hop_add (h.1.cm _) a, b, Hop_cm h.1]⟩
theorem An.add {f g : Fn} (a : An f) (b : An g) : An fun x => f x + g x := fun i j h k x => by simp only [a i j h k, b i j h k]; /-> ⊢ -f x + -g x = -(f x + g x) -/ ring
theorem An.cm {f : Fn} (a : An f) (c : ℝ) : An fun x => c * f x := fun i j h k x => by simp only [a i j h k]; /-> ⊢ c * -f x = -(c * f x) -/ ring
def Dom : Submodule ℝ (Fn × Fn) where
  carrier := {z | ∃ F : ℕ → Fn, (∀ n, TF (F n)) ∧ (∀ n, An (F n)) ∧ Cv F z.1 ∧ Cv (fun n => Hop (F n)) z.2}
  zero_mem' := ⟨fun _ _ => 0, fun _ => .z, fun _ => by simp [An], .c TF.z.l, by simp only [Hop_z]; /-> ⊢ Cv (fun n x => 0) 0.2 -/ exact .c TF.z.l⟩
  add_mem' := fun ⟨F, a, b, c, d⟩ ⟨G, e, f, g, h⟩ => ⟨_, fun n => (a n).add (e n), fun n => (b n).add (f n), c.add g, by simp only [Hop_add (a _) (e _)]; /-> ⊢ Cv (fun n x => Hop (F n) x + Hop (G n) x) (a✝ + b✝).2 -/ exact d.add h⟩
  smul_mem' := fun t _ ⟨F, a, b, c, d⟩ => ⟨_, fun n => (a n).cm t, fun n => (b n).cm t, c.bd (.c t), by simp only [Hop_cm (a _)]; /-> ⊢ Cv (fun n x => t * Hop (F n) x) (t • x✝¹).2 -/ exact d.bd (.c t)⟩
theorem Hop_pi {a : Fin 5 → Space → ℝ} (s : ∀ i, Sm (a i)) (x) : Hop (fun x => ∏ i, a i (x i)) x = ∑ i, h1 (a i) (x i) * ∏ j, a (i.succAbove j) (x (i.succAbove j)) + Vp 0 x * ∏ i, a i (x i) := by
  rw [Hop]; congr 1; refine sum_congr rfl fun i _ => ?_
  --> i : Fin 5;  x✝ : i ∈ univ
  --> ⊢ -(1 / 2) * ∑ k, D (vv i k) (D (vv i k) fun x => ∏ i, a i (x i)) x - 19 * (1 / ‖x i‖ * ∏ i, a i (x i)) = …
  have K {f} (h : Sm f) (k) : D (vv i k) (fun x => f (x i) * ∏ j, a (i.succAbove j) (x (i.succAbove j))) = fun x => D (e3 k) f (x i) * ∏ j, a (i.succAbove j) (x (i.succAbove j)) := by
    ext x; refine D_eq (Sm.df ((h.comp (contDiff_apply _ _ i)).mul (contDiff_prod fun j _ => (s _).comp (contDiff_apply _ _ _)))) ?_
    --> ⊢ HasDerivAt (fun t => (f ∘ fun f => f i) (x + t • vv i k) * ∏ i_1, (a (i.succAbove i_1) ∘ fun f => f (i.succAbove i_1)) (x + t • vv i k)) (D (e3 k) f (x i) * …) 0
    simpa [vv] using (D_line h.df (e3 k) (x i)).mul_const _
  simp only [Fin.prod_univ_succAbove _ i, K (s i), K ((s i).D _), h1, ← sum_mul]; /-> ⊢ -(1 / 2) * ((∑ i_1, D (e3 i_1) (D (e3 i_1) (a i)) (x i)) * …) - 19 * (1 / ‖x i‖ * (a i (x i) * ∏ j, a (i.succAbove j) (x (i.succAbove j)))) = (-(1 / 2) * ∑ i_1, D (e3 i_1) (D (e3 i_1) (a i)) (x i) - 19 * (1 / ‖x i‖ * a i (x i))) * ∏ j, a (i.succAbove j) (x (i.succAbove j)) -/ ring
variable [Fact Facts]
theorem Y_sm {a} (h : a < 121) (r : ℝ) (x) : Y a (r • x) = r ^ lof a * Y a x := by
  simp only [Y_e, mul_sum]; /-> ⊢ ∑ x_1 ∈ range (nt a), yn a * yc a x_1 * ((r • x).ofLp 0 ^ ex a x_1 0 * (r • x).ofLp 1 ^ ex a x_1 1 * (r • x).ofLp 2 ^ ex a x_1 2) = ∑ i ∈ range (nt a), r ^ lof a * (yn a * yc a i * (x.ofLp 0 ^ ex a i 0 * x.ofLp 1 ^ ex a i 1 * x.ofLp 2 ^ ex a i 2)) -/ exact rc fun t k => by rw [← (F_ex a h t k).1]; simp; /-> t : ℕ;  k : t < nt a  ⊢ yn a * yc a t * ((r * x.ofLp 0) ^ ex a t 0 * (r * x.ofLp 1) ^ ex a t 1 * (r * x.ofLp 2) ^ ex a t 2) = r ^ (ex a t 0 + ex a t 1 + ex a t 2) * (yn a * yc a t * (x.ofLp 0 ^ ex a t 0 * x.ofLp 1 ^ ex a t 1 * x.ofLp 2 ^ ex a t 2)) -/ ring
theorem polyP {ρ} (h : ρ < 25) : ∃ p : Polynomial ℝ, p.eval 2 = 0 ∧ p.derivative.eval 2 = 0 ∧ ∀ r, Ff ρ r = r ^ (lr ρ + 1) * p.eval r ∧
    Ff (ρ + 25) r = r ^ lr ρ * (-(1 / 2) * (r * p.derivative.derivative.eval r + (2 * lr ρ + 2) * p.derivative.eval r) - 19 * p.eval r) := by
  let p := ∑ j ∈ range (dn ρ), Polynomial.monomial j (d0 ρ j)
  have E : p.derivative = ∑ j ∈ range (dn ρ), Polynomial.monomial j ((j + 1) * d0 ρ (j + 1)) := by
    have : p = ∑ j ∈ range (dn ρ + 1), Polynomial.monomial j (d0 ρ j) := by simp [sum_range_succ, p, d0, raw]
    rw [this, sum_range_succ']; simp only [map_add, map_sum, Polynomial.derivative_monomial]; /-> ⊢ ∑ x ∈ range (dn ρ), (Polynomial.monomial (x + 1 - 1)) (d0 ρ (x + 1) * ↑(x + 1)) + (Polynomial.monomial (0 - 1)) (d0 ρ 0 * ↑0) = … -/ simp [mul_comm]
  obtain ⟨a, b⟩ := F_edge ρ h
  --> a : ∑ j ∈ range (dn ρ), raw ρ j * 2 ^ j = 0
  --> b : ∑ j ∈ range (dn ρ), ↑(j + 1) * raw ρ (j + 1) * 2 ^ j = 0
  obtain ⟨c, d⟩ := F_small.2.1 ρ h
  --> c : lr (ρ + 25) = lr ρ;  d : dn (ρ + 25) = dn ρ
  use p; rw [E]; simp only [p, map_sum, Polynomial.derivative_monomial, Polynomial.eval_finset_sum, Polynomial.eval_monomial]
  --> ⊢ ∑ x ∈ range (dn ρ), d0 ρ x * 2 ^ x = 0 ∧ ∑ x ∈ range (dn ρ), (↑x + 1) * d0 ρ (x + 1) * 2 ^ x = 0 ∧ ∀ (r : ℝ), Ff ρ r = r ^ (lr ρ + 1) * ∑ x ∈ range (dn ρ), d0 ρ x * r ^ x ∧ Ff (ρ + 25) r = r ^ lr ρ * (-(1 / 2) * (r * ∑ x ∈ range (dn ρ), (↑x + 1) * d0 ρ (x + 1) * ↑x * r ^ (x - 1) + (2 * ↑(lr ρ) + 2) * ∑ x ∈ range (dn ρ), (↑x + 1) * d0 ρ (x + 1) * r ^ x) - 19 * ∑ x ∈ range (dn ρ), d0 ρ x * r ^ x)
  refine ⟨?_, ?_, fun r => ⟨?_, ?_⟩⟩
  --> ⊢ ∑ x ∈ range (dn ρ), d0 ρ x * 2 ^ x = 0
  · simp only [d0, mul_assoc, ← mul_sum, a, mul_zero]
  --> ⊢ ∑ x ∈ range (dn ρ), (↑x + 1) * d0 ρ (x + 1) * 2 ^ x = 0
  · rw [← mul_eq_zero_of_right √(BG2 / ov ρ ρ) b]; unfold d0; push_cast; /-> ⊢ ∑ x ∈ range (dn ρ), (↑x + 1) * (√(BG2 / ov ρ ρ) * raw ρ (x + 1)) * 2 ^ x = √(BG2 / ov ρ ρ) * ∑ x ∈ range (dn ρ), (↑x + 1) * raw ρ (x + 1) * 2 ^ x -/ sr
  --> r : ℝ  ⊢ Ff ρ r = r ^ (lr ρ + 1) * ∑ x ∈ range (dn ρ), d0 ρ x * r ^ x
  · rw [Ff, pw, if_neg (by omega)]; /-> ⊢ r ^ (lr ρ + 1) * ∑ j ∈ range (dn ρ), dd ρ j * r ^ j = r ^ (lr ρ + 1) * ∑ x ∈ range (dn ρ), d0 ρ x * r ^ x -/ simp only [dd, h, if_true]
  --> r : ℝ
  --> ⊢ Ff (ρ + 25) r = r ^ lr ρ * (-(1 / 2) * (r * ∑ x ∈ range (dn ρ), (↑x + 1) * d0 ρ (x + 1) * ↑x * r ^ (x - 1) + (2 * ↑(lr ρ) + 2) * ∑ x ∈ range (dn ρ), (↑x + 1) * d0 ρ (x + 1) * r ^ x) - 19 * ∑ x ∈ range (dn ρ), d0 ρ x * r ^ x)
  · rw [Ff, pw, if_pos (by omega), c, d]; congr 1
    --> ⊢ ∑ j ∈ range (dn ρ), dd (ρ + 25) j * r ^ j = … - …
    simp only [mul_sum, ← sum_add_distrib, ← sum_sub_distrib]
    --> ⊢ … = ∑ x ∈ range (dn ρ), (-(1 / 2) * (r * ((↑x + 1) * d0 ρ (x + 1) * ↑x * r ^ (x - 1)) + (2 * ↑(lr ρ) + 2) * ((↑x + 1) * d0 ρ (x + 1) * r ^ x)) - 19 * (d0 ρ x * r ^ x))
    refine rc fun j _ => ?_
    --> j : ℕ;  x✝ : j < dn ρ
    --> ⊢ dd (ρ + 25) j * r ^ j = -(1 / 2) * (r * ((↑j + 1) * d0 ρ (j + 1) * ↑j * r ^ (j - 1)) + (2 * ↑(lr ρ) + 2) * ((↑j + 1) * d0 ρ (j + 1) * r ^ j)) - 19 * (d0 ρ j * r ^ j)
    rw [dd, if_neg (by omega), if_pos (by omega), c]; /-> ⊢ (-↑((j + 1) * (j + 2 * lr ρ + 2)) / 2 * d0 (ρ + 25 - 25) (j + 1) - 19 * d0 (ρ + 25 - 25) j) * r ^ j = … -/ cases j <;> simp <;> ring
theorem approx (p) (hp : p < 93) : ∃ a : ℕ → Space → ℝ, (∀ n, Sm (a n)) ∧ (∃ C, ∀ n x, |a n x| ≤ C * b1 2 x) ∧ Cv a (P p) ∧ Cv (fun n => h1 (a n)) (hP p) := by
  obtain ⟨q, q0, q1, qe⟩ := polyP (oRA p hp).1
  --> q : Polynomial ℝ;  q0 : Polynomial.eval 2 q = 0;  q1 : Polynomial.eval 2 (Polynomial.derivative q) = 0
  --> qe : ∀ (r : ℝ), Ff (oR p) r = r ^ (lr (oR p) + 1) * Polynomial.eval r q ∧ Ff (oR p + 25) r = r ^ lr (oR p) * (-(1 / 2) * (r * Polynomial.eval r (Polynomial.derivative (Polynomial.derivative q)) + (2 * ↑(lr (oR p)) + 2) * Polynomial.eval r (Polynomial.derivative q)) - 19 * Polynomial.eval r q)
  have ha : oA p < 121 := by have := oRA p hp; /-> this : oR p < 25 ∧ oA p < 25 -/ omega
  obtain ⟨F, G, H, s, d1, d2, z, e, bF, bG, bH⟩ := cutoff q q0 q1
  --> F G H : ℕ → ℝ → ℝ;  s : ∀ (n : ℕ), Sm (F n);  d1 : ∀ (n : ℕ) (w : ℝ), HasDerivAt (F n) (G n w) w
  --> d2 : ∀ (n : ℕ) (w : ℝ), HasDerivAt (G n) (H n w) w
  --> z : ∀ (n : ℕ) (w : ℝ), 2 < w → F n w = 0 ∧ G n w = 0 ∧ H n w = 0
  --> e : ∀ (n : ℕ) (w : ℝ), 1 < (↑n + 1) * (2 - w) → F n w = Polynomial.eval w q ∧ G n w = Polynomial.eval w (Polynomial.derivative q) ∧ H n w = Polynomial.eval w (Polynomial.derivative (Polynomial.derivative q))
  --> bF : Bo fun z => F z.1 ↑z.2;  bG : Bo fun z => G z.1 ↑z.2;  bH : Bo fun z => H z.1 ↑z.2
  let w := fun (n : ℕ) (s : ℝ) => √(s + 1 / (n + 1))
  have w0 (n) (x : Space) : ‖x‖ < w n (‖x‖ ^ 2) := Real.lt_sqrt_of_sq_lt (lt_add_of_pos_right _ (by positivity))
  have w1 (n) (x : Space) := (norm_nonneg x).trans_lt (w0 n x)
  --> w1 : ∀ (n : ℕ) (x : Space), 0 < w n (‖x‖ ^ 2)
  have wd (n) (x : Space) : HasDerivAt (w n) (1 / (2 * w n (‖x‖ ^ 2))) (‖x‖ ^ 2) := ((hasDerivAt_id' _).add_const _).sqrt (by positivity)
  let a := fun n (x : Space) => F n (w n (‖x‖ ^ 2)) / wS * ev (YP (oA p)) x
  have sa (n) : Sm (a n) := (((s n).comp ((nq_sm.add contDiff_const).sqrt fun _ => by positivity)).div_const _).mul (ev_cd _)
  let T := fun (r y f g h t : ℝ) => (-(1 / 2) * (h * (t * t) * r + g * (3 + 2 * lof (oA p) + -1 * (t * t)) * t) + -19 * f) * (y / wS)
  have he (n) (x : Space) (h : x ≠ 0) : h1 (a n) x = T ‖x‖ (Y (oA p) x) (F n (w n (‖x‖ ^ 2))) (G n (w n (‖x‖ ^ 2))) (H n (w n (‖x‖ ^ 2))) (‖x‖ / w n (‖x‖ ^ 2)) / ‖x‖ := by
    rw [h1, lapl (YP_h ha) (YP_L ha) (F := fun s => F n (w n s) / wS) (G := fun s => G n (w n s) / w n s / (2 * wS)) (H := fun s => (H n (w n s) / w n s ^ 2 - G n (w n s) / w n s ^ 3) / (4 * wS))
      (fun x => (((d1 n _).comp _ (wd n x)).div_const wS).congr_deriv (by ring))
      (fun x => ((((d2 n _).comp _ (wd n x)).fun_div (wd n x) (w1 n x).ne').div_const (2 * wS)).congr_deriv (by have := w1 n x; have := wS_p; simp only [Function.comp]; field_simp; /-> h : x✝ ≠ 0;  this✝ : 0 < w n (‖x‖ ^ 2);  this : 0 < wS  ⊢ (H n (w n (‖x‖ ^ 2)) * w n (‖x‖ ^ 2) - G n (w n (‖x‖ ^ 2))) * 4 = 2 ^ 2 * (H n (w n (‖x‖ ^ 2)) * w n (‖x‖ ^ 2) - G n (w n (‖x‖ ^ 2))) -/ ring))]
    --> ⊢ -(1 / 2) * ((4 * ‖x‖ ^ 2 * ((H n (w n (‖x‖ ^ 2)) / w n (‖x‖ ^ 2) ^ 2 - G n (w n (‖x‖ ^ 2)) / w n (‖x‖ ^ 2) ^ 3) / (4 * wS)) + (6 + 4 * ↑(lof (oA p))) * (G n (w n (‖x‖ ^ 2)) / w n (‖x‖ ^ 2) / (2 * wS))) * ev (YP (oA p)) x) - 19 * (1 / ‖x‖ * a n x) = …
    have := w1 n x; have := wS_p; have := norm_pos_iff.2 h
    --> this✝¹ : 0 < w n (‖x‖ ^ 2);  this✝ : 0 < wS;  this : 0 < ‖x‖
    simp only [a, T, Y]; field_simp; ring
  let B := Metric.closedBall (0 : Space) 2
  let W : ℕ × B → ℕ × Set.Icc (0:ℝ) 3 := fun z => (z.1, ⟨w z.1 (‖z.2.1‖ ^ 2), (w1 _ _).le, Real.sqrt_le_iff.2 ⟨by norm_num, by
    --> z : ℕ × ↑B  ⊢ ‖↑z.2‖ ^ 2 + 1 / (↑z.1 + 1) ≤ 3 ^ 2
    have : 1 / (z.1 + 1 : ℝ) ≤ 1 := div_le_one_of_le₀ (by simp) (by positivity)
    nlinarith [mem_closedBall_zero_iff.1 z.2.2, norm_nonneg z.2.1]⟩⟩)
  have bY := (Bo.k fun x : B => Y (oA p) x.1 / wS).comp (Prod.snd (α := ℕ))
  --> bY : Bo fun x => Y (oA p) ↑x.2 / wS
  have bt : Bo fun z : ℕ × B => ‖z.2.1‖ / w z.1 (‖z.2.1‖ ^ 2) := ⟨1, fun z => by rw [abs_of_nonneg (by positivity)]; /-> z : ℕ × ↑B  ⊢ (fun z => ‖↑z.2‖ / w z.1 (‖↑z.2‖ ^ 2)) z ≤ 1 -/ exact div_le_one_of_le₀ (w0 _ _).le (w1 _ _).le⟩
  obtain ⟨C, hC⟩ := (bF.comp W).mul bY
  --> C : ℝ;  hC : ∀ (x : ℕ × ↑B), |(fun x => F (W x).1 ↑(W x).2 * (Y (oA p) ↑x.2 / wS)) x| ≤ C
  obtain ⟨E, hE⟩ := (((Bo.c (-(1 / 2))).mul ((((bH.comp W).mul (bt.mul bt)).mul ((Bo.k fun x : B => ‖x.1‖).comp Prod.snd)).add
    (((bG.comp W).mul ((Bo.c (3 + 2 * lof (oA p))).add ((Bo.c (-1)).mul (bt.mul bt)))).mul bt))).add ((Bo.c (-19)).mul (bF.comp W))).mul bY
  --> E : ℝ
  --> hE : ∀ (x : ℕ × ↑B), |(fun x => (-(1 / 2) * (H (W x).1 ↑(W x).2 * (‖↑x.2‖ / w x.1 (‖↑x.2‖ ^ 2) * (‖↑x.2‖ / w x.1 (‖↑x.2‖ ^ 2))) * ‖↑x.2‖ + G (W x).1 ↑(W x).2 * (3 + 2 * ↑(lof (oA p)) + -1 * (‖↑x.2‖ / w x.1 (‖↑x.2‖ ^ 2) * (‖↑x.2‖ / w x.1 (‖↑x.2‖ ^ 2)))) * (‖↑x.2‖ / w x.1 (‖↑x.2‖ ^ 2))) + -19 * F (W x).1 ↑(W x).2) * (Y (oA p) ↑x.2 / wS)) x| ≤ E
  have Z (n) {x : Space} (h : ¬‖x‖ < 2) := z n _ ((not_lt.1 h).trans_lt (w0 n x))
  --> Z : ∀ (n : ℕ) {x : Space}, ¬‖x‖ < 2 → F n (w n (‖x‖ ^ 2)) = 0 ∧ G n (w n (‖x‖ ^ 2)) = 0 ∧ H n (w n (‖x‖ ^ 2)) = 0
  have ba (n x) : |a n x| ≤ C * b1 2 x := by
    unfold b1; split_ifs with h
    --> h : ‖x‖ < 2  ⊢ |a n x| ≤ C * 1
    · exact le_trans (le_of_eq (by simp only [a, W, Y]; congr 1; ring)) ((hC (n, ⟨x, mem_closedBall_zero_iff.2 h.le⟩)).trans (by simp))
    --> h : ¬‖x‖ < 2  ⊢ |a n x| ≤ C * 0
    · simp [a, Z n h]
  have wt (x : Space) : Tendsto (w · (‖x‖ ^ 2)) atTop (𝓝 ‖x‖) := by
    have := ((tendsto_one_div_add_atTop_nhds_zero_nat (𝕜 := ℝ)).const_add (‖x‖ ^ 2)).sqrt
    --> this : Tendsto (fun x_1 => √(‖x‖ ^ 2 + 1 / (↑x_1 + 1))) atTop (𝓝 √(‖x‖ ^ 2 + 0))
    rwa [add_zero, Real.sqrt_sq (norm_nonneg x)] at this
  have ee {x : Space} (h : ‖x‖ < 2) := ((((tendsto_natCast_atTop_atTop (R := ℝ)).atTop_add (tendsto_const_nhds (x := 1))).atTop_mul_pos (sub_pos.2 h) ((wt x).const_sub 2)).eventually_gt_atTop 1).mono fun n k => e n _ k
  --> ee : ∀ {x : Space}, ‖x‖ < 2 → ∀ᶠ (x_1 : ℕ) in atTop, F x_1 (w x_1 (‖x‖ ^ 2)) = Polynomial.eval (w x_1 (‖x‖ ^ 2)) q ∧ G x_1 (w x_1 (‖x‖ ^ 2)) = Polynomial.eval (w x_1 (‖x‖ ^ 2)) (Polynomial.derivative q) ∧ H x_1 (w x_1 (‖x‖ ^ 2)) = Polynomial.eval (w x_1 (‖x‖ ^ 2)) (Polynomial.derivative (Polynomial.derivative q))
  have Q (q : Polynomial ℝ) (x) := (q.continuous.tendsto _).comp (wt x)
  --> Q : ∀ (q : Polynomial ℝ) (x : Space), Tendsto ((fun x => Polynomial.eval x q) ∘ fun x_1 => w x_1 (‖x‖ ^ 2)) atTop (𝓝 (Polynomial.eval ‖x‖ q))
  refine ⟨a, sa, ⟨C, ba⟩, ⟨fun n => (sa n).continuous.aestronglyMeasurable, _, (b1_l 2).cm C, (ae0 0).mono fun x x0 => ⟨(ba · x), ?_⟩⟩,
    fun n => Measurable.aestronglyMeasurable ?_, _, (iv_l 2).cm E, (ae0 0).mono fun x x0 => ?_⟩
  --> x : Space;  x0 : x ≠ 0  ⊢ Tendsto (fun x_1 => a x_1 x) atTop (𝓝 (P p x))
  · have := norm_pos_iff.2 x0
    --> this : 0 < ‖x‖
    rw [P, orb, cut]; split_ifs with h
    --> h : ‖x‖ < 2  ⊢ Tendsto (fun x_1 => a x_1 x) atTop (𝓝 (Ff (oR p) ‖x‖ / ‖x‖ * Y (oA p) (dir x) / wS))
    · convert (((Q q x).div_const wS).mul_const (Y (oA p) x)).congr' (f₂ := (a · x)) ((ee h).mono fun n k => by simp [a, k, Y]) using 2
      --> ⊢ Ff (oR p) ‖x‖ / ‖x‖ * Y (oA p) (dir x) / wS = Polynomial.eval ‖x‖ q / wS * Y (oA p) x
      rw [(qe _).1, dir, Y_sm ha, (smlP hp).l, inv_pow]; field_simp; /-> ⊢ ‖x‖ ^ (lr (oR p) + 1) * Polynomial.eval ‖x‖ q * Y (oA p) x / wS = Polynomial.eval ‖x‖ q * ‖x‖ * ‖x‖ ^ lr (oR p) * Y (oA p) x / wS -/ ring
    --> h : ¬‖x‖ < 2  ⊢ Tendsto (fun x_1 => a x_1 x) atTop (𝓝 0)
    · simp [a, Z _ h]
  --> n : ℕ  ⊢ Measurable (h1 (a n))
  · have := (sa n).continuous; have (k : Fin 3) := (((sa n).D (e3 k)).D (e3 k)).continuous
    --> this✝ : Continuous (a n);  this : ∀ (k : Fin 3), Continuous (D (e3 k) (D (e3 k) (a n)))
    exact ((Finset.measurable_sum _ fun k _ => (this k).measurable).const_mul _).sub (((measurable_norm.const_div 1).mul (sa n).continuous.measurable).const_mul _)
  --> x : Space;  x0 : x ≠ 0
  --> ⊢ (∀ (n : ℕ), |h1 (a n) x| ≤ E * iv 2 x) ∧ Tendsto (fun x_1 => h1 (a x_1) x) atTop (𝓝 (hP p x))
  · have r0 := norm_pos_iff.2 x0
    --> r0 : 0 < ‖x‖
    simp only [he _ x x0, iv, hP, orb, cut]; split_ifs with h
    swap; /-> h : ¬‖x‖ < 2  ⊢ (∀ (n : ℕ), |T ‖x‖ (Y (oA p) x) (F n (w n (‖x‖ ^ 2))) (G n (w n (‖x‖ ^ 2))) (H n (w n (‖x‖ ^ 2))) (‖x‖ / w n (‖x‖ ^ 2)) / ‖x‖| ≤ E * 0) ∧ Tendsto (fun x_1 => T ‖x‖ (Y (oA p) x) (F x_1 (w x_1 (‖x‖ ^ 2))) (G x_1 (w x_1 (‖x‖ ^ 2))) (H x_1 (w x_1 (‖x‖ ^ 2))) (‖x‖ / w x_1 (‖x‖ ^ 2)) / ‖x‖) atTop (𝓝 0) -/ simp [T, Z _ h]
    --> h : ‖x‖ < 2
    --> ⊢ (∀ (n : ℕ), |T ‖x‖ (Y (oA p) x) (F n (w n (‖x‖ ^ 2))) (G n (w n (‖x‖ ^ 2))) (H n (w n (‖x‖ ^ 2))) (‖x‖ / w n (‖x‖ ^ 2)) / ‖x‖| ≤ E * (1 / ‖x‖)) ∧ Tendsto (fun x_1 => T ‖x‖ (Y (oA p) x) (F x_1 (w x_1 (‖x‖ ^ 2))) (G x_1 (w x_1 (‖x‖ ^ 2))) (H x_1 (w x_1 (‖x‖ ^ 2))) (‖x‖ / w x_1 (‖x‖ ^ 2)) / ‖x‖) atTop (𝓝 (Ff (oR p + 25) ‖x‖ / ‖x‖ * Y (oA p) (dir x) / wS))
    refine ⟨fun n => ?_, ?_⟩
    --> n : ℕ
    --> ⊢ |T ‖x‖ (Y (oA p) x) (F n (w n (‖x‖ ^ 2))) (G n (w n (‖x‖ ^ 2))) (H n (w n (‖x‖ ^ 2))) (‖x‖ / w n (‖x‖ ^ 2)) / ‖x‖| ≤ E * (1 / ‖x‖)
    · rw [abs_div, abs_norm, mul_one_div]; gcongr; /-> ⊢ |T ‖x‖ (Y (oA p) x) (F n (w n (‖x‖ ^ 2))) (G n (w n (‖x‖ ^ 2))) (H n (w n (‖x‖ ^ 2))) (‖x‖ / w n (‖x‖ ^ 2))| ≤ E -/ exact hE (n, ⟨x, mem_closedBall_zero_iff.2 h.le⟩)
    --> ⊢ Tendsto (fun x_1 => T ‖x‖ (Y (oA p) x) (F x_1 (w x_1 (‖x‖ ^ 2))) (G x_1 (w x_1 (‖x‖ ^ 2))) (H x_1 (w x_1 (‖x‖ ^ 2))) (‖x‖ / w x_1 (‖x‖ ^ 2)) / ‖x‖) atTop (𝓝 (Ff (oR p + 25) ‖x‖ / ‖x‖ * Y (oA p) (dir x) / wS))
    have c : ContinuousAt (fun w => T ‖x‖ (Y (oA p) x) (q.eval w) (q.derivative.eval w) (q.derivative.derivative.eval w) (‖x‖ / w) / ‖x‖) ‖x‖ := by
      simp only [T]; /-> ⊢ ContinuousAt (fun w => (-(1 / 2) * (Polynomial.eval w … * (‖x‖ / w * (‖x‖ / w)) * ‖x‖ + Polynomial.eval w (Polynomial.derivative q) * (3 + 2 * ↑(lof (oA p)) + -1 * (‖x‖ / w * (‖x‖ / w))) * (‖x‖ / w)) + -19 * Polynomial.eval w q) * (Y (oA p) x / wS) / ‖x‖) ‖x‖ -/ fun_prop (disch := positivity)
    refine Tendsto.congr' ((ee h).mono fun n k => by simp only [k, Function.comp]) ((c.tendsto.comp (wt x)).mono_right (le_of_eq (congrArg _ ?_)))
    --> ⊢ T ‖x‖ (Y (oA p) x) (Polynomial.eval ‖x‖ q) (Polynomial.eval ‖x‖ (Polynomial.derivative q)) (Polynomial.eval ‖x‖ (Polynomial.derivative (Polynomial.derivative q))) (‖x‖ / ‖x‖) / ‖x‖ = … / wS
    have := wS_p
    --> this : 0 < wS
    simp only [T]; rw [(qe _).2, dir, Y_sm ha, (smlP hp).l, inv_pow]; field_simp; /-> ⊢ (-(Polynomial.eval ‖x‖ … * ‖x‖ + Polynomial.eval ‖x‖ (Polynomial.derivative q) * (3 + 2 * ↑(lr (oR p)) + -1)) + -(2 * 19 * Polynomial.eval ‖x‖ q)) * Y (oA p) x = Y (oA p) x * (-(Polynomial.eval ‖x‖ (Polynomial.derivative (Polynomial.derivative q)) * ‖x‖ + 2 * Polynomial.eval ‖x‖ (Polynomial.derivative q) * (↑(lr (oR p)) + 1)) - 2 * 19 * Polynomial.eval ‖x‖ q) -/ ring
def φ (c : Ix 5 → ℝ) (x : Cf 5) := ∑ I ∈ PB 5, c I * pr eb I x
def Hφ (c : Ix 5 → ℝ) (x : Cf 5) := ∑ i, Wφ 2 c i 0 x + Vp 0 x * φ c x
theorem Vφ {k} (h : k < 2) (c x) : Vp k x * φ c x = ∑ p ∈ prs, Wφ k c p.1 p.2 x := by
  rw [Vp, φ, sum_mul_sum]; refine sum_congr rfl fun p _ => sum_congr rfl fun I m => ?_
  --> p : Fin 5 × Fin 4;  x✝ : p ∈ prs;  I : Ix 5;  m : I ∈ PB 5
  --> ⊢ WK k ‖x p.1 - x (p.1.succAbove p.2)‖ * (c I * pr eb I x) = c I * (Sc k (I p.1) (I (p.1.succAbove p.2)) (x p.1, x (p.1.succAbove p.2)) * pr eb (fun l => I (p.1.succAbove (p.2.succAbove l))) fun l => x (p.1.succAbove (p.2.succAbove l)))
  rw [pr, Fin.prod_univ_succAbove _ p.1, Fin.prod_univ_succAbove _ p.2, eP' (mPB.1 m _), eP' (mPB.1 m _), Sc_e h, pr]; /-> ⊢ … * (c I * (P (I p.1) (x p.1) * (P (I (p.1.succAbove p.2)) (x (p.1.succAbove p.2)) * ∏ i, eb (I (p.1.succAbove (p.2.succAbove i))) (x (p.1.succAbove (p.2.succAbove i)))))) = c I * ((fun z => WK k ‖z.1 - z.2‖ * (P (I p.1) z.1 * P (I (p.1.succAbove p.2)) z.2)) (x p.1, x (p.1.succAbove p.2)) * ∏ i, eb (I (p.1.succAbove (p.2.succAbove i))) (x (p.1.succAbove (p.2.succAbove i)))) -/ ring
theorem PB_sw (s : Equiv.Perm (Fin 5)) (I : Ix 5) : I ∘ s ∈ PB 5 ↔ I ∈ PB 5 := by simp only [mPB]; /-> ⊢ (∀ (i : Fin 5), (I ∘ ⇑s) i < 93) ↔ ∀ (i : Fin 5), I i < 93 -/ exact s.forall_congr_right (q := fun i => I i < 93)
theorem φ_dom {c} (an : An c) : (φ c, Hφ c) ∈ Dom := by
  choose! a s b c1 c2 using approx
  --> a : ℕ → ℕ → Space → ℝ;  s : ∀ p < 93, ∀ (n : ℕ), Sm (a p n)
  --> b : ∀ p < 93, ∃ C, ∀ (n : ℕ) (x : Space), |a p n x| ≤ C * b1 2 x;  c1 : ∀ p < 93, Cv (a p) (P p)
  --> c2 : ∀ p < 93, Cv (fun n => h1 (a p n)) (hP p)
  choose! C b using b
  --> C : ℕ → ℝ;  b : ∀ p < 93, ∀ (n : ℕ) (x : Space), |a p n x| ≤ C p * b1 2 x
  have Z {I} (m : I ∈ PB 5) (n) (x : Cf 5) : |pr (a · n) I x| ≤ (∏ i, C (I i)) * ∏ i, b1 2 (x i) := by
    rw [pr, abs_prod, ← prod_mul_distrib]; /-> ⊢ ∏ x_1, |a (I x_1) n (x x_1)| ≤ ∏ x_1, C (I x_1) * b1 2 (x x_1) -/ exact prod_le_prod (fun _ _ => abs_nonneg _) fun i _ => b _ (mPB.1 m i) _ _
  have bx (x : Cf 5) : ∏ i, b1 2 (x i) = if ‖x‖ < 2 then 1 else 0 := by simp [b1, prod_ite_zero, pi_norm_lt_iff]
  simp only [bx] at Z
  --> Z : ∀ {I : Ix 5}, I ∈ PB 5 → ∀ (n : ℕ) (x : Cf 5), |pr (fun x => a x n) I x| ≤ (∏ i, C (I i)) * if ‖x‖ < 2 then 1 else 0
  have T (n I) (m : I ∈ PB 5) : TF (pr (a · n) I) := ⟨contDiff_prod fun i _ => (s _ (mPB.1 m i) n).comp (contDiff_apply _ _ i),
    .intro (isCompact_closedBall 0 2) fun x h => by simp at h; /-> n : ℕ;  I : Ix 5;  m : I ∈ PB 5;  x : Cf 5;  h : 2 < ‖x‖  ⊢ pr (fun x => a x n) I x = 0 -/ simpa [h.not_gt] using Z m n x⟩
  have V (I) (m : I ∈ PB 5) : Cv (fun n => pr (a · n) I) (pr eb I) := Cv.pi (F := fun i => a (I i)) fun i => by rw [eP' (mPB.1 m i)]; /-> I : Ix 5;  m : I ∈ PB 5;  i : Fin 5  ⊢ Cv (a (I i)) (P (I i)) -/ exact c1 _ (mPB.1 m i)
  refine ⟨_, fun n => (Hop_ls _ c (T n)).1, fun n i j h k x => ?_, .sum _ fun I m => (V I m).bd (.c _), ?_⟩
  --> n : ℕ;  i j : Fin 5;  h : i ≠ j;  k : ↑i < 3 ↔ ↑j < 3;  x : Fin 5 → Space
  --> ⊢ (fun x => ∑ i ∈ PB 5, c i * pr (fun x => a x n) i x) (x ∘ ⇑(Equiv.swap i j)) = -(fun x => ∑ i ∈ PB 5, c i * pr (fun x => a x n) i x) x
  · rw [← sum_neg_distrib]; symm
    --> ⊢ ∑ x_1 ∈ PB 5, -(c x_1 * pr (fun x => a x n) x_1 x) = …
    refine sum_equiv ((Equiv.swap i j).arrowCongr (.refl ℕ)) (fun I => (PB_sw _ I).symm) fun I _ => ?_
    --> I : Fin 5 → ℕ;  x✝ : I ∈ PB 5
    --> ⊢ -(c I * pr (fun x => a x n) I x) = c ((Equiv.arrowCongr (Equiv.swap i j) (Equiv.refl ℕ)) I) * pr (fun x => a x n) ((Equiv.arrowCongr (Equiv.swap i j) (Equiv.refl ℕ)) I) (x ∘ ⇑(Equiv.swap i j))
    show _ = c (I ∘ Equiv.swap i j) * _
    --> ⊢ -(c I * pr (fun x => a x n) I x) = c (I ∘ ⇑(Equiv.swap i j)) * …
    rw [an i j h k, neg_mul]; congr 2; /-> ⊢ pr (fun x => a x n) I x = … -/ exact (Equiv.prod_comp (Equiv.swap i j) fun k => a (I k) n (x k)).symm
  --> ⊢ Cv (fun n => Hop fun x => ∑ i ∈ PB 5, c i * pr (fun x => a x n) i x) (φ c, Hφ c).2
  have bs : BS fun x => if ‖x‖ < 2 then 1 else 0 := ⟨⟨.ite (measurableSet_lt measurable_norm measurable_const) measurable_const measurable_const, 1, fun x => by dsimp only; /-> x : Cf 5  ⊢ |if ‖x‖ < 2 then 1 else 0| ≤ 1 -/ split_ifs <;> simp⟩,
    2, fun x h i => (norm_le_pi_norm x i).trans_lt (by simpa using h)⟩
  have W (I) (m : I ∈ PB 5) : Cv (fun n x => Vp 0 x * pr (a · n) I x) fun x => Vp 0 x * pr eb I x := by
    obtain ⟨M, _, _, k⟩ := V I m
    --> M : ∀ (n : ℕ), AEStronglyMeasurable (pr (fun x => a x n) I) volume;  w✝ : Cf 5 → ℝ;  left✝ : L2 w✝
    --> k : ∀ᵐ (x : Cf 5), (∀ (n : ℕ), |pr (fun x => a x n) I x| ≤ w✝ x) ∧ Tendsto (fun x_1 => pr (fun x => a x x_1) I x) atTop (𝓝 (pr eb I x))
    refine ⟨fun n => (Vp_m 0).aestronglyMeasurable.mul (M n), _, ((bs.v 0).cm (∏ i, C (I i))).norm, k.mono fun x k => ⟨fun n => ?_, k.2.const_mul _⟩⟩
    --> x : Cf 5
    --> k : (∀ (n : ℕ), |pr (fun x => a x n) I x| ≤ w✝ x) ∧ Tendsto (fun x_1 => pr (fun x => a x x_1) I x) atTop (𝓝 (pr eb I x))
    --> n : ℕ  ⊢ |Vp 0 x * pr (fun x => a x n) I x| ≤ ‖(∏ i, C (I i)) * (Vp 0 x * if ‖x‖ < 2 then 1 else 0)‖
    rw [mul_left_comm, norm_mul, abs_mul]; /-> ⊢ |Vp 0 x| * |pr (fun x => a x n) I x| ≤ ‖Vp 0 x‖ * ‖(∏ i, C (I i)) * if ‖x‖ < 2 then 1 else 0‖ -/ exact mul_le_mul_of_nonneg_left ((Z m n x).trans (le_abs_self _)) (abs_nonneg _)
  have U (I) (m : I ∈ PB 5) (i : Fin 5) := Cv.pi (F := fun l => if l = i then fun n => h1 (a (I l) n) else a (I l)) (f := fun l => if l = i then hP (I l) else P (I l)) fun l => by
    --> I : Ix 5;  m : I ∈ PB 5;  i l : Fin 5
    --> ⊢ Cv (if l = i then fun n => h1 (a (I l) n) else a (I l)) (if l = i then hP (I l) else P (I l))
    split_ifs; /-> h✝ : l = i  ⊢ Cv (fun n => h1 (a (I l) n)) (hP (I l)) -/ exacts [c2 _ (mPB.1 m l), c1 _ (mPB.1 m l)]
  --> U : ∀ I ∈ PB 5, ∀ (i : Fin 5), Cv (fun n x => ∏ i_1, (if i_1 = i then fun n => h1 (a (I i_1) n) else a (I i_1)) n (x i_1)) fun x => ∏ i_1, (if i_1 = i then hP (I i_1) else P (I i_1)) (x i_1)
  refine (Cv.sum _ fun I m => ((Cv.sum univ fun i _ => U I m i).add (W I m)).bd (.c (c I))).cg (fun n x => ?_) fun x => ?_
  --> n : ℕ;  x : Cf 5
  --> ⊢ ∑ i ∈ PB 5, c i * (∑ i_1, ∏ i_2, (if i_2 = i_1 then fun n => h1 (a (i i_2) n) else a (i i_2)) n (x i_2) + Vp 0 x * pr (fun x => a x n) i x) = Hop (fun x => …) x
  · rw [(Hop_ls _ c (T n)).2]; refine sum_congr rfl fun I m => ?_
    --> I : Ix 5;  m : I ∈ PB 5
    --> ⊢ c I * (∑ i, ∏ i_1, (if i_1 = i then fun n => h1 (a (I i_1) n) else a (I i_1)) n (x i_1) + Vp 0 x * pr (fun x => a x n) I x) = c I * Hop (pr (fun x => a x n) I) x
    unfold pr; rw [Hop_pi fun i => s _ (mPB.1 m i) n]; congr 2
    --> ⊢ … = ∑ i, h1 (a (I i) n) (x i) * ∏ j, a (I (i.succAbove j)) n (x (i.succAbove j))
    exact sum_congr rfl fun i _ => by simp [Fin.prod_univ_succAbove _ i]
  --> x : Cf 5
  --> ⊢ ∑ i ∈ PB 5, c i * (∑ i_1, ∏ i_2, (if i_2 = i_1 then hP (i i_2) else P (i i_2)) (x i_2) + Vp 0 x * pr eb i x) = (φ c, Hφ c).2 x
  · simp only [Hφ, Wφ, φ, mul_add, sum_add_distrib, mul_sum, mul_left_comm (Vp 0 x)]; congr 1
    --> ⊢ ∑ x_1 ∈ PB 5, ∑ i, c x_1 * ∏ i_1, (if i_1 = i then hP (x_1 i_1) else P (x_1 i_1)) (x i_1) = ∑ i, ∑ I ∈ PB 5, c I * (Sc 2 (I i) (I (i.succAbove 0)) (x i, x (i.succAbove 0)) * pr eb (fun l => I (i.succAbove (Fin.succAbove 0 l))) fun l => x (i.succAbove (Fin.succAbove 0 l)))
    rw [sum_comm]; refine sum_congr rfl fun i _ => sum_congr rfl fun I m => ?_
    --> i : Fin 5;  x✝ : i ∈ univ;  I : Ix 5;  m : I ∈ PB 5
    --> ⊢ c I * ∏ i_1, (if i_1 = i then hP (I i_1) else P (I i_1)) (x i_1) = …
    rw [Fin.prod_univ_succAbove _ i, Fin.prod_univ_succAbove _ 0]
    --> ⊢ c I * ((if i = i then hP (I i) else P (I i)) (x i) * ((if i.succAbove 0 = i then hP (I (i.succAbove 0)) else P (I (i.succAbove 0))) (x (i.succAbove 0)) * ∏ i_1, (if i.succAbove (Fin.succAbove 0 i_1) = i then hP (I (i.succAbove (Fin.succAbove 0 i_1))) else P (I (i.succAbove (Fin.succAbove 0 i_1)))) (x (i.succAbove (Fin.succAbove 0 i_1))))) = …
    simp only [Fin.succAbove_ne, if_true, if_false, pr, eP' (mPB.1 m _)]
    --> ⊢ c I * (hP (I i) (x i) * (P (I (i.succAbove 0)) (x (i.succAbove 0)) * ∏ x_1, P (I (i.succAbove (Fin.succAbove 0 x_1))) (x (i.succAbove (Fin.succAbove 0 x_1))))) = c I * (… * ∏ x_1, P (I (i.succAbove (Fin.succAbove 0 x_1))) (x (i.succAbove (Fin.succAbove 0 x_1))))
    simp [Sc, SS, WK, Numerics.sr, hP, mul_assoc]
end
section
theorem ins30 (p a b c : ℕ) : ins (0 : Fin 4) p ![a, b, c] = ![p, a, b, c] := Fin.insertNth_eq_iff.2 ⟨rfl, by ext i; /-> i : Fin (Nat.succ 2)  ⊢ ![a, b, c] i = Fin.removeNth 0 ![p, a, b, c] i -/ fin_cases i <;> rfl⟩
theorem ins31 (p a b c : ℕ) : ins (1 : Fin 4) p ![a, b, c] = ![a, p, b, c] := Fin.insertNth_eq_iff.2 ⟨rfl, by ext i; /-> i : Fin (Nat.succ 2)  ⊢ ![a, b, c] i = Fin.removeNth 1 ![a, p, b, c] i -/ fin_cases i <;> rfl⟩
theorem ins32 (p a b c : ℕ) : ins (2 : Fin 4) p ![a, b, c] = ![a, b, p, c] := Fin.insertNth_eq_iff.2 ⟨rfl, by ext i; /-> i : Fin (Nat.succ 2)  ⊢ ![a, b, c] i = Fin.removeNth 2 ![a, b, p, c] i -/ fin_cases i <;> rfl⟩
theorem ins33 (p a b c : ℕ) : ins (3 : Fin 4) p ![a, b, c] = ![a, b, c, p] := Fin.insertNth_eq_iff.2 ⟨rfl, by ext i; /-> i : Fin (Nat.succ 2)  ⊢ ![a, b, c] i = Fin.removeNth 3 ![a, b, c, p] i -/ fin_cases i <;> rfl⟩
theorem ins40 (p a b c d : ℕ) : ins (0 : Fin 5) p ![a, b, c, d] = ![p, a, b, c, d] := Fin.insertNth_eq_iff.2 ⟨rfl, by ext i; /-> i : Fin (Nat.succ 3)  ⊢ ![a, b, c, d] i = Fin.removeNth 0 ![p, a, b, c, d] i -/ fin_cases i <;> rfl⟩
theorem ins41 (p a b c d : ℕ) : ins (1 : Fin 5) p ![a, b, c, d] = ![a, p, b, c, d] := Fin.insertNth_eq_iff.2 ⟨rfl, by ext i; /-> i : Fin (Nat.succ 3)  ⊢ ![a, b, c, d] i = Fin.removeNth 1 ![a, p, b, c, d] i -/ fin_cases i <;> rfl⟩
theorem ins42 (p a b c d : ℕ) : ins (2 : Fin 5) p ![a, b, c, d] = ![a, b, p, c, d] := Fin.insertNth_eq_iff.2 ⟨rfl, by ext i; /-> i : Fin (Nat.succ 3)  ⊢ ![a, b, c, d] i = Fin.removeNth 2 ![a, b, p, c, d] i -/ fin_cases i <;> rfl⟩
theorem ins43 (p a b c d : ℕ) : ins (3 : Fin 5) p ![a, b, c, d] = ![a, b, c, p, d] := Fin.insertNth_eq_iff.2 ⟨rfl, by ext i; /-> i : Fin (Nat.succ 3)  ⊢ ![a, b, c, d] i = Fin.removeNth 3 ![a, b, c, p, d] i -/ fin_cases i <;> rfl⟩
theorem ins44 (p a b c d : ℕ) : ins (4 : Fin 5) p ![a, b, c, d] = ![a, b, c, d, p] := Fin.insertNth_eq_iff.2 ⟨rfl, by ext i; /-> i : Fin (Nat.succ 3)  ⊢ ![a, b, c, d] i = Fin.removeNth 4 ![a, b, c, d, p] i -/ fin_cases i <;> rfl⟩
macro "inss" : tactic => `(tactic| simp only [ins30, ins31, ins32, ins33, ins40, ins41, ins42, ins43, ins44])
theorem An.s0 {C : Ix 5 → ℝ} (h : An C) (a b c d e) : C ![b, a, c, d, e] = -C ![a, b, c, d, e] := by
  rw [← h 0 1 (by decide) (by decide)]; congr 1; ext i; /-> i : Fin (Nat.succ 4)  ⊢ ![b, a, c, d, e] i = (![a, b, c, d, e] ∘ ⇑(Equiv.swap 0 1)) i -/ fin_cases i <;> rfl
theorem An.s1 {C : Ix 5 → ℝ} (h : An C) (a b c d e) : C ![a, c, b, d, e] = -C ![a, b, c, d, e] := by
  rw [← h 1 2 (by decide) (by decide)]; congr 1; ext i; /-> i : Fin (Nat.succ 4)  ⊢ ![a, c, b, d, e] i = (![a, b, c, d, e] ∘ ⇑(Equiv.swap 1 2)) i -/ fin_cases i <;> rfl
theorem An.s3 {C : Ix 5 → ℝ} (h : An C) (a b c d e) : C ![a, b, c, e, d] = -C ![a, b, c, d, e] := by
  rw [← h 3 4 (by decide) (by decide)]; congr 1; ext i; /-> i : Fin (Nat.succ 4)  ⊢ ![a, b, c, e, d] i = (![a, b, c, d, e] ∘ ⇑(Equiv.swap 3 4)) i -/ fin_cases i <;> rfl
def tv (y p q a b c : ℕ) : Ix 5 := if y = 0 then ![p, q, a, b, c] else if y = 1 then ![p, a, b, q, c] else if y = 2 then ![q, a, b, p, c] else ![a, b, c, p, q]
def Rel (i : Fin 5) (j : Fin 4) (y : ℕ) (ε : ℝ) := ∀ C, An C → ∀ p q a b c, C (ins i p (ins j q ![a, b, c])) = ε * C (tv y p q a b c)
theorem rel00 : Rel 0 0 0 (1) := fun C h p q a b c => by inss; /-> ⊢ C ![p, q, a, b, c] = 1 * C (tv 0 p q a b c) -/ simp [tv]
theorem rel01 : Rel 0 1 0 (-1) := fun C h p q a b c => by inss; rw [h.s1 p q a b c]; /-> ⊢ -C ![p, q, a, b, c] = -1 * C (tv 0 p q a b c) -/ simp [tv]
theorem rel02 : Rel 0 2 1 (1) := fun C h p q a b c => by inss; simp [tv]
theorem rel03 : Rel 0 3 1 (-1) := fun C h p q a b c => by inss; rw [h.s3 p a b q c]; /-> ⊢ -C ![p, a, b, q, c] = -1 * C (tv 1 p q a b c) -/ simp [tv]
theorem rel10 : Rel 1 0 0 (-1) := fun C h p q a b c => by inss; rw [h.s0 p q a b c]; simp [tv]
theorem rel11 : Rel 1 1 0 (1) := fun C h p q a b c => by inss; rw [h.s0 p a q b c, h.s1 p q a b c]; /-> ⊢ - -C ![p, q, a, b, c] = 1 * C (tv 0 p q a b c) -/ simp [tv]
theorem rel12 : Rel 1 2 1 (-1) := fun C h p q a b c => by inss; rw [h.s0 p a b q c]; simp [tv]
theorem rel13 : Rel 1 3 1 (1) := fun C h p q a b c => by inss; rw [h.s0 p a b c q, h.s3 p a b q c]; /-> ⊢ - -C ![p, a, b, q, c] = 1 * C (tv 1 p q a b c) -/ simp [tv]
theorem rel20 : Rel 2 0 0 (1) := fun C h p q a b c => by inss; rw [h.s1 q p a b c, h.s0 p q a b c]; simp [tv]
theorem rel21 : Rel 2 1 0 (-1) := fun C h p q a b c => by inss; rw [h.s0 q a p b c, h.s1 q p a b c, h.s0 p q a b c]; /-> ⊢ - - -C ![p, q, a, b, c] = -1 * C (tv 0 p q a b c) -/ simp [tv]
theorem rel22 : Rel 2 2 1 (1) := fun C h p q a b c => by inss; rw [h.s1 a p b q c, h.s0 p a b q c]; simp [tv]
theorem rel23 : Rel 2 3 1 (-1) := fun C h p q a b c => by inss; rw [h.s1 a p b c q, h.s0 p a b c q, h.s3 p a b q c]; /-> ⊢ - - -C ![p, a, b, q, c] = -1 * C (tv 1 p q a b c) -/ simp [tv]
theorem rel30 : Rel 3 0 2 (1) := fun C h p q a b c => by inss; simp [tv]
theorem rel31 : Rel 3 1 2 (-1) := fun C h p q a b c => by inss; rw [h.s0 q a b p c]; /-> ⊢ -C ![q, a, b, p, c] = -1 * C (tv 2 p q a b c) -/ simp [tv]
theorem rel32 : Rel 3 2 2 (1) := fun C h p q a b c => by inss; rw [h.s1 a q b p c, h.s0 q a b p c]; /-> ⊢ - -C ![q, a, b, p, c] = 1 * C (tv 2 p q a b c) -/ simp [tv]
theorem rel33 : Rel 3 3 3 (1) := fun C h p q a b c => by inss; simp [tv]
theorem rel40 : Rel 4 0 2 (-1) := fun C h p q a b c => by inss; rw [h.s3 q a b p c]; simp [tv]
theorem rel41 : Rel 4 1 2 (1) := fun C h p q a b c => by inss; rw [h.s0 q a b c p, h.s3 q a b p c]; simp [tv]
theorem rel42 : Rel 4 2 2 (-1) := fun C h p q a b c => by inss; rw [h.s1 a q b c p, h.s0 q a b c p, h.s3 q a b p c]; /-> ⊢ - - -C ![q, a, b, p, c] = -1 * C (tv 2 p q a b c) -/ simp [tv]
theorem rel43 : Rel 4 3 3 (-1) := fun C h p q a b c => by inss; rw [h.s3 a b c p q]; /-> ⊢ -C ![a, b, c, p, q] = -1 * C (tv 3 p q a b c) -/ simp [tv]
end
section
theorem An.mk {C : Ix 5 → ℝ} (A : ∀ a b c d e, C ![b, a, c, d, e] = -C ![a, b, c, d, e]) (B : ∀ a b c d e, C ![a, c, b, d, e] = -C ![a, b, c, d, e])
    (D : ∀ a b c d e, C ![a, b, c, e, d] = -C ![a, b, c, d, e]) : An C := by
  have E (a b c d e) : C ![c, b, a, d, e] = -C ![a, b, c, d, e] := by rw [A, B, A, neg_neg]
  have V (I : Ix 5) : I = ![I 0, I 1, I 2, I 3, I 4] := by ext i; /-> i : Fin 5  ⊢ I i = ![I 0, I 1, I 2, I 3, I 4] i -/ fin_cases i <;> rfl
  intro i j h k I
  --> i j : Fin 5;  h : i ≠ j;  k : ↑i < 3 ↔ ↑j < 3;  I : Fin 5 → ℕ  ⊢ C (I ∘ ⇑(Equiv.swap i j)) = -C I
  rw [V (I ∘ _)]; conv_rhs => rw [V I]
  --> ⊢ C ![(I ∘ ⇑(Equiv.swap i j)) 0, (I ∘ ⇑(Equiv.swap i j)) 1, (I ∘ ⇑(Equiv.swap i j)) 2, (I ∘ ⇑(Equiv.swap i j)) 3, (I ∘ ⇑(Equiv.swap i j)) 4] = -C ![I 0, I 1, I 2, I 3, I 4]
  fin_cases i <;> fin_cases j <;> first | exact absurd rfl h | exact absurd k (by decide) | exact A .. | exact B .. | exact D .. | exact E ..
theorem m5 {a b c d e} : ![a, b, c, d, e] ∈ PB 5 ↔ a < 93 ∧ b < 93 ∧ c < 93 ∧ d < 93 ∧ e < 93 := by simp [mPB, Fin.forall_fin_succ]
theorem PBc {n} (F : Ix (n + 1) → ℝ) : ∑ I ∈ PB (n + 1), F I = ∑ p ∈ range 93, ∑ K ∈ PB n, F (Matrix.vecCons p K) := by
  rw [PBs 0]; simp only [Fin.insertNth_zero']; /-> ⊢ ∑ x ∈ range 93, ∑ x_1 ∈ PB n, F (Fin.cons x x_1) = ∑ p ∈ range 93, ∑ K ∈ PB n, F (Matrix.vecCons p K) -/ rfl
theorem PB0 (F : Ix 0 → ℝ) : ∑ I ∈ PB 0, F I = F ![] := sum_eq_single_of_mem _ (mPB.2 (by simp)) fun b _ h => absurd (Subsingleton.elim _ _) h
theorem srt2 (n) (F : ℕ → ℕ → ℝ) (s : ∀ a b, F a b = F b a) (z : ∀ a, F a a = 0) : ∑ a ∈ range n, ∑ b ∈ range n, F a b = 2 * ∑ a ∈ range n, ∑ b ∈ range a, F a b := by
  induction n with
  --> ⊢ ∑ a ∈ range 0, ∑ b ∈ range 0, F a b = 2 * ∑ a ∈ range 0, ∑ b ∈ range a, F a b
  | zero => simp
  --> ih : ∑ a ∈ range n, ∑ b ∈ range n, F a b = 2 * ∑ a ∈ range n, ∑ b ∈ range a, F a b
  --> ⊢ ∑ a ∈ range (n + 1), ∑ b ∈ range (n + 1), F a b = 2 * ∑ a ∈ range (n + 1), ∑ b ∈ range a, F a b
  | succ n ih => simp only [sum_range_succ, sum_add_distrib, ih, z, s n]; /-> ⊢ 2 * ∑ a ∈ range n, ∑ b ∈ range a, F a b + ∑ x ∈ range n, F x n + (∑ x ∈ range n, F x n + 0) = 2 * (∑ a ∈ range n, ∑ b ∈ range a, F a b + ∑ x ∈ range n, F x n) -/ ring
theorem srt3 (n) (F : ℕ → ℕ → ℕ → ℝ) (s : ∀ a b c, F a b c = F b a c) (t : ∀ a b c, F a b c = F a c b) (z : ∀ a c, F a c c = 0) :
    ∑ a ∈ range n, ∑ b ∈ range n, ∑ c ∈ range n, F a b c = 6 * ∑ a ∈ range n, ∑ b ∈ range a, ∑ c ∈ range b, F a b c := by
  induction n with
  --> ⊢ ∑ a ∈ range 0, ∑ b ∈ range 0, ∑ c ∈ range 0, F a b c = 6 * ∑ a ∈ range 0, …
  | zero => simp
  | succ n ih =>
    --> ih : ∑ a ∈ range n, ∑ b ∈ range n, ∑ c ∈ range n, F a b c = 6 * ∑ a ∈ range n, ∑ b ∈ range a, ∑ c ∈ range b, F a b c
    --> ⊢ ∑ a ∈ range (n + 1), ∑ b ∈ range (n + 1), ∑ c ∈ range (n + 1), F a b c = 6 * ∑ a ∈ range (n + 1), …
    obtain ⟨G, h⟩ : ∃ G : ℕ → ℕ → ℝ, ∀ a b, F n a b = G a b := ⟨_, fun _ _ => rfl⟩
    have A (a b) : F a n b = G a b := by rw [s, h]
    have B (a b) : F a b n = G a b := by rw [t, A]
    have C (a) : G n a = 0 := by rw [← h, t, s, z]
    have E (a) : G a n = 0 := by rw [← A, z]
    simp only [sum_range_succ, sum_add_distrib, ih, h, A, B, C, E, sum_const_zero, srt2 n G (fun a b => by rw [← h, t, h]) (fun a => by rw [← h, z])]; /-> ⊢ 6 * ∑ a ∈ range n, … + 2 * ∑ a ∈ range n, ∑ b ∈ range a, G a b + (2 * ∑ a ∈ range n, ∑ b ∈ range a, G a b + 0) + (2 * ∑ a ∈ range n, ∑ b ∈ range a, G a b + 0 + 0) = 6 * (∑ a ∈ range n, ∑ b ∈ range a, ∑ c ∈ range b, F a b c + ∑ a ∈ range n, ∑ b ∈ range a, G a b) -/ ring
theorem srt {x y w : Ix 5 → ℝ} (hx : An x) (hy : An y) (A : ∀ a b c d e, w ![b, a, c, d, e] = w ![a, b, c, d, e] ∧ w ![a, c, b, d, e] = w ![a, b, c, d, e] ∧ w ![a, b, c, e, d] = w ![a, b, c, d, e]) :
    ∑ I ∈ PB 5, w I * (x I * y I) = 12 * ∑ a ∈ range 93, ∑ b ∈ range a, ∑ c ∈ range b, ∑ d ∈ range 93, ∑ e ∈ range d, w ![a, b, c, d, e] * (x ![a, b, c, d, e] * y ![a, b, c, d, e]) := by
  simp only [PBc, PB0]
  --> ⊢ ∑ x_1 ∈ range 93, ∑ x_2 ∈ range 93, ∑ x_3 ∈ range 93, ∑ x_4 ∈ range 93, ∑ x_5 ∈ range 93, w ![x_1, x_2, x_3, x_4, x_5] * (x ![x_1, x_2, x_3, x_4, x_5] * y ![x_1, x_2, x_3, x_4, x_5]) = …
  rw [srt3 93 _ (fun a b c => rc fun d _ => rc fun e _ => by rw [(A a b c d e).1, hx.s0 a b, hy.s0 a b]; /-> a b c d : ℕ;  x✝¹ : d < 93;  e : ℕ;  x✝ : e < 93  ⊢ … = w ![a, b, c, d, e] * (-x ![a, b, c, d, e] * -y ![a, b, c, d, e]) -/ ring)
    (fun a b c => rc fun d _ => rc fun e _ => by rw [(A a b c d e).2.1, hx.s1 a b c, hy.s1 a b c]; ring) (fun a c => rz fun d _ => rz fun e _ => by rw [hx.z 1 2 rfl]; /-> a c d : ℕ;  x✝¹ : d < 93;  e : ℕ;  x✝ : e < 93  ⊢ w ![a, c, c, d, e] * (0 * y ![a, c, c, d, e]) = 0 -/ ring),
    rc fun a _ => rc fun b _ => rc fun c _ => srt2 93 _ (fun d e => by rw [(A a b c d e).2.2, hx.s3 a b c d e, hy.s3 a b c d e]; ring) (fun d => by rw [hx.z 3 4 rfl]; /-> a : ℕ;  x✝² : a < 93;  b : ℕ;  x✝¹ : b < a;  c : ℕ;  x✝ : c < b;  d : ℕ  ⊢ w ![a, b, c, d, d] * (0 * y ![a, b, c, d, d]) = 0 -/ ring)]
  --> ⊢ 6 * ∑ i ∈ range 93, ∑ i_1 ∈ range i, ∑ i_2 ∈ range i_1, 2 * ∑ a ∈ range 93, ∑ b ∈ range a, w ![i, i_1, i_2, a, b] * (x ![i, i_1, i_2, a, b] * y ![i, i_1, i_2, a, b]) = …
  simp only [← mul_sum]; /-> ⊢ 6 * (2 * ∑ i ∈ range 93, ∑ i_1 ∈ range i, ∑ i_2 ∈ range i_1, …) = … -/ ring
theorem srt1 {x y : Ix 5 → ℝ} (hx : An x) (hy : An y) :
    ∑ I ∈ PB 5, x I * y I = 12 * ∑ a ∈ range 93, ∑ b ∈ range a, ∑ c ∈ range b, ∑ d ∈ range 93, ∑ e ∈ range d, x ![a, b, c, d, e] * y ![a, b, c, d, e] := by
  simpa only [one_mul] using srt (w := fun _ => 1) hx hy (by simp)
def CT (v t s : ℕ) (I : Ix 5) := if I ∈ PB 5 then cc v t s (I 0) (I 1) (I 2) (I 3) (I 4) else 0
theorem CT_s (v t s) : Sup (CT v t s) := fun _ h => if_neg h
theorem CT_e (v t s) {a b c d e} (h : a < 93 ∧ b < 93 ∧ c < 93 ∧ d < 93 ∧ e < 93 := by omega) : CT v t s ![a, b, c, d, e] = cc v t s a b c d e := if_pos (m5.2 h)
theorem CT_t (v t s y) {p q a b c} (h : p < 93 ∧ q < 93 ∧ a < 93 ∧ b < 93 ∧ c < 93 := by omega) : CT v t s (tv y p q a b c) = ct v t s y p q a b c := by
  unfold tv ct; /-> ⊢ CT v t s (if y = 0 then ![p, q, a, b, c] else if y = 1 then ![p, a, b, q, c] else if y = 2 then ![q, a, b, p, c] else ![a, b, c, p, q]) = if y = 0 then cc v t s p q a b c else if y = 1 then cc v t s p a b q c else if y = 2 then cc v t s q a b p c else cc v t s a b c p q -/ split_ifs <;> exact CT_e v t s
theorem cc_z {s a b c d e} (h : idx s a b c d e = 0) (v t) : cc v t s a b c d e = 0 := by simp [cc, h, Numerics.val]
theorem ct_z {s y p q a b c} (h : idt s y p q a b c = 0) (v t) : ct v t s y p q a b c = 0 := by
  unfold idt at h; unfold ct; /-> h : (if y = 0 then idx s p q a b c else if y = 1 then idx s p a b q c else if y = 2 then idx s q a b p c else idx s a b c p q) = 0  ⊢ (if y = 0 then cc v t s p q a b c else if y = 1 then cc v t s p a b q c else if y = 2 then cc v t s q a b p c else cc v t s a b c p q) = 0 -/ split_ifs at h ⊢ <;> exact cc_z h _ _
theorem Yf_e (v t s y m n a b c p q) : Yf v t s y m n a b c p q = Ye v t s y m n a b c p q := by
  have E (t) : ct v t s y p q a b c = sgt y p q a b c * Numerics.val v t (idt s y p q a b c) := by unfold ct sgt idt cc; split_ifs <;> rfl
  simp only [Yf, Ye, E, vl, rn_eq]
  by_cases h : act v (idt s y p q a b c) = 0
  --> h : act v (idt s y p q a b c) = 0  ⊢ (long)
  · simp [h, Numerics.val]
  --> h : ¬act v (idt s y p q a b c) = 0  ⊢ (long)
  · rw [if_neg h]; /-> ⊢ (sgt y p q a b c * if v = 2 then OO 0 m n p q * Numerics.val v t (idt s y p q a b c) else OO 0 m n p q * Numerics.val v t (idt s y p q a b c) + OO 1 m n p q * (lam v * Numerics.val v 0 (idt s y p q a b c))) = OO 0 m n p q * (sgt y p q a b c * Numerics.val v t (idt s y p q a b c)) + if v = 2 then 0 else lam v * (OO 1 m n p q * (sgt y p q a b c * Numerics.val v 0 (idt s y p q a b c))) -/ split_ifs <;> ring
theorem c3_e (v s y a b c) : c3 v s y a b c = c2 v s y a b c := by
  have E (k p q) (z : ℝ) : (if act v (idt s y p q a b c) = 0 then 0 else rn (cs v s y k p q a b c) * z) = rn (cs v s y k p q a b c) * z := by
    have E (t) : ct v t s y p q a b c = sgt y p q a b c * Numerics.val v t (idt s y p q a b c) := by unfold ct sgt idt cc; split_ifs <;> rfl
    split_ifs with h
    --> h : act v (idt s y p q a b c) = 0  ⊢ 0 = rn (cs v s y k p q a b c) * z
    · simp [rn_eq, cs, E, Numerics.val, h]
    --> h : ¬act v (idt s y p q a b c) = 0  ⊢ rn (cs v s y k p q a b c) * z = rn (cs v s y k p q a b c) * z
    · rfl
  simp only [c3, c2, E]
theorem sg_a (a b) : sg b a = -sg a b := by unfold sg; /-> ⊢ (if a < b then 1 else if b < a then -1 else 0) = -if b < a then 1 else if a < b then -1 else 0 -/ split_ifs <;> first | omega | simp
variable [Fact Facts]
theorem CT_a (v t) {s} (hs : s < 12) : An (CT v t s) := by
  refine .mk ?_ ?_ ?_ <;> intro a b c d e <;> by_cases h : a < 93 ∧ b < 93 ∧ c < 93 ∧ d < 93 ∧ e < 93
  any_goals (guard_hyp h : ¬_; rw [CT_s _ _ _ _ (by rw [m5]; omega), CT_s _ _ _ _ (by rw [m5]; omega)]; simp)
  --> a b c d e : ℕ;  h : a < 93 ∧ b < 93 ∧ c < 93 ∧ d < 93 ∧ e < 93
  --> ⊢ CT v t s ![b, a, c, d, e] = -CT v t s ![a, b, c, d, e]
  all_goals rw [CT_e v t s, CT_e v t s]; unfold cc idx sg3
  --> ⊢ sg b a * sg b c * sg a c * sg d e * Numerics.val v t (if row s b a c = 0 then 0 else ix (row s b a c) (col s d e)) = -(sg a b * sg a c * sg b c * sg d e * Numerics.val v t (if row s a b c = 0 then 0 else ix (row s a b c) (col s d e)))
  · rw [((F_sym s hs a h.1 b h.2.1).2 c h.2.2.1).1, sg_a a b]; /-> ⊢ -sg a b * sg b c * sg a c * sg d e * … = -(sg a b * sg a c * sg b c * sg d e * Numerics.val v t (if row s b a c = 0 then 0 else ix (row s b a c) (col s d e))) -/ ring
  --> ⊢ sg a c * sg a b * sg c b * sg d e * Numerics.val v t (if row s a c b = 0 then 0 else ix (row s a c b) (col s d e)) = -(sg a b * sg a c * sg b c * sg d e * Numerics.val v t (if row s a b c = 0 then 0 else ix (row s a b c) (col s d e)))
  · rw [((F_sym s hs a h.1 b h.2.1).2 c h.2.2.1).2, sg_a b c]; /-> ⊢ sg a c * sg a b * -sg b c * sg d e * … = -(sg a b * sg a c * sg b c * sg d e * Numerics.val v t (if row s a c b = 0 then 0 else ix (row s a c b) (col s d e))) -/ ring
  --> ⊢ sg a b * sg a c * sg b c * sg e d * Numerics.val v t (if row s a b c = 0 then 0 else ix (row s a b c) (col s e d)) = -(sg a b * sg a c * sg b c * sg d e * Numerics.val v t (if row s a b c = 0 then 0 else ix (row s a b c) (col s d e)))
  · rw [(F_sym s hs d (by omega) e (by omega)).1, sg_a d e]; /-> ⊢ sg a b * sg a c * sg b c * -sg d e * … = -(sg a b * sg a c * sg b c * sg d e * Numerics.val v t (if row s a b c = 0 then 0 else ix (row s a b c) (col s e d))) -/ ring
theorem lstF {s a b c d e} (z : ¬idx s a b c d e = 0) (h : s < 12 ∧ a < 93 ∧ b < 93 ∧ c < 93 ∧ d < 93 ∧ e < 93 := by omega) :
    sec (s / 3) a b c d e = 1 ∧ cnt (lid s 0 c d e) a b = 1 ∧ cnt (lid s 1 b c e) a d = 1 ∧ cnt (lid s 2 b c e) d a = 1 ∧ cnt (lid s 3 a b c) d e = 1 := by
  obtain ⟨A, B, C, D, E, F⟩ := h
  --> A : s < 12;  B : a < 93;  C : b < 93;  D : c < 93;  E : d < 93;  F : e < 93
  exact ((F_lst s A a B b C c D).resolve_left (fun k => z (if_pos k)) d E e F).resolve_left z
theorem sparse {s y a b c} (h : s < 12 ∧ y < 4 ∧ a < 93 ∧ b < 93 ∧ c < 93) (G : ℕ → ℕ → ℝ) (z : ∀ p q, idt s y p q a b c = 0 → G p q = 0) :
    ∑ p ∈ range 93, ∑ q ∈ range 93, G p q = ∑ j ∈ range (ln (lid s y a b c)), G (eP (lid s y a b c) j) (eQ (lid s y a b c) j) := by
  trans ∑ p ∈ range 93, ∑ q ∈ range 93, cnt (lid s y a b c) p q * G p q
  --> ⊢ ∑ p ∈ range 93, ∑ q ∈ range 93, G p q = ∑ p ∈ range 93, ∑ q ∈ range 93, ↑(cnt (lid s y a b c) p q) * G p q
  · refine rc fun p _ => rc fun q _ => ?_
    --> p : ℕ;  x✝¹ : p < 93;  q : ℕ;  x✝ : q < 93  ⊢ G p q = ↑(cnt (lid s y a b c) p q) * G p q
    by_cases k : idt s y p q a b c = 0
    --> k : idt s y p q a b c = 0
    · simp [z p q k]
    --> k : ¬idt s y p q a b c = 0
    have : y < 4 := h.2.1
    interval_cases y <;> simp [idt] at k <;> simp [lstF k]
  --> ⊢ ∑ p ∈ range 93, ∑ q ∈ range 93, ↑(cnt (lid s y a b c) p q) * G p q = …
  simp only [cnt, Nat.cast_sum, sum_mul]; rw [← sc3]
  --> ⊢ ∑ a_1 ∈ range (ln (lid s y a b c)), ∑ b_1 ∈ range 93, ∑ c_1 ∈ range 93, ↑(if eP (lid s y a b c) a_1 = b_1 ∧ eQ (lid s y a b c) a_1 = c_1 then 1 else 0) * G b_1 c_1 = …
  have A (i j) : eP i j < 93 ∧ eQ i j < 93 := ⟨Nat.mod_lt _ (by omega), Nat.mod_lt _ (by omega)⟩
  simp [ite_and, A]
theorem cost_e {i j y ε} (R : Rel i j y ε) (v) {s} (hs : s < 12) (hy : y < 4 := by omega) (he : ε * ε = 1 := by norm_num) :
    cost (tsr (lam v) (CT v 1 s) (CT v 0 s) i j) i j = cty v s y := by
  simp only [cost, PBc, PB0]
  --> ⊢ (∑ x ∈ range 93, ∑ x_1 ∈ range 93, ∑ x_2 ∈ range 93, sK ![x, x_1, x_2] * DQ fun x_3 => tsr (lam v) (CT v 1 s) (CT v 0 s) i j x_3.1 (ins i x_3.2.1 (ins j x_3.2.2 ![x, x_1, x_2]))) = cty v s y
  refine rc fun a _ => rc fun b _ => rc fun c _ => ?_
  --> a : ℕ;  x✝² : a < 93;  b : ℕ;  x✝¹ : b < 93;  c : ℕ;  x✝ : c < 93
  --> ⊢ (sK ![a, b, c] * DQ fun x => tsr (lam v) (CT v 1 s) (CT v 0 s) i j x.1 (ins i x.2.1 (ins j x.2.2 ![a, b, c]))) = c3 v s y a b c
  have K (F : ℕ × ℕ × ℕ → ℝ) : ∑ x ∈ XS, tsr (lam v) (CT v 1 s) (CT v 0 s) i j x.1 (ins i x.2.1 (ins j x.2.2 ![a, b, c])) * F x = ε * ∑ j ∈ range (ln (lid s y a b c)), ∑ k ∈ range 3,
      cs v s y k (eP (lid s y a b c) j) (eQ (lid s y a b c) j) a b c * F (k, eP (lid s y a b c) j, eQ (lid s y a b c) j) := by
    rw [← sparse (by omega) (fun p q => ∑ k ∈ range 3, cs v s y k p q a b c * F (k, p, q)) fun p q h => by simp [cs, ct_z h], XS_e, sc3]
    --> ⊢ ∑ b_1 ∈ range 93, ∑ c_1 ∈ range 93, ∑ a_1 ∈ range 3, tsr (lam v) (CT v 1 s) (CT v 0 s) i j (a_1, b_1, c_1).1 (ins i (a_1, b_1, c_1).2.1 (ins j (a_1, b_1, c_1).2.2 ![a, b, c])) * F (a_1, b_1, c_1) = ε * ∑ p ∈ range 93, ∑ q ∈ range 93, ∑ k ∈ range 3, cs v s y k p q a b c * F (k, p, q)
    simp only [mul_sum]; refine rc fun p _ => rc fun q _ => rc fun k _ => ?_
    --> p : ℕ;  x✝² : p < 93;  q : ℕ;  x✝¹ : q < 93;  k : ℕ;  x✝ : k < 3
    --> ⊢ tsr (lam v) (CT v 1 s) (CT v 0 s) i j k (ins i p (ins j q ![a, b, c])) * F (k, p, q) = ε * (cs v s y k p q a b c * F (k, p, q))
    simp only [tsr, R _ (CT_a v _ hs), cs, θh]; rw [CT_t v 1 s y, CT_t v 0 s y, Fin.sum_univ_succAbove _ j]
    split_ifs <;> (try simp [Fin.sum_univ_three]) <;> ring
  simp only [DQ, K, c3_e, c2, rn_eq, mul_left_comm _ ε, ← mul_sum]
  rw [← mul_assoc, he, one_mul]; congr 1; /-> ⊢ sK ![a, b, c] = ww (oR a) + ww (oR b) + ww (oR c) + wm -/ simp [sK, Fin.sum_univ_three]
theorem tail_e (v) {s} (hs : s < 12) : tail (lam v) (CT v 1 s) (CT v 0 s) = ctl v s := by
  simp only [tail, Fin.sum_univ_five, Fin.sum_univ_four, ctl]
  rw [cost_e rel00 v hs, cost_e rel01 v hs, cost_e rel02 v hs, cost_e rel03 v hs, cost_e rel10 v hs, cost_e rel11 v hs, cost_e rel12 v hs, cost_e rel13 v hs, cost_e rel20 v hs, cost_e rel21 v hs,
    cost_e rel22 v hs, cost_e rel23 v hs, cost_e rel30 v hs, cost_e rel31 v hs, cost_e rel32 v hs, cost_e rel33 v hs, cost_e rel40 v hs, cost_e rel41 v hs, cost_e rel42 v hs, cost_e rel43 v hs]; /-> ⊢ cty v s 0 + cty v s 0 + cty v s 1 + cty v s 1 + (cty v s 0 + cty v s 0 + cty v s 1 + cty v s 1) + (cty v s 0 + cty v s 0 + cty v s 1 + cty v s 1) + (cty v s 2 + cty v s 2 + cty v s 2 + cty v s 3) + (cty v s 2 + cty v s 2 + cty v s 2 + cty v s 3) = 6 * cty v s 0 + 6 * cty v s 1 + 6 * cty v s 2 + 2 * cty v s 3 -/ ring
def Yo (l : ℝ) (u f : Ix 5 → ℝ) (I : Ix 5) (i k : Fin 5) := Yu 0 u i k I + (Hu u i I + Hu u k I) / 4 + l * Yu 1 f i k I
theorem Yo_s (l u f I i k) (n : i ≠ k) : Yo l u f I i k = Yo l u f I k i := by
  simp only [Yo, Yu_s two_pos _ _ _ _ n, Yu_s one_lt_two _ _ _ _ n]; /-> ⊢ Yu 0 u k i I + (Hu u i I + Hu u k I) / 4 + l * Yu 1 f k i I = Yu 0 u k i I + (Hu u k I + Hu u i I) / 4 + l * Yu 1 f k i I -/ ring
theorem rr_o (l u f I) : rr l u f I = ∑ p ∈ prs, Yo l u f I p.1 (p.1.succAbove p.2) := by
  simp [rr, prs_e, Yo, Fin.sum_univ_five, Fin.succAbove]; ring
theorem rr_a (l) {u f} (a : An u) (b : An f) : An (rr l u f) := fun i j h k I => by
  --> ⊢ rr l u f (I ∘ ⇑(Equiv.swap i j)) = -rr l u f I
  have E (I) : 2 * rr l u f I = ∑ i, (∑ k, Yo l u f I i k - Yo l u f I i i) := by
    rw [rr_o, ← prs_s _ (Yo_s l u f I)]; /-> ⊢ ∑ i, ∑ j, Yo l u f I i (i.succAbove j) = ∑ i, (∑ k, Yo l u f I i k - Yo l u f I i i) -/ exact sum_congr rfl fun i _ => by rw [Fin.sum_univ_succAbove _ i]; /-> h : i✝ ≠ j;  k : ↑i✝ < 3 ↔ ↑j < 3;  x✝ : i ∈ univ  ⊢ ∑ j, Yo l u f I i (i.succAbove j) = Yo l u f I i i + ∑ i_1, Yo l u f I i (i.succAbove i_1) - Yo l u f I i i -/ ring
  have a := a i j h k; have b := b i j h k
  --> a : ∀ (x : Fin 5 → ℕ), u (x ∘ ⇑(Equiv.swap i j)) = -u x
  --> b : ∀ (x : Fin 5 → ℕ), f (x ∘ ⇑(Equiv.swap i j)) = -f x
  generalize Equiv.swap i j = s at *
  --> s : Equiv.Perm (Fin 5);  a : ∀ (x : Fin 5 → ℕ), u (x ∘ ⇑s) = -u x
  --> b : ∀ (x : Fin 5 → ℕ), f (x ∘ ⇑s) = -f x  ⊢ rr l u f (I ∘ ⇑s) = -rr l u f I
  have Y (x y) : Yo l u f (I ∘ s) x y = -Yo l u f I (s x) (s y) := by
    simp only [Yo, Yu, Hu, ← Function.update_comp_eq_of_injective _ s.injective, a, b, Function.comp_apply, neg_mul, sum_neg_distrib]; ring
  apply mul_left_cancel₀ two_ne_zero
  --> ⊢ 2 * rr l u f (I ∘ ⇑s) = 2 * -rr l u f I
  rw [mul_neg, E, E, ← sum_neg_distrib]
  --> ⊢ ∑ i, (∑ k, Yo l u f (I ∘ ⇑s) i k - Yo l u f (I ∘ ⇑s) i i) = ∑ x, -(∑ k, Yo l u f I x k - Yo l u f I x x)
  refine Fintype.sum_equiv s _ _ fun x => ?_
  --> x : Fin 5
  --> ⊢ ∑ k, Yo l u f (I ∘ ⇑s) x k - Yo l u f (I ∘ ⇑s) x x = -(∑ k, Yo l u f I (s x) k - Yo l u f I (s x) (s x))
  simp only [Y, sum_neg_distrib, Equiv.sum_comp s (Yo l u f I (s x))]; /-> ⊢ -∑ i, Yo l u f I (s x) i - -Yo l u f I (s x) (s x) = -(∑ k, Yo l u f I (s x) k - Yo l u f I (s x) (s x)) -/ ring
theorem Yo_e {i j y ε} (R : Rel i j y ε) (v t s m n a b c) (h : s < 12 ∧ y < 4 ∧ a < 93 ∧ b < 93 ∧ c < 93 := by omega) (x : m < 93 := by omega) (z : n < 93 := by omega) :
    Yo (lam v) (CT v t s) (CT v 0 s) (ins i m (ins j n ![a, b, c])) (i.succAbove j) i = ε * Yc v t s y m n a b c := by
  rw [Yo_s _ _ _ _ _ _ (by simp), Yc]; simp only [Yf_e]
  --> ⊢ Yo (lam v) (CT v t s) (CT v 0 s) (ins i m (ins j n ![a, b, c])) i (i.succAbove j) = ε * ∑ x ∈ range (ln (lid s y a b c)), Ye v t s y m n a b c (eP (lid s y a b c) x) (eQ (lid s y a b c) x)
  rw [← sparse h (Ye v t s y m n a b c) fun p q k => by simp [Ye, ct_z k]]
  --> ⊢ … = ε * ∑ p ∈ range 93, ∑ q ∈ range 93, Ye v t s y m n a b c p q
  trans ∑ p ∈ range 93, ∑ q ∈ range 93, (CT v t s (ins i p (ins j q ![a, b, c])) * Wm 0 m n p q + ((if n = q then CT v t s (ins i p (ins j q ![a, b, c])) * hc m p else 0) +
    (if m = p then CT v t s (ins i p (ins j q ![a, b, c])) * hc n q else 0)) / 4 + lam v * (CT v 0 s (ins i p (ins j q ![a, b, c])) * Wm 1 m n p q))
  --> ⊢ … = ∑ p ∈ range 93, ∑ q ∈ range 93, (CT v t s (ins i p (ins j q ![a, b, c])) * Wm 0 m n p q + ((if n = q then CT v t s (ins i p (ins j q ![a, b, c])) * hc m p else 0) + if m = p then CT v t s (ins i p (ins j q ![a, b, c])) * hc n q else 0) / 4 + lam v * (CT v 0 s (ins i p (ins j q ![a, b, c])) * Wm 1 m n p q))
  · simp only [Yo, Yu_i, Hu, Fin.update_insertNth, ← Fin.insertNth_update, Fin.insertNth_apply_same, Fin.insertNth_apply_succAbove, sum_add_distrib, ← sum_div, ← mul_sum,
      sum_ite_irrel, sum_const_zero, sum_ite_eq, mem_range, x, z, if_true]
  --> ⊢ ∑ p ∈ range 93, ∑ q ∈ range 93, (CT v t s (ins i p (ins j q ![a, b, c])) * Wm 0 m n p q + ((if n = q then CT v t s (ins i p (ins j q ![a, b, c])) * hc m p else 0) + if m = p then CT v t s (ins i p (ins j q ![a, b, c])) * hc n q else 0) / 4 + lam v * (CT v 0 s (ins i p (ins j q ![a, b, c])) * Wm 1 m n p q)) = …
  simp only [mul_sum]; refine rc fun p hp => rc fun q hq => ?_
  --> p : ℕ;  hp : p < 93;  q : ℕ;  hq : q < 93  ⊢ … + … = ε * Ye v t s y m n a b c p q
  simp only [R _ (CT_a v _ h.1), Ye, OO_eq, OOF, if_true, one_ne_zero, if_false]
  rw [CT_t v t s y, CT_t v 0 s y, Wm_e two_pos x z hp hq, Wm_e one_lt_two x z hp hq, hc_e x hp, hc_e z hq]
  by_cases k : v = 2
  --> k : v = 2  ⊢ (long)
  · simp only [k, F_en.1, if_true]; split_ifs <;> ring
  --> k : ¬v = 2  ⊢ (long)
  · rw [if_neg k]; split_ifs <;> ring
def RT (v t s : ℕ) (I : Ix 5) := rr (lam v) (CT v t s) (CT v 0 s) I - lam v * av v * CT v 0 s I
theorem RT_a (v t) {s} (h : s < 12) : An (RT v t s) := fun i j a b I => by simp only [RT, rr_a _ (CT_a v t h) (CT_a v 0 h) i j a b, CT_a v 0 h i j a b]; /-> ⊢ -rr (lam v) (CT v t s) (CT v 0 s) I - lam v * av v * -CT v 0 s I = -(rr (lam v) (CT v t s) (CT v 0 s) I - lam v * av v * CT v 0 s I) -/ ring
theorem RT_e (v t s) {a b c d e} (h : s < 12 ∧ a < 93 ∧ b < 93 ∧ c < 93 ∧ d < 93 ∧ e < 93 := by omega) : RT v t s ![a, b, c, d, e] = Rs v t s a b c d e := by
  rw [RT, CT_e v 0 s, rr_o, prs_e, Rs]
  linear_combination (norm := skip) Yo_e rel00 v t s a b c d e + Yo_e rel01 v t s a c b d e + Yo_e rel02 v t s a d b c e + Yo_e rel03 v t s a e b c d + Yo_e rel11 v t s b c a d e +
    Yo_e rel12 v t s b d a c e + Yo_e rel13 v t s b e a c d + Yo_e rel22 v t s c d a b e + Yo_e rel23 v t s c e a b d + Yo_e rel33 v t s d e a b c
  inss; simp [Fin.succAbove]; ring
theorem kI_s {v} (hv : v < 3) (a b c d e) : kI v ![b, a, c, d, e] = kI v ![a, b, c, d, e] ∧ kI v ![a, c, b, d, e] = kI v ![a, b, c, d, e] ∧ kI v ![a, b, c, e, d] = kI v ![a, b, c, d, e] := by
  have A (a b c) := (F_ws.1 _ (oR_lt a) _ (oR_lt b) _ (oR_lt c)).1
  --> A : ∀ (a b c : ℕ), ty (oR a) (oR b) (oR c) = ty (oR b) (oR a) (oR c)
  have B (a b c) := (F_ws.1 _ (oR_lt a) _ (oR_lt b) _ (oR_lt c)).2
  --> B : ∀ (a b c : ℕ), ty (oR a) (oR b) (oR c) = ty (oR a) (oR c) (oR b)
  have C (x y z a b) := F_ws.2 v hv (ty x y z) (Nat.mod_lt _ (by omega)) _ (oR_lt a) _ (oR_lt b)
  --> C : ∀ (x y z a b : ℕ), Wc v (ty x y z) (oR a) (oR b) = Wc v (ty x y z) (oR b) (oR a)
  simp only [kI, kap, Matrix.cons_val]
  refine ⟨?_, ?_, ?_⟩
  · simp only [A b a, C _ _ _ a b]; ring
  · simp only [A c b, B a c b, C _ _ _ b c]; ring
  · simp only [B _ e d, C _ _ _ d e]; ring
theorem c4_e (v s a b c d e) : c4 v s a b c d e = c1 v s a b c d e := by
  unfold c4; refine ite_eq_right_iff.2 fun h => ?_
  --> h : idx s a b c d e = 0  ⊢ (long)
  have K (a b c d e : ℕ) : ik v a b c d e = 1 / kap v a b c d e := by
    unfold ik; refine ite_eq_right_iff.2 fun h => ?_
    --> h : b ≤ a ∧ c ≤ b ∧ e ≤ d  ⊢ ikT v a b c d e = 1 / kap v a b c d e
    rw [ikT, if_pos h, rn_eq]
  simp only [c1, Rs, cc_z h, K, mul_zero, sub_zero, abs_zero, add_zero, sq_abs, mul_one_div]
theorem c5_e (v) {s a b c} (hs : s < 12) (ha : a < 93) (hb : b < a) (hc : c < b) : c5 v s a b c = ∑ d ∈ range 93, ∑ e ∈ range d, c1 v s a b c d e := by
  have K (k : ℕ) (G : ℕ → ℕ → ℝ) : ∑ p ∈ range 93, ∑ q ∈ range 93, clc k p q * G p q = ∑ j ∈ range (cln k), G (clq k j 0) (clq k j 1) := by
    simp only [clc, Nat.cast_sum, sum_mul]; rw [← sc3]
    --> ⊢ ∑ a ∈ range (cln k), ∑ b ∈ range 93, ∑ c ∈ range 93, ↑(if clq k a 0 = b ∧ clq k a 1 = c then 1 else 0) * G b c = …
    have A (j i) : clq k j i < 93 := Nat.mod_lt _ (by omega)
    simp [ite_and, A]
  simp only [c5, c4_e]
  --> ⊢ (∑ x ∈ range (cln (cls (s / 3) a b c)), if clq (cls (s / 3) a b c) x 1 < clq (cls (s / 3) a b c) x 0 then c1 v s a b c (clq (cls (s / 3) a b c) x 0) (clq (cls (s / 3) a b c) x 1) else 0) = …
  refine (K _ fun d e => if e < d then c1 v s a b c d e else 0).symm.trans (rc fun d hd => ?_)
  --> d : ℕ;  hd : d < 93
  --> ⊢ (∑ q ∈ range 93, ↑(clc (cls (s / 3) a b c) d q) * if q < d then c1 v s a b c d q else 0) = ∑ e ∈ range d, c1 v s a b c d e
  rw [rext hd.le fun i h _ => by simp [h.not_gt]]
  --> ⊢ (∑ i ∈ range d, ↑(clc (cls (s / 3) a b c) d i) * if i < d then c1 v s a b c d i else 0) = ∑ e ∈ range d, c1 v s a b c d e
  refine rc fun e he => ?_
  --> e : ℕ;  he : e < d
  --> ⊢ (↑(clc (cls (s / 3) a b c) d e) * if e < d then c1 v s a b c d e else 0) = c1 v s a b c d e
  rw [if_pos he]
  --> ⊢ ↑(clc (cls (s / 3) a b c) d e) * c1 v s a b c d e = c1 v s a b c d e
  rcases F_cls (s / 3) (by omega) a ha b hb c hc d hd e he with h | h
  --> h : sec (s / 3) a b c d e ≠ 1
  · rw [c1, if_pos (Or.inl h), mul_zero]
  --> h : clc (cls (s / 3) a b c) d e = 1
  · rw [h]; /-> ⊢ ↑1 * c1 v s a b c d e = c1 v s a b c d e -/ simp
theorem cin_e (v) {s} (hs : s < 12) : cin v s = 12 * ∑ a ∈ range 93, ∑ b ∈ range a, ∑ c ∈ range b, ∑ d ∈ range 93, ∑ e ∈ range d, c1 v s a b c d e := by
  rw [cin, mul_sum]; refine rc fun a ha => ?_
  --> a : ℕ;  ha : a < 93  ⊢ cinP (v * 1116 + s * 93 + a) = 12 * …
  rw [cinP, show (v * 1116 + s * 93 + a) / 1116 = v by omega, show (v * 1116 + s * 93 + a) / 93 % 12 = s by omega, show (v * 1116 + s * 93 + a) % 93 = a by omega]
  --> ⊢ 12 * ∑ b ∈ range a, ∑ c ∈ range b, c5 v s a b c = …
  exact congrArg _ (rc fun b hb => rc fun c hc => c5_e v hs ha hb hc)
def Srt (a b c d e : ℕ) := a < 93 ∧ b < a ∧ c < b ∧ d < 93 ∧ e < d
theorem cin_b {v s E x} (hv : v < 3) (hs : s < 12) (e1 : Elo v ≤ E) (e2 : E ≤ Ehi v) (an : An x)
    (z : ∀ a b c d e, Srt a b c d e → sec (s / 3) a b c d e ≠ 1 ∨ low (oR a) (oR b) (oR c) (oR d) (oR e) = 1 → x ![a, b, c, d, e] = 0) :
    2 * ∑ I ∈ PB 5, (RT v 1 s I - E * CT v 1 s I) * x I - ∑ I ∈ PB 5, kI v I * (x I * x I) ≤ cin v s := by
  rw [srt an an (kI_s hv), srt1 (fun i j a b I => by simp only [RT_a v 1 hs i j a b, CT_a v 1 hs i j a b]; ring) an, mul_left_comm, ← mul_sub, cin_e v hs]
  --> ⊢ 12 * (2 * ∑ a ∈ range 93, ∑ b ∈ range a, ∑ c ∈ range b, ∑ d ∈ range 93, ∑ e ∈ range d, (RT v 1 s ![a, b, c, d, e] - E * CT v 1 s ![a, b, c, d, e]) * x ![a, b, c, d, e] - ∑ a ∈ range 93, ∑ b ∈ range a, ∑ c ∈ range b, ∑ d ∈ range 93, ∑ e ∈ range d, kI v ![a, b, c, d, e] * (x ![a, b, c, d, e] * x ![a, b, c, d, e])) ≤ 12 * ∑ a ∈ range 93, ∑ b ∈ range a, ∑ c ∈ range b, ∑ d ∈ range 93, ∑ e ∈ range d, c1 v s a b c d e
  refine mul_le_mul_of_nonneg_left ?_ (by norm_num)
  --> ⊢ 2 * ∑ a ∈ range 93, ∑ b ∈ range a, ∑ c ∈ range b, ∑ d ∈ range 93, ∑ e ∈ range d, (RT v 1 s ![a, b, c, d, e] - E * CT v 1 s ![a, b, c, d, e]) * x ![a, b, c, d, e] - ∑ a ∈ range 93, ∑ b ∈ range a, ∑ c ∈ range b, ∑ d ∈ range 93, ∑ e ∈ range d, kI v ![a, b, c, d, e] * (x ![a, b, c, d, e] * x ![a, b, c, d, e]) ≤ ∑ a ∈ range 93, ∑ b ∈ range a, ∑ c ∈ range b, ∑ d ∈ range 93, ∑ e ∈ range d, c1 v s a b c d e
  simp only [mul_sum, ← sum_sub_distrib]
  --> ⊢ ∑ x_1 ∈ range 93, ∑ x_2 ∈ range x_1, ∑ x_3 ∈ range x_2, ∑ x_4 ∈ range 93, ∑ x_5 ∈ range x_4, (2 * ((RT v 1 s ![x_1, x_2, x_3, x_4, x_5] - E * CT v 1 s ![x_1, x_2, x_3, x_4, x_5]) * x ![x_1, x_2, x_3, x_4, x_5]) - kI v ![x_1, x_2, x_3, x_4, x_5] * (x ![x_1, x_2, x_3, x_4, x_5] * x ![x_1, x_2, x_3, x_4, x_5])) ≤ …
  refine rle fun a ha => rle fun b hb => rle fun c hc => rle fun d hd => rle fun e he => ?_
  --> a : ℕ;  ha : a < 93;  b : ℕ;  hb : b < a;  c : ℕ;  hc : c < b;  d : ℕ;  hd : d < 93;  e : ℕ
  --> he : e < d
  --> ⊢ 2 * ((RT v 1 s ![a, b, c, d, e] - E * CT v 1 s ![a, b, c, d, e]) * x ![a, b, c, d, e]) - kI v ![a, b, c, d, e] * (x ![a, b, c, d, e] * x ![a, b, c, d, e]) ≤ c1 v s a b c d e
  by_cases k : sec (s / 3) a b c d e ≠ 1 ∨ low (oR a) (oR b) (oR c) (oR d) (oR e) = 1
  --> k : sec (s / 3) a b c d e ≠ 1 ∨ low (oR a) (oR b) (oR c) (oR d) (oR e) = 1
  · rw [z a b c d e ⟨ha, hb, hc, hd, he⟩ k, c1, if_pos (k.imp_right .inl)]; /-> ⊢ 2 * ((RT v 1 s ![a, b, c, d, e] - E * CT v 1 s ![a, b, c, d, e]) * 0) - kI v ![a, b, c, d, e] * (0 * 0) ≤ 0 -/ simp
  --> k : ¬(sec (s / 3) a b c d e ≠ 1 ∨ low (oR a) (oR b) (oR c) (oR d) (oR e) = 1)
  have p : 0 < kap v (oR a) (oR b) (oR c) (oR d) (oR e) := by rcases kap_p hv a b c d e with h | h | h | h | h | h <;> first | exact h | omega
  rw [RT_e v 1 s, CT_e v 1 s, c1]; simp only [kI, Matrix.cons_val]
  generalize kap v _ _ _ _ _ = w at p ⊢; generalize x _ = y
  --> w : ℝ;  p : 0 < w;  y : ℝ  ⊢ (long)
  split_ifs with h
  --> h : sec (s / 3) a b c d e ≠ 1 ∨ low (oR a) (oR b) (oR c) (oR d) (oR e) = 1 ∨ idx s a b c d e + ln (lid s 0 c d e) + ln (lid s 0 b d e) + ln (lid s 1 b c e) + ln (lid s 1 b c d) + ln (lid s 0 a d e) + ln (lid s 1 a c e) + ln (lid s 1 a c d) + ln (lid s 1 a b e) + ln (lid s 1 a b d) + ln (lid s 3 a b c) = 0
  --> ⊢ 2 * ((Rs v 1 s a b c d e - E * cc v 1 s a b c d e) * y) - w * (y * y) ≤ 0
  · have h := (or_assoc.2 h).resolve_left k
    --> h : idx s a b c d e + ln (lid s 0 c d e) + ln (lid s 0 b d e) + ln (lid s 1 b c e) + ln (lid s 1 b c d) + ln (lid s 0 a d e) + ln (lid s 1 a c e) + ln (lid s 1 a c d) + ln (lid s 1 a b e) + ln (lid s 1 a b d) + ln (lid s 3 a b c) = 0
    simp only [Nat.add_eq_zero_iff] at h
    --> h : (((((((((idx s a b c d e = 0 ∧ ln (lid s 0 c d e) = 0) ∧ ln (lid s 0 b d e) = 0) ∧ ln (lid s 1 b c e) = 0) ∧ ln (lid s 1 b c d) = 0) ∧ ln (lid s 0 a d e) = 0) ∧ ln (lid s 1 a c e) = 0) ∧ ln (lid s 1 a c d) = 0) ∧ ln (lid s 1 a b e) = 0) ∧ ln (lid s 1 a b d) = 0) ∧ ln (lid s 3 a b c) = 0
    simp [Rs, Yc, h, cc_z (s := s) (a := a) (b := b) (c := c) (d := d) (e := e) (by omega)]; /-> ⊢ 0 ≤ w * (y * y) -/ exact mul_nonneg p.le (mul_self_nonneg _)
  --> h : ¬(sec (s / 3) a b c d e ≠ 1 ∨ low (oR a) (oR b) (oR c) (oR d) (oR e) = 1 ∨ idx s a b c d e + ln (lid s 0 c d e) + ln (lid s 0 b d e) + ln (lid s 1 b c e) + ln (lid s 1 b c d) + ln (lid s 0 a d e) + ln (lid s 1 a c e) + ln (lid s 1 a c d) + ln (lid s 1 a b e) + ln (lid s 1 a b d) + ln (lid s 3 a b c) = 0)
  --> ⊢ 2 * ((Rs v 1 s a b c d e - E * cc v 1 s a b c d e) * y) - w * (y * y) ≤ (|Rs v 1 s a b c d e - Ehi v * cc v 1 s a b c d e| + (Ehi v - Elo v) * |cc v 1 s a b c d e|) ^ 2 / w
  generalize Rs v 1 s a b c d e = r, cc v 1 s a b c d e = u
  --> r u : ℝ  ⊢ 2 * ((r - E * u) * y) - w * (y * y) ≤ (|r - Ehi v * u| + (Ehi v - Elo v) * |u|) ^ 2 / w
  have : |r - E * u| ≤ |r - Ehi v * u| + (Ehi v - Elo v) * |u| := (abs_sub_le _ (Ehi v * u) _).trans (by rw [← sub_mul, abs_mul, abs_of_nonneg (sub_nonneg.2 e2)]; /-> ⊢ |r - Ehi v * u| + (Ehi v - E) * |u| ≤ |r - Ehi v * u| + (Ehi v - Elo v) * |u| -/ gcongr)
  have := pow_le_pow_left₀ (abs_nonneg _) this 2
  --> this : |r - E * u| ^ 2 ≤ (|r - Ehi v * u| + (Ehi v - Elo v) * |u|) ^ 2
  rw [sq_abs] at this; rw [le_div_iff₀ p]; /-> this : (r - E * u) ^ 2 ≤ (|r - Ehi v * u| + (Ehi v - Elo v) * |u|) ^ 2  ⊢ (2 * ((r - E * u) * y) - w * (y * y)) * w ≤ (|r - Ehi v * u| + (Ehi v - Elo v) * |u|) ^ 2 -/ nlinarith [sq_nonneg (r - E * u - w * y)]
theorem Mx_e (o v) {g k l} (hg : g < 4) (hk : k < 3) (hl : l < 3) : ∑ I ∈ PB 5, CT v 0 (3 * g + k) I * (if o = 0 then RT v 2 (3 * g + l) else CT v 2 (3 * g + l)) I = Mx o v g k l := by
  rw [srt1 (CT_a _ _ (by omega)) (by split_ifs; exacts [RT_a _ _ (by omega), CT_a _ _ (by omega)]), Mx]
  --> ⊢ 12 * ∑ a ∈ range 93, ∑ b ∈ range a, ∑ c ∈ range b, ∑ d ∈ range 93, ∑ e ∈ range d, CT v 0 (3 * g + k) ![a, b, c, d, e] * … ![a, b, c, d, e] = 12 * ∑ a ∈ range 93, ∑ b ∈ range a, ∑ c ∈ range b, if row (3 * g + k) a b c = 0 then 0 else ∑ d ∈ range 93, ∑ e ∈ range d, if idx (3 * g + k) a b c d e = 0 then 0 else cc v 0 (3 * g + k) a b c d e * if o = 0 then Rs v 2 (3 * g + l) a b c d e else cc v 2 (3 * g + l) a b c d e
  refine congrArg _ (rc fun a ha => rc fun b hb => rc fun c hc => ?_)
  --> a : ℕ;  ha : a < 93;  b : ℕ;  hb : b < a;  c : ℕ;  hc : c < b
  --> ⊢ ∑ d ∈ range 93, ∑ e ∈ range d, CT v 0 (3 * g + k) ![a, b, c, d, e] * (if o = 0 then RT v 2 (3 * g + l) else CT v 2 (3 * g + l)) ![a, b, c, d, e] = if row (3 * g + k) a b c = 0 then 0 else ∑ d ∈ range 93, ∑ e ∈ range d, if idx (3 * g + k) a b c d e = 0 then 0 else cc v 0 (3 * g + k) a b c d e * if o = 0 then Rs v 2 (3 * g + l) a b c d e else cc v 2 (3 * g + l) a b c d e
  by_cases h : row (3 * g + k) a b c = 0
  --> h : row (3 * g + k) a b c = 0
  · rw [if_pos h]; /-> ⊢ ∑ d ∈ range 93, ∑ e ∈ range d, CT v 0 (3 * g + k) ![a, b, c, d, e] * (if o = 0 then RT v 2 (3 * g + l) else CT v 2 (3 * g + l)) ![a, b, c, d, e] = 0 -/ exact rz fun d _ => rz fun e _ => by rw [CT_e v 0 _, cc_z (if_pos h), zero_mul]
  --> h : ¬row (3 * g + k) a b c = 0
  rw [if_neg h]; refine rc fun d _ => rc fun e _ => ?_
  --> d : ℕ;  x✝¹ : d < 93;  e : ℕ;  x✝ : e < d
  --> ⊢ CT v 0 (3 * g + k) ![a, b, c, d, e] * (if o = 0 then RT v 2 (3 * g + l) else CT v 2 (3 * g + l)) ![a, b, c, d, e] = if idx (3 * g + k) a b c d e = 0 then 0 else cc v 0 (3 * g + k) a b c d e * if o = 0 then Rs v 2 (3 * g + l) a b c d e else cc v 2 (3 * g + l) a b c d e
  rw [CT_e v 0 _]
  --> ⊢ cc v 0 (3 * g + k) a b c d e * … = …
  by_cases h : idx (3 * g + k) a b c d e = 0
  --> h : idx (3 * g + k) a b c d e = 0
  · simp [h, cc_z h]
  --> h : ¬idx (3 * g + k) a b c d e = 0
  rw [if_neg h]; split_ifs
  --> h✝ : o = 0
  --> ⊢ cc v 0 (3 * g + k) a b c d e * RT v 2 (3 * g + l) ![a, b, c, d, e] = cc v 0 (3 * g + k) a b c d e * Rs v 2 (3 * g + l) a b c d e
  · rw [RT_e v 2 _]
  --> h✝ : ¬o = 0
  --> ⊢ cc v 0 (3 * g + k) a b c d e * CT v 2 (3 * g + l) ![a, b, c, d, e] = cc v 0 (3 * g + k) a b c d e * cc v 2 (3 * g + l) a b c d e
  · rw [CT_e v 2 _]

theorem Dl (x : Dom) : L2 x.1.1 := let ⟨_, _, _, a, _⟩ := x.2; a.l
theorem Dl2 (x : Dom) : L2 x.1.2 := let ⟨_, _, _, _, a⟩ := x.2; a.l
def bil (T : Dom → Fn) (l : ∀ x, L2 (T x)) (a : ∀ x y z, T (x + y) z = T x z + T y z) (m : ∀ (c : ℝ) x z, T (c • x) z = c * T x z) : LinearMap.BilinForm ℝ Dom :=
  LinearMap.mk₂ ℝ (fun x y => ip (T x) y.1.1) (fun x y z => by rw [funext (a x y)]; exact ip_add (l x) (l y) (Dl z)) (fun c x y => by rw [funext (m c x)]; /-> ⊢ ip (fun x_1 => c * T x x_1) (↑y).1 = c • ip (T x) (↑y).1 -/ exact ip_cm c)
    (fun x y z => by simp only [ips (T x)]; exact ip_add (Dl y) (Dl z) (l x)) (fun c x y => by simp only [ips (T x)]; /-> ⊢ ip (↑(c • y)).1 (T x) = c • ip (↑y).1 (T x) -/ exact ip_cm c)
def Nb := bil (·.1.1) Dl (fun _ _ _ => rfl) fun _ _ _ => rfl
def Hb := bil (·.1.2) Dl2 (fun _ _ _ => rfl) fun _ _ _ => rfl
theorem Al (x : Dom) : L2 (Ap x.1.1) := (Dl x).bd Vp_b
def Ab := bil (fun x => Ap x.1.1) Al (fun _ _ _ => mul_add ..) fun _ _ _ => mul_left_comm ..
theorem Nb_e (x y) : Nb x y = ip x.1.1 y.1.1 := rfl
theorem Hb_e (x y) : Hb x y = ip x.1.2 y.1.1 := rfl
theorem Ab_e (x y) : Ab x y = ip (Ap x.1.1) y.1.1 := rfl
theorem Nb_s (x y) : Nb x y = Nb y x := ips _ _
theorem Ab_s (x y) : Ab x y = Ab y x := by rw [Ab_e, Ab_e]; /-> ⊢ ip (Ap (↑x).1) (↑y).1 = ip (Ap (↑y).1) (↑x).1 -/ exact ic fun _ => by unfold Ap; /-> x✝ : Cf 5  ⊢ Vp 1 x✝ * (↑x).1 x✝ * (↑y).1 x✝ = Vp 1 x✝ * (↑y).1 x✝ * (↑x).1 x✝ -/ ring
theorem Hb_s (x y) : Hb x y = Hb y x := by
  obtain ⟨F, a, -, b, c⟩ := x.2; obtain ⟨G, d, -, e, f⟩ := y.2
  --> F : ℕ → Fn;  a : ∀ (n : ℕ), TF (F n);  b : Cv F (↑x).1;  c : Cv (fun n => Hop (F n)) (↑x).2
  --> G : ℕ → Fn;  d : ∀ (n : ℕ), TF (G n);  e : Cv G (↑y).1;  f : Cv (fun n => Hop (G n)) (↑y).2
  exact tendsto_nhds_unique (c.ip e) ((f.ip b).congr fun n => (Hop_h (d n) (a n)).eq (Hop_h (a n) (d n)) fun _ => by simp only [mul_comm])
def cL (I : Ix 5) : Dom →ₗ[ℝ] ℝ where
  toFun x := co x.1.1 I
  map_add' x y := ip_add (Dl x) (Dl y) (prl I)
  map_smul' c _ := ip_cm c
theorem cL_a (x : Dom) : An (cL · x) := fun i j h k I => by
  --> ⊢ (fun x_1 => (cL x_1) x) (I ∘ ⇑(Equiv.swap i j)) = -(fun x_1 => (cL x_1) x) I
  obtain ⟨F, -, a, b, -⟩ := x.2
  --> F : ℕ → Fn;  a : ∀ (n : ℕ), An (F n);  b : Cv F (↑x).1
  exact tendsto_nhds_unique (b.ip (.c (prl _))) ((b.ip (.c (prl I))).neg.congr fun n => ((a n).co i j h k I).symm)
def Φ (v t : ℕ) (s : Fin 12) : Dom := ⟨_, φ_dom (CT_a v t s.2)⟩
theorem φ_ip (c) {f} (l : L2 f) : ip f (φ c) = ∑ I ∈ PB 5, c I * co f I := by
  rw [ips]; /-> ⊢ ip (φ c) f = ∑ I ∈ PB 5, c I * co f I -/ exact (ip_ls _ _ (fun I _ => prl I) l).trans (by simp only [co, ips f])
theorem φ_co {c} (s : Sup c) (I) : co (φ c) I = c I := by
  refine (ip_ls _ _ (fun I _ => prl I) (prl I)).trans ?_
  --> ⊢ ∑ i ∈ PB 5, c i * ip (pr eb i) (pr eb I) = c I
  rw [sum_congr rfl fun J m => by rw [pr_o m]]; /-> ⊢ (∑ J ∈ PB 5, c J * if J = I then 1 else 0) = c I -/ simpa using fun h => (s I h).symm
theorem Φ_co (v t s I) : cL I (Φ v t s) = CT v t s I := φ_co (CT_s v t s) I
theorem Φ_lin {v t s} (a b : ℝ) (h : ∀ i, Numerics.val v t i = a * Numerics.val v 0 i + b * Numerics.val v 1 i) : Φ v t s = a • Φ v 0 s + b • Φ v 1 s := by
  have E (I) : CT v t s I = a * CT v 0 s I + b * CT v 1 s I := by unfold CT cc; rw [h]; split_ifs <;> ring
  ext x <;> simp only [Φ, Submodule.coe_add, Submodule.coe_smul, Prod.fst_add, Prod.snd_add, Prod.smul_fst, Prod.smul_snd, Pi.add_apply, Pi.smul_apply, smul_eq_mul, φ, Hφ, Wφ, E, add_mul, mul_assoc, sum_add_distrib, ← mul_sum]
  --> x : Cf 5  ⊢ (long)
  ring
theorem Φ_2 (v s) : Φ v 2 s = (-1:ℝ) • Φ v 0 s + (2:ℝ) • Φ v 1 s := Φ_lin _ _ fun i => by simp only [Numerics.val, rn_eq]; /-> ⊢ (if i = 0 ∨ act v i = 0 then 0 else vF i + ↑2 * if v < 2 then lam v * vX i + bet v (own i) * vF i else 0) = (-1 * if i = 0 ∨ act v i = 0 then 0 else vF i + ↑0 * if v < 2 then lam v * vX i + bet v (own i) * vF i else 0) + 2 * if i = 0 ∨ act v i = 0 then 0 else vF i + ↑1 * if v < 2 then lam v * vX i + bet v (own i) * vF i else 0 -/ split_ifs <;> push_cast <;> ring
theorem Φ_0 (t s) : Φ 2 t s = Φ 2 0 s := (Φ_lin 1 0 fun i => by simp [Numerics.val]).trans (by simp)
def Rb (v t : ℕ) (s : Fin 12) (E : ℝ) (y : Dom) := Hb (Φ v t s) y + lam v * Ab (Φ v 0 s) y - lam v * av v * Nb (Φ v 0 s) y - E * Nb (Φ v t s) y
theorem Rb_e (v t s E) : ∃ r, L2 r ∧ (∀ y : Dom, ip r y.1.1 = Rb v t s E y) ∧ ∀ I, co r I = RT v t s I - E * CT v t s I := by
  have a := Dl2 (Φ v t s); have b := (Al (Φ v 0 s)).cm (lam v); have c := (Dl (Φ v 0 s)).cm (lam v * av v); have d := (Dl (Φ v t s)).cm E
  --> a : L2 (↑(Φ v t s)).2;  b : L2 fun x => lam v * Ap (↑(Φ v 0 s)).1 x
  --> c : L2 fun x => lam v * av v * (↑(Φ v 0 s)).1 x;  d : L2 fun x => E * (↑(Φ v t s)).1 x
  refine ⟨_, ((a.ad b).sb c).sb d, fun y => ?_, fun I => ?_⟩
  --> y : ↥Dom
  --> ⊢ ip (fun x => (↑(Φ v t s)).2 x + lam v * Ap (↑(Φ v 0 s)).1 x - lam v * av v * (↑(Φ v 0 s)).1 x - E * (↑(Φ v t s)).1 x) (↑y).1 = Rb v t s E y
  · rw [ip_sub ((a.ad b).sb c) d (Dl y), ip_sub (a.ad b) c (Dl y), ip_add a b (Dl y)]; simp only [ip_cm]; /-> ⊢ ip (↑(Φ v t s)).2 (↑y).1 + lam v * ip (Ap (↑(Φ v 0 s)).1) (↑y).1 - lam v * av v * ip (↑(Φ v 0 s)).1 (↑y).1 - E * ip (↑(Φ v t s)).1 (↑y).1 = Rb v t s E y -/ rfl
  --> I : Ix 5
  --> ⊢ co (fun x => (↑(Φ v t s)).2 x + lam v * Ap (↑(Φ v 0 s)).1 x - lam v * av v * (↑(Φ v 0 s)).1 x - E * (↑(Φ v t s)).1 x) I = RT v t (↑s) I - E * CT v t (↑s) I
  have l := prl I
  --> l : L2 (pr eb I)
  rw [co, ip_sub ((a.ad b).sb c) d l, ip_sub (a.ad b) c l, ip_add a b l]; simp only [ip_cm, Φ]
  --> ⊢ ip (Hφ (CT v t ↑s)) (pr eb I) + lam v * ip (Ap (φ (CT v 0 ↑s))) (pr eb I) - lam v * av v * ip (φ (CT v 0 ↑s)) (pr eb I) - E * ip (φ (CT v t ↑s)) (pr eb I) = RT v t (↑s) I - E * CT v t (↑s) I
  unfold Hφ Ap; simp only [Vφ two_pos, Vφ one_lt_two]
  --> ⊢ ip (fun x => ∑ i, Wφ 2 (CT v t ↑s) i 0 x + ∑ p ∈ prs, Wφ 0 (CT v t ↑s) p.1 p.2 x) (pr eb I) + lam v * ip (fun x => ∑ p ∈ prs, Wφ 1 (CT v 0 ↑s) p.1 p.2 x) (pr eb I) - … - E * ip (φ (CT v t ↑s)) (pr eb I) = RT v t (↑s) I - E * CT v t (↑s) I
  rw [ip_add (.sum _ fun _ _ => Wφ_l (by omega) ..) (.sum _ fun _ _ => Wφ_l (by omega) ..) l]
  --> ⊢ ip (fun x => ∑ i, Wφ 2 (CT v t ↑s) i 0 x) (pr eb I) + ip (fun x => ∑ i ∈ prs, Wφ 0 (CT v t ↑s) i.1 i.2 x) (pr eb I) + … - … - E * ip (φ (CT v t ↑s)) (pr eb I) = RT v t (↑s) I - E * CT v t (↑s) I
  iterate 3 rw [ip_sum _ (fun _ _ => Wφ_l (by omega) _ _ _) l]
  --> ⊢ ∑ i, ip (Wφ 2 (CT v t ↑s) i 0) (pr eb I) + ∑ i ∈ prs, ip (Wφ 0 (CT v t ↑s) i.1 i.2) (pr eb I) + lam v * ∑ i ∈ prs, ip (Wφ 1 (CT v 0 ↑s) i.1 i.2) (pr eb I) - … - E * ip (φ (CT v t ↑s)) (pr eb I) = RT v t (↑s) I - E * CT v t (↑s) I
  simp (disch := omega) only [← co.eq_1, φ_co (CT_s _ _ _), Wφ_co (k := 0) (by omega) (CT_s _ _ _), Wφ_co (k := 1) (by omega) (CT_s _ _ _), Wφ_co (k := 2) (by omega) (CT_s _ _ _),
    Yu_2 _ _ _ _ (Fin.succAbove_ne _ _) (CT_s _ _ _), RT, rr, sum_add_distrib, mul_sum, add_assoc]
def Bq (v : ℕ) (E : ℝ) (y : Dom) := Hb y y + lam v * Ab y y - (E + lam v * av v) * Nb y y
theorem ip0 (f : Fn) : 0 ≤ ip f f := integral_nonneg fun _ => mul_self_nonneg _
theorem thmB {v E} (s : Fin 12) (hv : v < 3) (e1 : Elo v ≤ E) (e2 : E ≤ Ehi v) (y : Dom)
    (z : ∀ a b c d e, Srt a b c d e → sec (s / 3) a b c d e ≠ 1 ∨ low (oR a) (oR b) (oR c) (oR d) (oR e) = 1 → cL ![a, b, c, d, e] y = 0) :
    2 * Rb v 1 s E y - (cin v s + ctl v s) ≤ Bq v E y := by
  obtain ⟨r, l, r1, r2⟩ := Rb_e v 1 s E
  --> r : Cf 5 → ℝ;  l : L2 r;  r1 : ∀ (y : ↥Dom), ip r (↑y).1 = Rb v 1 s E y
  --> r2 : ∀ (I : Ix 5), co r I = RT v 1 (↑s) I - E * CT v 1 (↑s) I
  obtain ⟨F, a, an, b, c⟩ := y.2
  --> F : ℕ → Fn;  a : ∀ (n : ℕ), TF (F n);  an : ∀ (n : ℕ), An (F n);  b : Cv F (↑y).1
  --> c : Cv (fun n => Hop (F n)) (↑y).2
  have T (I) : Tendsto (fun n => co (F n) I) atTop (𝓝 (cL I y)) := b.ip (.c (prl I))
  have A := le_of_tendsto_of_tendsto' (((((Cv.c l).ip b).const_mul 2).add (tendsto_finset_sum (PB 5) fun I _ => (((T I).pow 2).const_mul (kI v I)).sub ((T I).const_mul (2 * co r I)))).sub_const _)
    (((c.ip b).add (((b.bd Vp_b).ip b).const_mul (lam v))).sub ((b.ip b).const_mul _)) fun n => thmA hv (a n) (an n) (CT_s v 1 s) (CT_s v 0 s) l fun I m => by simp [r2, RT, CT_s _ _ _ I m]
  --> A : 2 * ip r (↑y).1 + ∑ c ∈ PB 5, (kI v c * (cL c) y ^ 2 - 2 * co r c * (cL c) y) - tail (lam v) (CT v 1 ↑s) (CT v 0 ↑s) ≤ ip (↑y).2 (↑y).1 + lam v * ip (fun x => Vp 1 x * (↑y).1 x) (↑y).1 - (Ehi v + lam v * av v) * ip (↑y).1 (↑y).1
  have B := cin_b hv s.2 e1 e2 (cL_a y) z
  --> B : 2 * ∑ I ∈ PB 5, (RT v 1 (↑s) I - E * CT v 1 (↑s) I) * (cL I) y - ∑ I ∈ PB 5, kI v I * ((cL I) y * (cL I) y) ≤ cin v ↑s
  simp only [r1, r2, tail_e v s.2, sum_sub_distrib, sq, mul_assoc (2:ℝ), ← mul_sum] at A
  --> A : 2 * Rb v 1 s E y + (∑ x ∈ PB 5, kI v x * ((cL x) y * (cL x) y) - 2 * ∑ i ∈ PB 5, (RT v 1 (↑s) i - E * CT v 1 (↑s) i) * (cL i) y) - ctl v ↑s ≤ …
  rw [Bq, Hb_e, Ab_e, Nb_e]; unfold Ap
  --> ⊢ … ≤ ip (↑y).2 (↑y).1 + lam v * ip (fun x => Vp 1 x * (↑y).1 x) (↑y).1 - (E + lam v * av v) * ip (↑y).1 (↑y).1
  linarith [mul_le_mul_of_nonneg_right e2 (ip0 y.1.1)]
def st (g : Fin 4) (k : Fin 3) : Fin 12 := ⟨3 * g + k, by omega⟩
theorem Rb_M (v g k l E) : Rb v 2 (st g l) E (Φ v 0 (st g k)) = Mx 0 v g k l - E * Mx 1 v g k l := by
  obtain ⟨r, h, r1, r2⟩ := Rb_e v 2 (st g l) E
  --> r : Cf 5 → ℝ;  h : L2 r;  r1 : ∀ (y : ↥Dom), ip r (↑y).1 = Rb v 2 (st g l) E y
  --> r2 : ∀ (I : Ix 5), co r I = RT v 2 (↑(st g l)) I - E * CT v 2 (↑(st g l)) I
  rw [← r1, ← Mx_e 0 v g.2 k.2 l.2, ← Mx_e 1 v g.2 k.2 l.2]; refine (φ_ip _ h).trans ?_
  --> ⊢ ∑ I ∈ PB 5, CT v 0 (↑(st g k)) I * co r I = ∑ I ∈ PB 5, CT v 0 (3 * ↑g + ↑k) I * (if 0 = 0 then RT v 2 (3 * ↑g + ↑l) else CT v 2 (3 * ↑g + ↑l)) I - E * ∑ I ∈ PB 5, CT v 0 (3 * ↑g + ↑k) I * (if 1 = 0 then RT v 2 (3 * ↑g + ↑l) else CT v 2 (3 * ↑g + ↑l)) I
  simp only [r2, if_true, one_ne_zero, if_false, st]; /-> ⊢ ∑ I ∈ PB 5, CT v 0 (3 * ↑g + ↑k) I * (RT v 2 (3 * ↑g + ↑l) I - E * CT v 2 (3 * ↑g + ↑l) I) = ∑ x ∈ PB 5, CT v 0 (3 * ↑g + ↑k) x * RT v 2 (3 * ↑g + ↑l) x - E * ∑ x ∈ PB 5, CT v 0 (3 * ↑g + ↑k) x * CT v 2 (3 * ↑g + ↑l) x -/ sr
def qb (E : ℝ) (x y : Dom) := Hb x y - E * Nb x y
theorem thmC {v E} (g : Fin 4) (hv : v < 3) (e1 : Elo v ≤ E) (e2 : E ≤ Ehi v) (x : Dom) (z : ∀ a b c d e, Srt a b c d e → sec g a b c d e ≠ 1 → cL ![a, b, c, d, e] x = 0) :
    ∃ c : Fin 3 → ℝ, 0 ≤ Bq v E x + ∑ k, (2 * c k * qb E (Φ v 1 (st g k) - Φ v 0 (st g k)) x - c k ^ 2 / 1000000000) := by
  obtain ⟨c, hc⟩ := (Matrix.mulVec_surjective_iff_isUnit (A := .of fun k l : Fin 3 => cr v g k l)).2 ((Matrix.isUnit_iff_isUnit_det _).2 (Ne.isUnit (by rw [Matrix.det_fin_three]; exact F_det.2 v hv g g.2)))
    fun k => cL ![rf g k 0, rf g k 1, rf g k 2, rf g k 3, rf g k 4] x
  --> c : Fin 3 → ℝ
  --> hc : (Matrix.of fun k l => cr v ↑g ↑k ↑l).mulVec c = fun k => (cL ![rf (↑g) (↑k) 0, rf (↑g) (↑k) 1, rf (↑g) (↑k) 2, rf (↑g) (↑k) 3, rf (↑g) (↑k) 4]) x
  use c
  --> ⊢ 0 ≤ Bq v E x + ∑ k, (2 * c k * qb E (Φ v 1 (st g k) - Φ v 0 (st g k)) x - c k ^ 2 / 1000000000)
  have s3 (k) : (st g k).1 / 3 = g := by simp only [st]; /-> ⊢ (3 * ↑g + ↑k) / 3 = ↑g -/ omega
  obtain ⟨y, hy⟩ : ∃ y, y = x - ∑ k, c k • Φ v 0 (st g k) := ⟨_, rfl⟩
  have Z (a b c' d e) (h : Srt a b c' d e) (k : sec g a b c' d e ≠ 1 ∨ low (oR a) (oR b) (oR c') (oR d) (oR e) = 1) : cL ![a, b, c', d, e] y = 0 := by
    have H := h; unfold Srt at H
    --> H : a < 93 ∧ b < a ∧ c' < b ∧ d < 93 ∧ e < d
    have b5 : a < 93 ∧ b < 93 ∧ c' < 93 ∧ d < 93 ∧ e < 93 := by omega
    simp only [hy, map_sub, map_sum, map_smul, Φ_co, CT_e v 0 _ b5, sub_eq_zero, smul_eq_mul]
    --> ⊢ (cL ![a, b, c', d, e]) x = ∑ x, c x * cc v 0 (↑(st g x)) a b c' d e
    by_cases n : sec g a b c' d e = 1
    --> n : sec (↑g) a b c' d e = 1
    · have k := k.resolve_left (not_not.2 n); have l := low_e k
      --> k : low (oR a) (oR b) (oR c') (oR d) (oR e) = 1;  l : a < 11 ∧ b < 11 ∧ c' < 11 ∧ d < 11 ∧ e < 11
      obtain ⟨kk, rfl, rfl, rfl, rfl, rfl⟩ : ∃ k : Fin 3, a = rf g k 0 ∧ b = rf g k 1 ∧ c' = rf g k 2 ∧ d = rf g k 3 ∧ e = rf g k 4 := by
        rcases F_low g g.2 a l.1 b (by omega) c' (by omega) d (by omega) e (by omega) with h | h | h | h | h
        --> h : sec (↑g) a b c' d e ≠ 1
        exacts [absurd n h, absurd k h, ⟨0, h⟩, ⟨1, h⟩, ⟨2, h⟩]
      --> ⊢ (cL ![rf (↑g) (↑kk) 0, rf (↑g) (↑kk) 1, rf (↑g) (↑kk) 2, rf (↑g) (↑kk) 3, rf (↑g) (↑kk) 4]) x = ∑ x, c x * cc v 0 (↑(st g x)) (rf (↑g) (↑kk) 0) (rf (↑g) (↑kk) 1) (rf (↑g) (↑kk) 2) (rf (↑g) (↑kk) 3) (rf (↑g) (↑kk) 4)
      exact (congrFun hc kk).symm.trans (by simp only [Matrix.mulVec, dotProduct, Matrix.of_apply, cr, st, mul_comm (c _)])
    --> n : ¬sec (↑g) a b c' d e = 1
    · rw [z _ _ _ _ _ h n]; /-> ⊢ 0 = ∑ x, c x * cc v 0 (↑(st g x)) a b c' d e -/ exact (sum_eq_zero fun k _ => by rw [cc_z (by_contra fun i => n (s3 k ▸ (lstF i).1)), mul_zero]).symm
  obtain ⟨t1, t2⟩ := F_th v hv g g.2
  --> t1 : th v (↑g) 0 + th v (↑g) 1 + th v (↑g) 2 = 1;  t2 : ∀ k < 3, 0 < th v (↑g) k
  have B (k : Fin 3) (t : ℝ) : 0 ≤ th v g k * Bq v E y + 2 * t * Rb v 1 (st g k) E y + t ^ 2 * ((cin v (3 * g + k) + ctl v (3 * g + k)) / th v g k) := by
    refine (dense_compl_singleton (0:ℝ)).induction (P := fun t => 0 ≤ th v g k * Bq v E y + 2 * t * Rb v 1 (st g k) E y + t ^ 2 * ((cin v (3 * g + k) + ctl v (3 * g + k)) / th v g k)) (fun t (h : t ≠ 0) => ?_) (isClosed_le continuous_const (by fun_prop)) t
    --> h : t ≠ 0
    have p := t2 k k.2
    --> p : 0 < th v ↑g ↑k
    have := sub_nonneg.2 (thmB (st g k) hv e1 e2 ((-th v g k / t) • y) (by rw [s3]; intro a b c d e h k; /-> hc : (Matrix.of fun k l => cr v ↑g ↑k ↑l).mulVec c✝ = fun k => (cL ![rf (↑g) (↑k) 0, rf (↑g) (↑k) 1, rf (↑g) (↑k) 2, rf (↑g) (↑k) 3, rf (↑g) (↑k) 4]) x;  hy : y = x - ∑ k, c✝ k • Φ v 0 (st g k);  p : 0 < th v ↑g ↑k✝;  a b c d e : ℕ;  h : Srt a b c d e;  k : sec (↑g) a b c d e ≠ 1 ∨ low (oR a) (oR b) (oR c) (oR d) (oR e) = 1  ⊢ (cL ![a, b, c, d, e]) ((-th v ↑g ↑k✝ / t) • y) = 0 -/ rw [map_smul, Z a b c d e h k, smul_zero]))
    --> this : 0 ≤ Bq v E ((-th v ↑g ↑k / t) • y) - (2 * Rb v 1 (st g k) E ((-th v ↑g ↑k / t) • y) - (cin v ↑(st g k) + ctl v ↑(st g k)))
    refine (mul_nonneg (show 0 ≤ t ^ 2 / th v g k by positivity) this).trans_eq ?_
    --> ⊢ t ^ 2 / th v ↑g ↑k * (Bq v E ((-th v ↑g ↑k / t) • y) - (2 * Rb v 1 (st g k) E ((-th v ↑g ↑k / t) • y) - (cin v ↑(st g k) + ctl v ↑(st g k)))) = …
    simp only [Bq, Rb, map_smul, LinearMap.smul_apply, smul_eq_mul, show (st g k).1 = 3 * g + k from rfl]; field_simp; ring
  have M : 0 ≤ ∑ k : Fin 3, ∑ l : Fin 3, c k * Mf v g E k l * c l := by
    obtain ⟨a, b⟩ := F_fin v hv g g.2
    --> a : psd 3 fun k l => Mf v (↑g) (Elo v) k l;  b : psd 3 fun k l => Mf v (↑g) (Ehi v) k l
    have a := a fun i => c (Fin.ofNat 3 i); have b := b fun i => c (Fin.ofNat 3 i)
    --> a : 0 ≤ ∑ i ∈ range 3, ∑ j ∈ range 3, c (Fin.ofNat 3 i) * (fun k l => Mf v (↑g) (Elo v) k l) i j * c (Fin.ofNat 3 j)
    --> b : 0 ≤ ∑ i ∈ range 3, ∑ j ∈ range 3, c (Fin.ofNat 3 i) * (fun k l => Mf v (↑g) (Ehi v) k l) i j * c (Fin.ofNat 3 j)
    simp only [sum_range, Fin.ofNat_val_eq_self] at a b
    --> a : 0 ≤ ∑ x, ∑ x_1, c x * Mf v (↑g) (Elo v) ↑x ↑x_1 * c x_1
    --> b : 0 ≤ ∑ x, ∑ x_1, c x * Mf v (↑g) (Ehi v) ↑x ↑x_1 * c x_1
    obtain ⟨p, q, p0, q0, h, rfl⟩ := (Convex.mem_Icc (e1.trans e2)).1 ⟨e1, e2⟩
    --> p q : ℝ;  p0 : 0 ≤ p;  q0 : 0 ≤ q;  h : p + q = 1;  e1 : Elo v ≤ p * Elo v + q * Ehi v
    --> e2 : p * Elo v + q * Ehi v ≤ Ehi v
    --> B : ∀ (k : Fin 3) (t : ℝ), 0 ≤ th v ↑g ↑k * Bq v (p * Elo v + q * Ehi v) y + 2 * t * Rb v 1 (st g k) (p * Elo v + q * Ehi v) y + …
    --> ⊢ 0 ≤ ∑ k, ∑ l, c k * Mf v (↑g) (p * Elo v + q * Ehi v) ↑k ↑l * c l
    refine (add_nonneg (mul_nonneg p0 a) (mul_nonneg q0 b)).trans_eq ?_
    --> ⊢ p * ∑ x, ∑ x_1, c x * Mf v (↑g) (Elo v) ↑x ↑x_1 * c x_1 + q * ∑ x, ∑ x_1, c x * Mf v (↑g) (Ehi v) ↑x ↑x_1 * c x_1 = …
    rw [eq_sub_of_add_eq h]; simp only [Mf, Fin.sum_univ_three]; ring
  simp only [Mf, ← Rb_M] at M
  --> M : 0 ≤ ∑ x, ∑ x_1, c x * (Rb v 2 (st g x_1) E (Φ v 0 (st g x)) - if ↑x = ↑x_1 then (cin v (3 * ↑g + ↑x) + ctl v (3 * ↑g + ↑x)) / th v ↑g ↑x + 1 / 1000000000 else 0) * c x_1
  refine (add_nonneg M (sum_nonneg (s := univ) fun k _ => B k (c k))).trans_eq ?_
  --> ⊢ ∑ x, ∑ x_1, c x * (Rb v 2 (st g x_1) E (Φ v 0 (st g x)) - if ↑x = ↑x_1 then (cin v (3 * ↑g + ↑x) + ctl v (3 * ↑g + ↑x)) / th v ↑g ↑x + 1 / 1000000000 else 0) * c x_1 + ∑ i, (th v ↑g ↑i * Bq v E y + 2 * c i * Rb v 1 (st g i) E y + c i ^ 2 * ((cin v (3 * ↑g + ↑i) + ctl v (3 * ↑g + ↑i)) / th v ↑g ↑i)) = …
  rw [eq_add_of_sub_eq hy.symm]
  --> ⊢ … = Bq v E (y + ∑ k, c k • Φ v 0 (st g k)) + ∑ k, (2 * c k * qb E (Φ v 1 (st g k) - Φ v 0 (st g k)) (y + ∑ k, c k • Φ v 0 (st g k)) - c k ^ 2 / 1000000000)
  simp only [Fin.sum_univ_three, Fin.val_zero, Fin.val_one, Fin.val_two, Rb, Bq, qb, Φ_2, map_add, map_sub, map_smul, LinearMap.add_apply, LinearMap.sub_apply, LinearMap.smul_apply, smul_eq_mul,
    Hb_s y (Φ _ _ _), Ab_s y (Φ _ _ _), Nb_s y (Φ _ _ _), eq_sub_of_add_eq' t1]
  norm_num; ring
end
section
def pot (x : Cf 5) := Vp 0 x - ∑ i, 19 / ‖x i‖
def dens (a b c : ℝ) (f : Fn) (x : Cf 5) := a * (∑ i, ∑ k, D (vv i k) f x ^ 2) / 2 + (a * pot x + b * Vp 1 x + c) * f x ^ 2
def Qf (a b c : ℝ) (f : Fn) := a * ip (Hop f) f + b * ip (Ap f) f + c * ip f f
theorem Qf_h (a b c) {f} (h : TF f) : HI volume (dens a b c f) (Qf a b c f) :=
  ((((Hop_h h h).mul a).add (((h.l.bd Vp_b).h h.l).mul b)).add ((h.l.h h.l).mul c)).cg (fun x => by simp only [dens, pot, Fin.sum_univ_five, sq]; ring) rfl
abbrev Iso := Space ≃ₗᵢ[ℝ] Space
def TT (T : Iso) (f : Fn) : Fn := fun x => f fun i => T (x i)
def TL (T : Iso) : Cf 5 ≃L[ℝ] Cf 5 := .piCongrRight fun _ => T.toContinuousLinearEquiv
theorem TL_p (T : Iso) : MeasurePreserving (TL T).toHomeomorph.toMeasurableEquiv := volume_preserving_pi fun _ => T.measurePreserving
theorem TF.T {f} (h : TF f) (T) : TF (TT T f) := ⟨h.s.comp (TL T).contDiff, h.c.comp_homeomorph (TL T).toHomeomorph⟩
theorem An.T {f} (h : An f) (T) : An (TT T f) := fun i j a b x => h i j a b fun i => T (x i)
theorem Qf_T (a b c) {f} (h : TF f) (T) : Qf a b c (TT T f) = Qf a b c f := by
  refine (Qf_h a b c (h.T T)).eq ((Qf_h a b c h).mp (TL_p T)) fun x => ?_
  --> x : Cf 5  ⊢ dens a b c (TT T f) x = dens a b c f ((TL T).toHomeomorph.toMeasurableEquiv x)
  show _ = dens a b c f fun i => T (x i)
  --> ⊢ dens a b c (TT T f) x = dens a b c f fun i => T (x i)
  simp only [dens, pot, Vp, ← map_sub T, T.norm_map]; congr 3
  --> ⊢ ∑ i, ∑ k, D (vv i k) (TT T f) x ^ 2 = ∑ i, ∑ k, (D (vv i k) f fun i => T (x i)) ^ 2
  refine sum_congr rfl fun i _ => ?_
  --> i : Fin 5;  x✝ : i ∈ univ
  --> ⊢ ∑ k, D (vv i k) (TT T f) x ^ 2 = ∑ k, (D (vv i k) f fun i => T (x i)) ^ 2
  let L : Space →L[ℝ] ℝ := (fderiv ℝ f fun i => T (x i)).comp (ContinuousLinearMap.single ℝ (fun _ => Space) i)
  have K (b : OrthonormalBasis (Fin 3) ℝ Space) := b.norm_dual L
  --> K : ∀ (b : OrthonormalBasis (Fin 3) ℝ Space), ‖L‖ ^ 2 = ∑ i, L (b i) ^ 2
  have A (k) : D (vv i k) (TT T f) x = L (T (e3 k)) := D_eq (h.T T).s.df (hdc (D_line h.s.df (Pi.single i (T (e3 k))) fun i => T (x i)) (fun t => congrArg f (funext fun j => by
    --> k : Fin 3;  t : ℝ;  j : Fin 5
    --> ⊢ ((fun i => T (x i)) + t • Pi.single i (T (e3 k))) j = T ((x + t • vv i k) j)
    by_cases e : j = i <;> simp [vv, e])) rfl)
  have := (K ((EuclideanSpace.basisFun _ _).map T)).symm.trans (K (EuclideanSpace.basisFun _ _))
  --> this : ∑ i, L (((EuclideanSpace.basisFun (Fin 3) ℝ).map T) i) ^ 2 = ∑ i, L ((EuclideanSpace.basisFun (Fin 3) ℝ) i) ^ 2
  simp only [OrthonormalBasis.map_apply, EuclideanSpace.basisFun_apply] at this
  --> this : ∑ x, L (T (EuclideanSpace.single x 1)) ^ 2 = ∑ x, L (EuclideanSpace.single x 1) ^ 2
  simp only [A]; /-> ⊢ ∑ x, L (T (e3 x)) ^ 2 = ∑ k, (D (vv i k) f fun i => T (x i)) ^ 2 -/ exact this
def rfl3 (i : Fin 3) : Iso := .piLpCongrRight 2 fun k => if k = i then .neg ℝ else .refl ℝ ℝ
theorem rfl3_a (i x k) : rfl3 i x k = if k = i then -x k else x k := by by_cases h : k = i <;> simp [rfl3, h]
def Par (i : Fin 3) (s : ℕ) (f : Fn) := ∀ x : Cf 5, f (fun j => rfl3 i (x j)) = (-1) ^ s * f x
theorem splt {a b c f} (i) (h : TF f) (an : An f) (H : ∀ (s : Fin 2) g, TF g → An g → Par i s g → (∀ j t, Par j t f → Par j t g) → 0 ≤ Qf a b c g) : 0 ≤ Qf a b c f := by
  have T (t : ℝ) := h.add ((h.T (rfl3 i)).cm t)
  --> T : ∀ (t : ℝ), TF fun x => f x + t * TT (rfl3 i) f x
  have K (s : Fin 2) := H s _ (T ((-1) ^ s.1)) (an.add ((an.T _).cm _)) (fun x => by
    --> s : Fin 2;  x : Cf 5
    --> ⊢ ((f fun j => (rfl3 i) (x j)) + (-1) ^ ↑s * TT (rfl3 i) f fun j => (rfl3 i) (x j)) = (-1) ^ ↑s * (f x + (-1) ^ ↑s * TT (rfl3 i) f x)
    have (y : Space) : rfl3 i (rfl3 i y) = y := by ext k; simp only [rfl3_a]; /-> k : Fin 3  ⊢ (if k = i then -if k = i then -y.ofLp k else y.ofLp k else if k = i then -y.ofLp k else y.ofLp k) = y.ofLp k -/ split_ifs <;> simp
    fin_cases s <;> simp [TT, this, add_comm]) fun j t p x => by
    --> s : Fin 2;  j : Fin 3;  t : ℕ;  p : Par j t f;  x : Cf 5
    --> ⊢ ((f fun j_1 => (rfl3 j) (x j_1)) + (-1) ^ ↑s * TT (rfl3 i) f fun j_1 => (rfl3 j) (x j_1)) = (-1) ^ t * (f x + (-1) ^ ↑s * TT (rfl3 i) f x)
    have (y : Space) : rfl3 i (rfl3 j y) = rfl3 j (rfl3 i y) := by ext k; simp only [rfl3_a]; /-> k : Fin 3  ⊢ (if k = i then -if k = j then -y.ofLp k else y.ofLp k else if k = j then -y.ofLp k else y.ofLp k) = if k = j then -if k = i then -y.ofLp k else y.ofLp k else if k = i then -y.ofLp k else y.ofLp k -/ split_ifs <;> simp
    simp only [TT, this]; rw [p x, p]; /-> ⊢ (-1) ^ t * f x + (-1) ^ ↑s * ((-1) ^ t * f fun i_1 => (rfl3 i) (x i_1)) = (-1) ^ t * (f x + (-1) ^ ↑s * f fun i_1 => (rfl3 i) (x i_1)) -/ ring
  --> K : ∀ (s : Fin 2), 0 ≤ Qf a b c fun x => f x + (-1) ^ ↑s * TT (rfl3 i) f x
  have E := ((Qf_h a b c (T 1)).add (Qf_h a b c (T (-1)))).eq (((Qf_h a b c h).add (Qf_h a b c (h.T (rfl3 i)))).mul 2) fun x => by
    --> x : Cf 5
    --> ⊢ dens a b c (fun x => f x + 1 * TT (rfl3 i) f x) x + dens a b c (fun x => f x + -1 * TT (rfl3 i) f x) x = 2 * (dens a b c f x + dens a b c (TT (rfl3 i) f) x)
    simp only [dens, D_add h.s.df ((h.T _).cm _).s.df, D_cm (h.T _).s.df, Fin.sum_univ_five, Fin.sum_univ_three]; ring
  --> E : ((Qf a b c fun x => f x + 1 * TT (rfl3 i) f x) + Qf a b c fun x => f x + -1 * TT (rfl3 i) f x) = 2 * (Qf a b c f + Qf a b c (TT (rfl3 i) f))
  have A := K 0; have B := K 1
  --> A : 0 ≤ Qf a b c fun x => f x + (-1) ^ ↑0 * TT (rfl3 i) f x
  --> B : 0 ≤ Qf a b c fun x => f x + (-1) ^ ↑1 * TT (rfl3 i) f x
  simp only [Fin.val_zero, Fin.val_one, pow_zero, pow_one] at A B
  --> A : 0 ≤ Qf a b c fun x => f x + 1 * TT (rfl3 i) f x
  --> B : 0 ≤ Qf a b c fun x => f x + -1 * TT (rfl3 i) f x
  linarith [Qf_T a b c h (rfl3 i)]
theorem toSec {a b c} (H : ∀ (g : Fin 4) f, TF f → An f → (∀ i : Fin 3, Par i (if i.1 < g then 1 else 0) f) → 0 ≤ Qf a b c f) {f} (h : TF f) (an : An f) : 0 ≤ Qf a b c f := by
  refine splt 0 h an fun x f h an p0 _ => splt 1 h an fun y f h an p1 k => splt 2 h an fun z f h an p2 l => ?_
  --> h✝² : TF f✝²;  an✝² : An f✝²;  x : Fin 2;  h✝¹ : TF f✝¹;  an✝¹ : An f✝¹;  p0 : Par 0 (↑x) f✝¹
  --> x✝ : ∀ (j : Fin 3) (t : ℕ), Par j t f✝² → Par j t f✝¹;  y : Fin 2;  h✝ : TF f✝;  an✝ : An f✝
  --> p1 : Par 1 (↑y) f✝;  k : ∀ (j : Fin 3) (t : ℕ), Par j t f✝¹ → Par j t f✝;  z : Fin 2
  --> p2 : Par 2 (↑z) f;  l : ∀ (j : Fin 3) (t : ℕ), Par j t f✝ → Par j t f
  have P (i) : Par i (![x, y, z] i) f := by fin_cases i; /-> ⊢ Par ((fun i => i) ⟨0, ⋯⟩) (↑(![x, y, z] ((fun i => i) ⟨0, ⋯⟩))) f -/ exacts [l _ _ (k _ _ p0), l _ _ p1, p2]
  obtain ⟨g, s, e⟩ := (by decide : ∀ x y z : Fin 2, ∃ (g : Fin 4) (s : Equiv.Perm (Fin 3)), ∀ i, (![x, y, z] (s i)).1 = if i.1 < g then 1 else 0) x y z
  --> g : Fin 4;  s : Equiv.Perm (Fin 3);  e : ∀ (i : Fin 3), ↑(![x, y, z] (s i)) = if ↑i < ↑g then 1 else 0
  let T : Iso := .piLpCongrLeft 2 ℝ ℝ s
  rw [← Qf_T a b c h T]; refine H g _ (h.T T) (an.T T) fun i w => ?_
  --> i : Fin 3;  w : Cf 5
  --> ⊢ (TT T f fun j => (rfl3 i) (w j)) = ((-1) ^ if ↑i < ↑g then 1 else 0) * TT T f w
  rw [← e, TT, TT, ← P (s i)]; congr 1; ext j k
  --> j : Fin 5;  k : Fin 3  ⊢ (T ((rfl3 i) (w j))).ofLp k = ((rfl3 (s i)) (T (w j))).ofLp k
  simp [T, rfl3_a, Equiv.symm_apply_eq]
abbrev Mol := molecule 5 3 nuclei
theorem en_e {f} (h : TF f) : Mol.energy f = ip (Hop f) f := by
  refine ((Qf_h 1 0 0 h).cg (fun x => ?_) (by simp [Qf])).2
  --> x : Cf 5  ⊢ dens 1 0 0 f x = kinetic Mol.mass f x + Mol.potential x * f x ^ 2
  have z : (!₂[0, 0, 0] : Space) = 0 := by ext i; /-> i : Fin 3  ⊢ !₂[0, 0, 0].ofLp i = WithLp.ofLp 0 i -/ fin_cases i <;> rfl
  have I (i : Fin 5) : Iio i = univ.filter (· < i) := by ext; /-> ⊢ a✝ ∈ Iio i ↔ a✝ ∈ {x | x < i} -/ simp
  simp only [dens, kinetic, molecule, coulomb, nuclei, z, nuclearRepulsion, I, sum_filter, D, vv, e3, pot, Vp, prs_e]
  simp [Fin.sum_univ_five, Fin.sum_univ_three, WK, Fin.succAbove]; ring
theorem st_e {f} : Mol.IsState f ↔ TF f ∧ An f ∧ ip f f = 1 := by
  simp only [Particles.IsState, sq]; /-> ⊢ ContDiff ℝ (↑⊤) f ∧ HasCompactSupport f ∧ Mol.Allowed f ∧ ∫ (x : Fin 5 → Space), f x * f x = 1 ↔ TF f ∧ An f ∧ ip f f = 1 -/ exact ⟨fun ⟨a, b, c, d⟩ => ⟨⟨a, b⟩, c, d⟩, fun ⟨⟨a, b⟩, c, d⟩ => ⟨a, b, c, d⟩⟩
def mk {f} (h : TF f) (a : An f) : Dom := ⟨(f, Hop f), fun _ => f, fun _ => h, fun _ => a, .c h.l, .c h.H⟩
variable [Fact Facts]
theorem P_r {p} (h : p < 93) (i : Fin 3) (x) : P p (rfl3 i x) = (-1) ^ op i p * P p x := by
  have : Y (oA p) (dir (rfl3 i x)) = (-1) ^ op i p * Y (oA p) (dir x) := by
    rw [dir, (rfl3 i).norm_map, ← map_smul, ← dir]; simp only [Y_e, mul_sum]
    --> ⊢ ∑ x_1 ∈ range (nt (oA p)), yn (oA p) * yc (oA p) x_1 * (((rfl3 i) (dir x)).ofLp 0 ^ ex (oA p) x_1 0 * ((rfl3 i) (dir x)).ofLp 1 ^ ex (oA p) x_1 1 * ((rfl3 i) (dir x)).ofLp 2 ^ ex (oA p) x_1 2) = ∑ i_1 ∈ range (nt (oA p)), (-1) ^ op (↑i) p * (yn (oA p) * yc (oA p) i_1 * ((dir x).ofLp 0 ^ ex (oA p) i_1 0 * (dir x).ofLp 1 ^ ex (oA p) i_1 1 * (dir x).ofLp 2 ^ ex (oA p) i_1 2))
    refine rc fun t k => ?_
    --> t : ℕ;  k : t < nt (oA p)
    --> ⊢ yn (oA p) * yc (oA p) t * (((rfl3 i) (dir x)).ofLp 0 ^ ex (oA p) t 0 * ((rfl3 i) (dir x)).ofLp 1 ^ ex (oA p) t 1 * ((rfl3 i) (dir x)).ofLp 2 ^ ex (oA p) t 2) = (-1) ^ op (↑i) p * (yn (oA p) * yc (oA p) t * ((dir x).ofLp 0 ^ ex (oA p) t 0 * (dir x).ofLp 1 ^ ex (oA p) t 1 * (dir x).ofLp 2 ^ ex (oA p) t 2))
    rw [op, ← (F_ex _ (by have := oRA p h; omega) t k).2 i i.2, ← neg_one_pow_eq_pow_mod_two]
    --> ⊢ … = (-1) ^ ex (oA p) t ↑i * …
    fin_cases i <;> simp [rfl3_a] <;> ring
  simp only [P, orb, cut, this, (rfl3 i).norm_map]; /-> ⊢ (if ‖x‖ < 2 then Ff (oR p) ‖x‖ / ‖x‖ * ((-1) ^ op (↑i) p * Y (oA p) (dir x)) / wS else 0) = (-1) ^ op (↑i) p * if ‖x‖ < 2 then Ff (oR p) ‖x‖ / ‖x‖ * Y (oA p) (dir x) / wS else 0 -/ split_ifs <;> ring
theorem par_z {g f} (p : ∀ i : Fin 3, Par i (if i.1 < g then 1 else 0) f) (a b c d e) (h : Srt a b c d e) (k : sec g a b c d e ≠ 1) : co f ![a, b, c, d, e] = 0 := by
  by_contra z
  --> z : ¬co f ![a, b, c, d, e] = 0  ⊢ False
  have m : ![a, b, c, d, e] ∈ PB 5 := m5.2 (by unfold Srt at h; /-> h : a < 93 ∧ b < a ∧ c < b ∧ d < 93 ∧ e < d  ⊢ a < 93 ∧ b < 93 ∧ c < 93 ∧ d < 93 ∧ e < 93 -/ omega)
  have K (i : Fin 3) : (op i a + op i b + op i c + op i d + op i e) % 2 = if i.1 < g then 1 else 0 := by
    have : co f ![a, b, c, d, e] = ((-1) ^ (if i.1 < g then 1 else 0) * (-1) ^ (op i a + op i b + op i c + op i d + op i e)) * co f ![a, b, c, d, e] := by
      rw [co, ← ip_cm, ← ip_mp (TL_p (rfl3 i))]; refine ic fun x => ?_
      --> x : Cf 5
      --> ⊢ (fun x => f ((TL (rfl3 i)).toHomeomorph.toMeasurableEquiv x)) x * (fun x => pr eb ![a, b, c, d, e] ((TL (rfl3 i)).toHomeomorph.toMeasurableEquiv x)) x = (fun x => … * f x) x * pr eb ![a, b, c, d, e] x
      show f (fun j => rfl3 i (x j)) * pr eb _ (fun j => rfl3 i (x j)) = _
      --> ⊢ ((f fun j => (rfl3 i) (x j)) * pr eb ![a, b, c, d, e] fun j => (rfl3 i) (x j)) = …
      rw [p i x]; simp only [pr, eP' (mPB.1 m _), P_r (mPB.1 m _)]; simp only [Fin.prod_univ_five, Matrix.cons_val]; /-> ⊢ ((-1) ^ if ↑i < g then 1 else 0) * f x * ((-1) ^ op (↑i) a * P a (x 0) * ((-1) ^ op (↑i) b * P b (x 1)) * ((-1) ^ op (↑i) c * P c (x 2)) * ((-1) ^ op (↑i) d * P d (x 3)) * ((-1) ^ op (↑i) e * P e (x 4))) = … * (P a (x 0) * P b (x 1) * P c (x 2) * P d (x 3) * P e (x 4)) -/ ring
    rw [eq_comm, mul_eq_right₀ z, ← pow_add, neg_one_pow_eq_one_iff_even (by norm_num), Nat.even_iff] at this
    --> this : ((if ↑i < g then 1 else 0) + (op (↑i) a + op (↑i) b + op (↑i) c + op (↑i) d + op (↑i) e)) % 2 = 0
    split_ifs at this ⊢ <;> omega
  exact k (if_pos ⟨K 0, K 1, K 2⟩)
theorem low2 {f} (h : Mol.IsState f) : Elo 2 ≤ Mol.energy f := by
  obtain ⟨h, a, n⟩ := st_e.1 h
  --> h : TF f;  a : An f;  n : ip f f = 1
  have := toSec (a := 1) (b := 0) (c := -Elo 2) (fun g f h a p => by
    --> h✝¹ : Mol.IsState f✝;  h✝ : TF f✝;  a✝ : An f✝;  n : ip f✝ f✝ = 1;  g : Fin 4;  f : Fn
    --> p : ∀ (i : Fin 3), Par i (if ↑i < ↑g then 1 else 0) f  ⊢ 0 ≤ Qf 1 0 (-Elo 2) f
    obtain ⟨c, k⟩ := thmC (v := 2) g (by omega) le_rfl F_en.2.2.2.2.2.1 (mk h a) (par_z p)
    --> c : Fin 3 → ℝ
    --> k : 0 ≤ Bq 2 (Elo 2) (mk h a) + ∑ k, (2 * c k * qb (Elo 2) (Φ 2 1 (st g k) - Φ 2 0 (st g k)) (mk h a) - c k ^ 2 / 1000000000)
    simp only [Φ_0 1, sub_self, qb, map_zero, LinearMap.zero_apply, Bq, F_en.1, Fin.sum_univ_three] at k
    --> k : 0 ≤ (Hb (mk h a)) (mk h a) + 0 * (Ab (mk h a)) (mk h a) - (Elo 2 + 0 * av 2) * (Nb (mk h a)) (mk h a) + (2 * c 0 * (0 - Elo 2 * 0) - c 0 ^ 2 / 1000000000 + (2 * c 1 * (0 - Elo 2 * 0) - c 1 ^ 2 / 1000000000) + (2 * c 2 * (0 - Elo 2 * 0) - c 2 ^ 2 / 1000000000))
    simp only [Hb_e, Nb_e, mk] at k
    --> k : 0 ≤ ip (Hop f) f + 0 * (Ab ⟨(f, Hop f), ⋯⟩) ⟨(f, Hop f), ⋯⟩ - (Elo 2 + 0 * av 2) * ip f f + …
    unfold Qf; linarith [sq_nonneg (c 0), sq_nonneg (c 1), sq_nonneg (c 2)]) h a
  --> this : 0 ≤ Qf 1 0 (-Elo 2) f
  rw [Qf, n] at this; rw [en_e h]; /-> this : 0 ≤ 1 * ip (Hop f) f + 0 * ip (Ap f) f + -Elo 2 * 1  ⊢ Elo 2 ≤ ip (Hop f) f -/ linarith
theorem vari {E} (H : ∀ f, Mol.IsState f → E ≤ Mol.energy f) (x : Dom) : 0 ≤ qb E x x := by
  obtain ⟨F, t, a, b, c⟩ := x.2
  --> F : ℕ → Fn;  t : ∀ (n : ℕ), TF (F n);  a : ∀ (n : ℕ), An (F n);  b : Cv F (↑x).1
  --> c : Cv (fun n => Hop (F n)) (↑x).2
  refine ge_of_tendsto' ((c.ip b).sub ((b.ip b).const_mul E)) fun n => ?_
  --> n : ℕ  ⊢ 0 ≤ ip (Hop (F n)) (F n) - E * ip (F n) (F n)
  have t := t n; have a := a n; generalize F n = f at t a ⊢
  --> f : Fn;  t : TF f;  a : An f  ⊢ 0 ≤ ip (Hop f) f - E * ip f f
  rcases (ip0 f).eq_or_lt with z | z
  --> z : 0 = ip f f
  · have := (integral_eq_zero_iff_of_nonneg (fun _ => mul_self_nonneg _) (t.l.h t.l).1).1 z.symm
    --> this : (fun x => f x * f x) =ᵐ[volume] 0
    rw [← z, show ip (Hop f) f = 0 from integral_eq_zero_of_ae (this.mono fun x h => by simp at h; simp [h])]; /-> ⊢ 0 ≤ 0 - E * 0 -/ simp
  --> z : 0 < ip f f
  have K (g : Fn) : ip (fun x => (√(ip f f))⁻¹ * g x) (fun x => (√(ip f f))⁻¹ * f x) = ip g f / ip f f := by
    rw [ip_cm, ips g, ip_cm, ips f g, ← mul_assoc, ← mul_inv, Real.mul_self_sqrt z.le, inv_mul_eq_div]
  have := H _ (st_e.2 ⟨t.cm _, a.cm _, (K f).trans (div_self z.ne')⟩)
  --> this : E ≤ Mol.energy fun x => (√(ip f f))⁻¹ * f x
  rw [en_e (t.cm _), Hop_cm t, K, le_div_iff₀ z] at this; /-> this : E * ip f f ≤ ip (Hop f) f -/ linarith
theorem upE {E v} (hv : v < 2) (H : ∀ f, Mol.IsState f → E ≤ Mol.energy f) : E ≤ Ehi v := by
  have A := vari H (Φ 2 0 (st 1 0))
  --> A : 0 ≤ qb E (Φ 2 0 (st 1 0)) (Φ 2 0 (st 1 0))
  have B := Rb_M 2 1 0 0 E
  --> B : Rb 2 2 (st 1 0) E (Φ 2 0 (st 1 0)) = Mx 0 2 ↑1 ↑0 ↑0 - E * Mx 1 2 ↑1 ↑0 ↑0
  simp only [Rb, Φ_0 2, F_en.1, Fin.val_one, Fin.val_zero] at B
  --> B : (Hb (Φ 2 0 (st 1 0))) (Φ 2 0 (st 1 0)) + 0 * (Ab (Φ 2 0 (st 1 0))) (Φ 2 0 (st 1 0)) - 0 * av 2 * (Nb (Φ 2 0 (st 1 0))) (Φ 2 0 (st 1 0)) - E * (Nb (Φ 2 0 (st 1 0))) (Φ 2 0 (st 1 0)) = Mx 0 2 1 0 0 - E * Mx 1 2 1 0 0
  exact le_of_mul_le_mul_right (by unfold qb at A; linarith [(F_en.2.2.2.2.2.2 v hv).2]) F_en.2.2.2.2.1
theorem nonE : (Mol.energy '' {f | Mol.IsState f}).Nonempty := by
  by_contra h
  --> h : ¬(Mol.energy '' {f | Mol.IsState f}).Nonempty  ⊢ False
  linarith [upE (E := Ehi 0 + 1) two_pos fun f k => absurd ⟨_, f, k, rfl⟩ h]
theorem gE (f) (h : Mol.IsState f) : Mol.groundEnergy ≤ Mol.energy f := csInf_le ⟨Elo 2, by rintro _ ⟨f, h, rfl⟩; exact low2 h⟩ ⟨f, h, rfl⟩
theorem side {v} (hv : v < 2) {δ : ℝ} (d0 : 0 < δ) : ∃ ε > 0, ∀ f, Mol.IsState f → Mol.energy f ≤ Mol.groundEnergy + ε → -δ ≤ lam v * (ip (Ap f) f - av v) := by
  have e1 : Elo v ≤ Mol.groundEnergy := (F_en.2.2.2.2.2.2 v hv).1.trans (le_csInf nonE (by rintro _ ⟨f, h, rfl⟩; /-> f : (Fin 5 → Space) → ℝ;  h : f ∈ {ψ | Mol.IsState ψ}  ⊢ Elo 2 ≤ Mol.energy f -/ exact low2 h))
  have e2 := upE hv gE; have V := vari gE
  --> e2 : Mol.groundEnergy ≤ Ehi v;  V : ∀ (x : ↥Dom), 0 ≤ qb Mol.groundEnergy x x
  generalize Mol.groundEnergy = E at *
  --> E : ℝ;  e1 : Elo v ≤ E;  e2 : E ≤ Ehi v;  V : ∀ (x : ↥Dom), 0 ≤ qb E x x
  --> ⊢ ∃ ε > 0, ∀ (f : (Fin 5 → Space) → ℝ), Mol.IsState f → Mol.energy f ≤ E + ε → -δ ≤ lam v * (ip (Ap f) f - av v)
  obtain ⟨C, C0, hC⟩ : ∃ C : ℝ, 0 < C ∧ ∀ s, qb E (Φ v 1 s - Φ v 0 s) (Φ v 1 s - Φ v 0 s) ≤ C / 1000000000 :=
    ((eventually_gt_atTop 0).and (eventually_all.2 fun s => (tendsto_id.atTop_div_const (by norm_num)).eventually_ge_atTop _)).exists
  refine ⟨δ / (1 + 3 * C), by positivity, fun f h k => ?_⟩
  --> f : (Fin 5 → Space) → ℝ;  h : Mol.IsState f;  k : Mol.energy f ≤ E + δ / (1 + 3 * C)
  obtain ⟨h, a, n⟩ := st_e.1 h
  --> h : TF f;  a : An f;  n : ip f f = 1
  have := toSec (a := 1 + 3 * C) (b := lam v) (c := -(1 + 3 * C) * E - lam v * av v) (fun g f h a p => by
    --> h✝¹ : Mol.IsState f✝;  k : Mol.energy f✝ ≤ E + δ / (1 + 3 * C);  h✝ : TF f✝;  a✝ : An f✝
    --> n : ip f✝ f✝ = 1;  g : Fin 4;  f : Fn;  p : ∀ (i : Fin 3), Par i (if ↑i < ↑g then 1 else 0) f
    --> ⊢ 0 ≤ Qf (1 + 3 * C) (lam v) (-(1 + 3 * C) * E - lam v * av v) f
    obtain ⟨c, k⟩ := thmC g (by omega) e1 e2 (mk h a) (par_z p)
    --> c : Fin 3 → ℝ
    --> k : 0 ≤ Bq v E (mk h a) + ∑ k, (2 * c k * qb E (Φ v 1 (st g k) - Φ v 0 (st g k)) (mk h a) - c k ^ 2 / 1000000000)
    have K (x y : Dom) (t : ℝ) (h : qb E x x ≤ C / 1000000000) : 2 * t * qb E x y - t ^ 2 / 1000000000 ≤ C * qb E y y := by
      have A := V (t • x - C • y); have B := mul_le_mul_of_nonneg_left h (sq_nonneg t)
      --> A : 0 ≤ qb E (t • x - C • y) (t • x - C • y);  B : t ^ 2 * qb E x x ≤ t ^ 2 * (C / 1000000000)
      simp only [qb, map_sub, map_smul, LinearMap.sub_apply, LinearMap.smul_apply, smul_eq_mul, Hb_s y x, Nb_s y x] at A B ⊢
      --> B : t ^ 2 * ((Hb x) x - E * (Nb x) x) ≤ t ^ 2 * (C / 1000000000)
      --> A : 0 ≤ t * (t * (Hb x) x - C * (Hb x) y) - C * (t * (Hb x) y - C * (Hb y) y) - E * (t * (t * (Nb x) x - C * (Nb x) y) - C * (t * (Nb x) y - C * (Nb y) y))
      --> ⊢ 2 * t * ((Hb x) y - E * (Nb x) y) - t ^ 2 / 1000000000 ≤ C * ((Hb y) y - E * (Nb y) y)
      exact le_of_mul_le_mul_left (by linarith) C0
    refine (k.trans (add_le_add le_rfl (sum_le_sum fun k _ => K _ _ _ (hC _)))).trans_eq ?_
    --> ⊢ Bq v E (mk h a) + ∑ i, C * qb E (mk h a) (mk h a) = Qf (1 + 3 * C) (lam v) (-(1 + 3 * C) * E - lam v * av v) f
    simp only [Fin.sum_univ_three, Bq, qb, Qf, Hb_e, Nb_e, Ab_e, mk]; ring) h a
  --> this : 0 ≤ Qf (1 + 3 * C) (lam v) (-(1 + 3 * C) * E - lam v * av v) f
  rw [en_e h, ← sub_le_iff_le_add', le_div_iff₀ (by positivity)] at k
  --> k : (ip (Hop f) f - E) * (1 + 3 * C) ≤ δ
  rw [Qf, n] at this; /-> this : 0 ≤ (1 + 3 * C) * ip (Hop f) f + lam v * ip (Ap f) f + (-(1 + 3 * C) * E - lam v * av v) * 1 -/ linarith
theorem AA_e (u) : |AA u - 2 * Real.sinc (8.9 * u)| ≤ 0.00000105 := by
  unfold AA; split_ifs with h
  swap; /-> h : ¬|u| ≤ 4  ⊢ |2 * Real.sinc (8.9 * u) - 2 * Real.sinc (8.9 * u)| ≤ 105e-8 -/ norm_num
  --> h : |u| ≤ 4  ⊢ |pl 29 ak (u ^ 2) - 2 * Real.sinc (8.9 * u)| ≤ 105e-8
  have u2 : u ^ 2 ≤ 16 := by nlinarith [sq_abs u, abs_nonneg u]
  have S (x : ℝ) : HasSum (fun n : ℕ => (-1) ^ n * x ^ (2 * n) / (2 * n + 1).factorial) (Real.sinc x) := by
    by_cases z : x = 0
    --> z : x = 0
    · exact HScg (hasSum_ite_eq 0 1) (fun n => by cases n <;> simp [z]) (by simp [z])
    --> z : ¬x = 0
    · exact HScg ((Real.hasSum_sin x).div_const x) (fun n => by field_simp; ring) (Real.sinc_of_ne_zero z).symm
  have T := ((hasSum_nat_add_iff' 100).2 (S (8.9 * u))).norm_le_of_bounded (hasSum_geometric_two.mul_left (1 / 2 ^ 100 / 2 ^ 100 * 3 ^ 72)) fun n => by
    --> n : ℕ
    --> ⊢ ‖(-1) ^ (n + 100) * (8.9 * u) ^ (2 * (n + 100)) / ↑(2 * (n + 100) + 1).factorial‖ ≤ 1 / 2 ^ 100 / 2 ^ 100 * 3 ^ 72 * (1 / 2) ^ n
    have A := (Real.pow_div_factorial_le_exp 72 (by norm_num) (2 * (n + 100))).trans (show Real.exp 72 ≤ 3 ^ 72 by
      rw [show (72:ℝ) = (72:ℕ) by norm_num, ← Real.exp_one_pow]; gcongr; /-> ⊢ Real.exp 1 ≤ 3 -/ exact Real.exp_one_lt_three.le)
    --> A : 72 ^ (2 * (n + 100)) / ↑(2 * (n + 100)).factorial ≤ 3 ^ 72
    have B : (1 / 4 : ℝ) ^ (n + 100) ≤ (1 / 2) ^ n * (1 / 4) ^ 100 := by rw [pow_add]; gcongr; /-> ⊢ 2 ≤ 4 -/ norm_num
    refine le_trans ?_ ((mul_le_mul B A (by positivity) (by positivity)).trans_eq (by ring))
    --> ⊢ … ≤ (1 / 4) ^ (n + 100) * (72 ^ (2 * (n + 100)) / ↑(2 * (n + 100)).factorial)
    generalize n + 100 = m
    --> m : ℕ
    --> ⊢ ‖(-1) ^ m * (8.9 * u) ^ (2 * m) / ↑(2 * m + 1).factorial‖ ≤ (1 / 4) ^ m * (72 ^ (2 * m) / ↑(2 * m).factorial)
    rw [norm_div, norm_mul, norm_pow, norm_neg, norm_one, one_pow, one_mul, pow_mul, pow_mul, Real.norm_natCast, Real.norm_of_nonneg (by positivity), ← mul_div_assoc, ← mul_pow]
    --> ⊢ ((8.9 * u) ^ 2) ^ m / ↑(2 * m + 1).factorial ≤ (1 / 4 * 72 ^ 2) ^ m / ↑(2 * m).factorial
    gcongr
    --> ⊢ (8.9 * u) ^ 2 ≤ 1 / 4 * 72 ^ 2
    · nlinarith
    --> ⊢ 2 * m ≤ 2 * m + 1
    · omega
  --> T : ‖Real.sinc (8.9 * u) - ∑ i ∈ range 100, (-1) ^ i * (8.9 * u) ^ (2 * i) / ↑(2 * i + 1).factorial‖ ≤ 1 / 2 ^ 100 / 2 ^ 100 * 3 ^ 72 * 2
  have K (j) (h : j < 2) : 0 ≤ 1 / 1000000 + (if j = 0 then 1 else -1) * (pl 29 ak (u ^ 2) - 2 * ∑ n ∈ range 100, (-1) ^ n * (8.9 * u) ^ (2 * n) / (2 * n + 1).factorial) := by
    refine (pp_pos (j := j) (by omega) (sq_nonneg u) (by rw [hh, if_pos h]; linarith)).trans_eq ?_
    --> ⊢ pl 172 (pp j) (u ^ 2) = …
    rw [pl, rext (n := 100) (by omega) fun i k _ => by rw [pp, if_pos h, if_neg k.not_gt, zero_mul],
      show pl 29 ak (u ^ 2) = ∑ n ∈ range 100, (if n < 29 then ak n else 0) * (u ^ 2) ^ n by rw [rext (n := 29) (m := 100) (by omega) fun i k _ => by simp [k.not_gt]]; /-> ⊢ pl 29 ak (u ^ 2) = ∑ i ∈ range 29, (if i < 29 then ak i else 0) * (u ^ 2) ^ i -/ exact rc fun i k => by rw [if_pos k],
      show (1 / 1000000 : ℝ) = ∑ n ∈ range 100, (if n = 0 then 1 else 0) / 1000000 * (u ^ 2) ^ n by rw [r1 0 (by omega) fun i _ h => by simp [h]]; /-> ⊢ 1 / 1000000 = (if 0 = 0 then 1 else 0) / 1000000 * (u ^ 2) ^ 0 -/ simp]
    --> ⊢ ∑ i ∈ range 100, pp j i * (u ^ 2) ^ i = ∑ n ∈ range 100, (if n = 0 then 1 else 0) / 1000000 * (u ^ 2) ^ n + (if j = 0 then 1 else -1) * (∑ n ∈ range 100, (if n < 29 then ak n else 0) * (u ^ 2) ^ n - …)
    simp only [mul_sum, ← sum_sub_distrib, ← sum_add_distrib]
    --> ⊢ … = ∑ x ∈ range 100, ((if x = 0 then 1 else 0) / 1000000 * (u ^ 2) ^ x + (if j = 0 then 1 else -1) * ((if x < 29 then ak x else 0) * (u ^ 2) ^ x - 2 * ((-1) ^ x * (8.9 * u) ^ (2 * x) / ↑(2 * x + 1).factorial)))
    refine rc fun n k => ?_
    --> n : ℕ;  k : n < 100
    --> ⊢ pp j n * (u ^ 2) ^ n = (if n = 0 then 1 else 0) / 1000000 * (u ^ 2) ^ n + (if j = 0 then 1 else -1) * ((if n < 29 then ak n else 0) * (u ^ 2) ^ n - 2 * ((-1) ^ n * (8.9 * u) ^ (2 * n) / ↑(2 * n + 1).factorial))
    rw [pp, if_pos h, if_pos k, mul_pow, ← pow_mul]; push_cast; generalize (8.9 : ℝ) = q; /-> q : ℝ  ⊢ ((if n = 0 then 1 else 0) / 1000000 + (if j = 0 then 1 else -1) * ((if n < 29 then ak n else 0) - 2 * (-1) ^ n * q ^ (2 * n) / ↑(2 * n + 1).factorial)) * u ^ (2 * n) = (if n = 0 then 1 else 0) / 1000000 * u ^ (2 * n) + (if j = 0 then 1 else -1) * ((if n < 29 then ak n else 0) * u ^ (2 * n) - 2 * ((-1) ^ n * (q ^ (2 * n) * u ^ (2 * n)) / ↑(2 * n + 1).factorial)) -/ ring
  have A := K 0 two_pos; have B := K 1 one_lt_two
  --> A : 0 ≤ 1 / 1000000 + (if 0 = 0 then 1 else -1) * (pl 29 ak (u ^ 2) - 2 * ∑ n ∈ range 100, (-1) ^ n * (8.9 * u) ^ (2 * n) / ↑(2 * n + 1).factorial)
  --> B : 0 ≤ 1 / 1000000 + (if 1 = 0 then 1 else -1) * (pl 29 ak (u ^ 2) - 2 * ∑ n ∈ range 100, (-1) ^ n * (8.9 * u) ^ (2 * n) / ↑(2 * n + 1).factorial)
  simp only [if_true, one_ne_zero, if_false] at A B
  --> A : 0 ≤ 1 / 1000000 + 1 * …;  B : 0 ≤ 1 / 1000000 + -1 * …
  have T := abs_le.1 (T.trans (show _ ≤ (0.00000001 : ℝ) by norm_num))
  --> T : -1e-8 ≤ … ∧ Real.sinc (8.9 * u) - ∑ i ∈ range 100, (-1) ^ i * (8.9 * u) ^ (2 * i) / ↑(2 * i + 1).factorial ≤ 1e-8
  exact abs_le.2 ⟨by linarith [T.1, T.2], by linarith [T.1, T.2]⟩
theorem mean_e {f} (h : Mol.IsState f) : |5 + ip (Ap f) f - mean (fun x => ∑ i, ∑ j, Real.sinc (8.9 * ‖x i - x j‖)) f| ≤ 0.0000105 := by
  obtain ⟨h, -, n⟩ := st_e.1 h
  --> h : TF f;  n : ip f f = 1
  have N := h.l.h h.l; rw [n] at N
  --> N : HI volume (fun x => f x * f x) 1
  have b : Bd fun x : Cf 5 => ∑ i, ∑ j, Real.sinc (8.9 * ‖x i - x j‖) := .sum _ fun i => .sum _ fun j => sinc_b.comp _
  have M := HI.of (((h.l.bd b).h h.l).cg (g := fun x => (∑ i, ∑ j, Real.sinc (8.9 * ‖x i - x j‖)) * f x ^ 2) (fun _ => by ring) rfl).1
  --> M : HI volume (fun x => (∑ i, ∑ j, Real.sinc (8.9 * ‖x i - x j‖)) * f x ^ 2) (∫ (x : Fin 5 → Space), (∑ i, ∑ j, Real.sinc (8.9 * ‖x i - x j‖)) * f x ^ 2)
  have := (((N.mul 5).add ((h.l.bd Vp_b).h h.l)).sub M).ab (N.mul 0.0000105) (.of_forall fun x => by
    --> x : Cf 5
    --> ⊢ |5 * (f x * f x) + Vp 1 x * f x * f x - (∑ i, ∑ j, Real.sinc (8.9 * ‖x i - x j‖)) * f x ^ 2| ≤ 105e-7 * (f x * f x)
    have E : ∑ i, ∑ j, Real.sinc (8.9 * ‖x i - x j‖) = 5 + ∑ p ∈ prs, 2 * Real.sinc (8.9 * ‖x p.1 - x (p.1.succAbove p.2)‖) := by
      rw [← mul_sum, ← prs_s (fun i j => Real.sinc (8.9 * ‖x i - x j‖)) fun i j _ => by rw [norm_sub_rev], sum_congr rfl fun i _ => Fin.sum_univ_succAbove _ i]; /-> ⊢ ∑ i, (Real.sinc (8.9 * ‖x i - x i‖) + ∑ i_1, Real.sinc (8.9 * ‖x i - x (i.succAbove i_1)‖)) = 5 + ∑ i, ∑ j, Real.sinc (8.9 * ‖x i - x (i.succAbove j)‖) -/ simp [sum_add_distrib]
    have A := (abs_sum_le_sum_abs _ prs).trans (sum_le_sum fun p _ => AA_e ‖x p.1 - x (p.1.succAbove p.2)‖)
    --> A : |∑ i ∈ prs, (AA ‖x i.1 - x (i.1.succAbove i.2)‖ - 2 * Real.sinc (8.9 * ‖x i.1 - x (i.1.succAbove i.2)‖))| ≤ ∑ i ∈ prs, 105e-8
    rw [sum_sub_distrib, sum_const, show prs.card = 10 by decide] at A
    --> A : |∑ x_1 ∈ prs, AA ‖x x_1.1 - x (x_1.1.succAbove x_1.2)‖ - ∑ x_1 ∈ prs, 2 * Real.sinc (8.9 * ‖x x_1.1 - x (x_1.1.succAbove x_1.2)‖)| ≤ 10 • 105e-8
    refine le_trans (le_of_eq ?_) (mul_le_mul_of_nonneg_right (A.trans (by norm_num)) (mul_self_nonneg (f x)))
    --> ⊢ … = |∑ x_1 ∈ prs, AA ‖x x_1.1 - x (x_1.1.succAbove x_1.2)‖ - ∑ x_1 ∈ prs, 2 * Real.sinc (8.9 * ‖x x_1.1 - x (x_1.1.succAbove x_1.2)‖)| * (f x * f x)
    conv_rhs => rw [← abs_mul_self (f x), ← abs_mul]
    --> ⊢ … = |(… - …) * (f x * f x)|
    rw [E]; congr 1; simp only [Vp, WK, one_ne_zero, if_true, if_false]; /-> ⊢ 5 * (f x * f x) + (∑ p ∈ prs, AA ‖x p.1 - x (p.1.succAbove p.2)‖) * f x * f x - (5 + ∑ p ∈ prs, 2 * Real.sinc (8.9 * ‖x p.1 - x (p.1.succAbove p.2)‖)) * f x ^ 2 = (∑ p ∈ prs, AA ‖x p.1 - x (p.1.succAbove p.2)‖ - ∑ p ∈ prs, 2 * Real.sinc (8.9 * ‖x p.1 - x (p.1.succAbove p.2)‖)) * (f x * f x) -/ ring)
  --> this : |5 * 1 + ip (fun x => Vp 1 x * f x) f - ∫ (x : Fin 5 → Space), (∑ i, ∑ j, Real.sinc (8.9 * ‖x i - x j‖)) * f x ^ 2| ≤ 105e-7 * 1
  simp only [mul_one] at this; /-> this : |5 + ip (fun x => Vp 1 x * f x) f - …| ≤ 105e-7 -/ exact this
theorem final : 5 + av 0 - 0.000011 ≤ quantity ∧ quantity ≤ 5 + av 1 + 0.000011 := by
  have l0 := F_en.2.1; have l1 := neg_pos.2 F_en.2.2.1
  --> l0 : 0 < lam 0;  l1 : 0 < -lam 1
  obtain ⟨a, a0, A⟩ := side two_pos (δ := lam 0 * 0.0000001) (by positivity)
  --> a : ℝ;  a0 : a > 0
  --> A : ∀ (f : (Fin 5 → Space) → ℝ), Mol.IsState f → Mol.energy f ≤ Mol.groundEnergy + a → -(lam 0 * 1e-7) ≤ lam 0 * (ip (Ap f) f - av 0)
  obtain ⟨b, b0, B⟩ := side one_lt_two (δ := -lam 1 * 0.0000001) (by positivity)
  --> b : ℝ;  b0 : b > 0
  --> B : ∀ (f : (Fin 5 → Space) → ℝ), Mol.IsState f → Mol.energy f ≤ Mol.groundEnergy + b → -(-lam 1 * 1e-7) ≤ lam 1 * (ip (Ap f) f - av 1)
  have K (s : Set ℝ) (x y) (h : x ∈ s) (k : ∀ z ∈ s, z ≤ y) : x ≤ sSup s ∧ sSup s ≤ y := ⟨le_csSup ⟨y, k⟩ h, csSup_le ⟨x, h⟩ k⟩
  refine K _ _ _ ⟨a, a0, fun f h k => ?_⟩ ?_
  --> f : (Fin 5 → Space) → ℝ;  h : (molecule 5 3 nuclei).IsState f
  --> k : (molecule 5 3 nuclei).energy f ≤ (molecule 5 3 nuclei).groundEnergy + a
  --> ⊢ 5 + av 0 - 11e-6 ≤ mean (fun x => ∑ i, ∑ j, Real.sinc (8.9 * ‖x i - x j‖)) f
  · have : -0.0000001 ≤ ip (Ap f) f - av 0 := le_of_mul_le_mul_left (by linarith [A f h k]) l0
    linarith [(abs_le.1 (mean_e h)).2]
  --> ⊢ ∀ z ∈ {a | ∃ ε > 0, ∀ (ψ : (Fin 5 → Space) → ℝ), (molecule 5 3 nuclei).IsState ψ → (molecule 5 3 nuclei).energy ψ ≤ (molecule 5 3 nuclei).groundEnergy + ε → a ≤ mean (fun x => ∑ i, ∑ j, Real.sinc (8.9 * ‖x i - x j‖)) ψ}, z ≤ 5 + av 1 + 11e-6
  rintro z ⟨e, e0, H⟩
  --> z e : ℝ;  e0 : e > 0
  --> H : ∀ (ψ : (Fin 5 → Space) → ℝ), (molecule 5 3 nuclei).IsState ψ → (molecule 5 3 nuclei).energy ψ ≤ (molecule 5 3 nuclei).groundEnergy + e → z ≤ mean (fun x => ∑ i, ∑ j, Real.sinc (8.9 * ‖x i - x j‖)) ψ
  obtain ⟨_, ⟨f, h, rfl⟩, k⟩ := exists_lt_of_csInf_lt nonE (lt_add_of_pos_right _ (lt_min b0 e0))
  --> f : (Fin 5 → Space) → ℝ;  h : f ∈ {f | Mol.IsState f}
  --> k : Mol.energy f < sInf (Mol.energy '' {f | Mol.IsState f}) + min b e
  have : ip (Ap f) f - av 1 ≤ 0.0000001 := le_of_mul_le_mul_left (by linarith [B f h (k.le.trans (add_le_add le_rfl (min_le_left _ _)))]) l1
  linarith [(abs_le.1 (mean_e h)).1, H f h (k.le.trans (add_le_add le_rfl (min_le_right _ _)))]
end
end X
end
theorem main : Facts → Claim (8.416522) ∧ ¬Claim (8.423517) := by
  intro h
  --> h : Facts
  have : Fact Facts := ⟨h⟩
  exact ⟨le_trans X.F_res.1 X.final.1, not_le.2 (lt_of_le_of_lt X.final.2 X.F_res.2)⟩
```
